# Energy of NSe with its nuclei 3.152 bohr apart: bounds proved in Lean

## Problem

I want rigorous lower and upper bounds on the ground-state energy of NSe with its nuclei 3.152 bohr apart, in hartree. It has 41 electrons, whose total spin is free. The Hamiltonian is the nonrelativistic Coulomb one, with fixed point nuclei, and the energy includes their repulsion. The Lean file below gives their positions in bohr.

## Result

The exact value is between -2470.2002 and -2455.3023. The bounds differ by 0.6% of the size of the lower one.

## The claim in Lean 4

```lean
import Mathlib

open MeasureTheory

abbrev Space := EuclideanSpace ℝ (Fin 3)

/-- `N` quantum particles: their masses, their potential energy, and a condition on their wave function. -/
structure Particles (N : ℕ) where
  mass : Fin N → ℝ
  potential : (Fin N → Space) → ℝ
  Allowed : ((Fin N → Space) → ℝ) → Prop

def Particles.IsState {N : ℕ} (S : Particles N) (ψ : (Fin N → Space) → ℝ) : Prop :=
  ContDiff ℝ (⊤ : ℕ∞) ψ ∧ HasCompactSupport ψ ∧ S.Allowed ψ ∧ ∫ x, ψ x ^ 2 = 1

noncomputable def kinetic {N : ℕ} (mass : Fin N → ℝ) (ψ : (Fin N → Space) → ℝ)
    (x : Fin N → Space) : ℝ :=
  ∑ i, ∑ k, fderiv ℝ ψ x (Pi.single i (EuclideanSpace.single k 1)) ^ 2 / (2 * mass i)

noncomputable def Particles.energy {N : ℕ} (S : Particles N) (ψ : (Fin N → Space) → ℝ) : ℝ :=
  ∫ x, (kinetic S.mass ψ x + S.potential x * ψ x ^ 2)

noncomputable def Particles.groundEnergy {N : ℕ} (S : Particles N) : ℝ :=
  sInf (S.energy '' {ψ | S.IsState ψ})

/-- The Pauli principle for electrons, of which the first `up` have spin up and the rest spin down. -/
def Pauli {N : ℕ} (up : ℕ) (ψ : (Fin N → Space) → ℝ) : Prop :=
  ∀ i j : Fin N, i ≠ j → (i.val < up ↔ j.val < up) → ∀ x, ψ (x ∘ Equiv.swap i j) = -ψ x

/-- The Coulomb energy of electrons at `x`, among nuclei given as (charge, position). -/
noncomputable def coulomb {N : ℕ} (nuclei : List (ℝ × Space)) (x : Fin N → Space) : ℝ :=
  ∑ i, ((∑ j ∈ Finset.Iio i, 1 / ‖x i - x j‖) - (nuclei.map fun n => n.1 / ‖x i - n.2‖).sum)

/-- The Coulomb repulsion of the nuclei, with each pair counted once. -/
noncomputable def nuclearRepulsion : List (ℝ × Space) → ℝ
  | [] => 0
  | n :: rest => (rest.map fun m => n.1 * m.1 / ‖n.2 - m.2‖).sum + nuclearRepulsion rest

/-- `N` electrons, `up` of them with spin up, among fixed nuclei. -/
noncomputable def molecule (N up : ℕ) (nuclei : List (ℝ × Space)) : Particles N where
  mass _ := 1
  potential x := coulomb nuclei x + nuclearRepulsion nuclei
  Allowed := Pauli up

/-- The same particles, with a further condition on their wave function. -/
def Particles.restrict {N : ℕ} (S : Particles N) (P : ((Fin N → Space) → ℝ) → Prop) : Particles N :=
  { S with Allowed := fun ψ => S.Allowed ψ ∧ P ψ }

/-- The same particles, with `V` added to their potential energy. -/
def Particles.perturb {N : ℕ} (S : Particles N) (V : (Fin N → Space) → ℝ) : Particles N :=
  { S with potential := fun x => S.potential x + V x }

/-- The energy levels, by the min-max principle. They are counted from 0, with multiplicity. -/
noncomputable def Particles.level {N : ℕ} (S : Particles N) (k : ℕ) : ℝ :=
  sInf {E | ∃ ψ : Fin (k + 1) → (Fin N → Space) → ℝ, ∀ c : Fin (k + 1) → ℝ, ∑ a, c a ^ 2 = 1 →
    S.IsState (∑ a, c a • ψ a) ∧ S.energy (∑ a, c a • ψ a) ≤ E}

noncomputable def mean {N : ℕ} (f ψ : (Fin N → Space) → ℝ) : ℝ :=
  ∫ x, f x * ψ x ^ 2

/-- The value of `A` in the ground state, or its least value if there are several: the lower limit of
`A ψ` as the energy of `ψ` tends to the lowest. -/
noncomputable def Particles.groundValue {N : ℕ} (S : Particles N) (A : ((Fin N → Space) → ℝ) → ℝ) : ℝ :=
  sSup {a | ∃ ε > 0, ∀ ψ, S.IsState ψ → S.energy ψ ≤ S.groundEnergy + ε → a ≤ A ψ}

noncomputable def nuclei : List (ℝ × Space) :=
  [(34, !₂[0, 0, 0.538]), (7, !₂[0, 0, -2.614])]

noncomputable def quantity : ℝ :=
  (molecule 41 21 nuclei).groundEnergy

def Claim (bound : ℝ) : Prop :=
  bound ≤ quantity
```

## Numerical facts

These assertions were checked in ball arithmetic. The proof assumes them, as the proposition `Facts` about exact real numbers, with their definitions in the namespace `Numerics`. A body of `...` stands for an array in the certificate.

```python
# Left out here: 87 repetitive lines, which define qm_gauss_derivative, qm_gauss_coefficient, qm_boys_down, qm_hermite_coulomb, qm_cell, qm_below_gaussian, qm_below_shell, qm_below_soft, qm_below_power, qm_below_poles, qm_expansion, qm_product and more.

@table(44, 22)
def lam(k: Nat, l: Nat) -> Real:
    return (4 * pi if l == 0 else 0) if k == 0 else (real(k - 1) * lam(k - 2, l) + l * lam(k - 1, l - 1)) / (real(k) + l + 1)
@table(22, 22)
def zon(l: Nat, k: Nat) -> Real:
    return ((1 if k == l else 0) - sum(lam(l, j) * zon(j, k) for j in range(l))) / lam(l, l)
@table(22, 22, 22)
def cg(a: Nat, b: Nat, l: Nat) -> Real:
    return sum(zon(a, i) * zon(b, j) * lam(i + j, l) for i in range(a + 1) for j in range(b + 1))
def ysc(n: Nat, j: Nat) -> Real:
    return sqrt((2 * real(n + j) + 1) * factorial(j) / ((4.0 if n == 0 else 2.0) * pi * factorial(n + j + n)))
@table(49, 2, 20, 70, 20)
def upw(k: Nat, s: Nat, n: Nat, j: Nat, i: Nat) -> Real:
    return 0 if 69 < j + k else (1 / ysc(n, j) if j == i else 0) if k == 0 else (upw(k - 1, s, n, j, i) + (2 * real(s) - 1) * ((real(j) + 1) / (2 * real(j) + 2 * real(n) + 1) * upw(k - 1, s, n, j + 1, i) + (0 if j == 0 else real(j) + 2 * real(n)) / (2 * real(j) + 2 * real(n) + 1) * upw(k - 1, s, n, j - 1, i))) / 2

def Ph(L: Nat, s: Real, r: Real) -> Real:
    return 2 / sqrt(pi) / (sqrt(s) * s ** L) * boys(L, r ** 2 / s)
def Pb(L: Nat, T: Real, s: Real, r: Real) -> Real:
    return Ph(L, s, r) - Ph(L, s + T, r)
def gam(L: Nat) -> Real:
    return prod(real(j) + 3 / 2 for j in range(L)) / (4 * pi)

def cB(a: Real, b: Real) -> Real:
    return ((b ** 2 - a ** 2) / 2 - a ** 3 * (1 / a - 1 / b)) / (b ** 3 - a ** 3)
def cA(a: Real, b: Real) -> Real:
    return 1 / a - 1 / b - cB(a, b)

def n_A() -> Nat: ...
def nk_A() -> Nat: ...
def NL_A() -> Nat: ...
def nz_A() -> Nat: ...
def na_A() -> Nat: ...
def nq_A() -> Nat: ...
def NB_A() -> Nat: ...
def J_A() -> Nat: ...
def nt_A() -> Nat: ...
def ZZ_A() -> Real: ...
def TT_A() -> Real: ...
def eps_A() -> Real: ...
def eta_A() -> Real: ...
def e_A(i: Nat) -> Real: ...
def sd_A(i: Nat) -> Real: ...
def vd_A(i: Nat) -> Real: ...
def vqd_A(i: Nat) -> Real: ...
def qd_A(i: Nat) -> Real: ...
def CC_A(L: Nat, a: Nat, k: Nat) -> Real: ...
def g_A(L: Nat, a: Nat, z: Nat) -> Real: ...
def ty_A(z: Nat) -> Nat: ...
def off_A(i: Nat) -> Nat: ...
def Pd_A(i: Nat, t: Nat) -> Real: ...
def uc_A(l: Nat, z: Nat, b: Nat) -> Real: ...
def wc_A(l: Nat, z: Nat, b: Nat) -> Real: ...
def sh_A(i: Nat) -> Nat: ...
def cs_A(j: Nat) -> Real: ...
def pc_A(j: Nat, t: Nat) -> Real: ...
def pe_A(t: Nat) -> Nat: ...
def pm_A(j: Nat) -> Real: ...
def smax_A(j: Nat) -> Real: ...
def kd_A(i: Nat) -> Real: ...
def ext_A(l: Nat, k: Nat, i: Nat) -> Real: ...
def H_A(l: Nat, a: Nat, b: Nat) -> Real: ...
def Am_A(m: Nat, a: Nat, j: Nat, k: Nat) -> Real: ...
def nf_A(m: Nat) -> Nat: ...
def Fl_A(m: Nat, k: Nat, j: Nat, a: Nat) -> Real: ...
def s_A(i: Nat) -> Real:
    return abs(sd_A(i)) + 0.0000001
def v_A(i: Nat) -> Real:
    return abs(vd_A(i)) + 0.0000001
def vq_A(i: Nat) -> Real:
    return abs(vqd_A(i)) + 0.0000001
def q_A(i: Nat) -> Real:
    return abs(qd_A(i))
def nb_A() -> Nat:
    return J_A() + 4
@table(n_A())
def vol_A(i: Nat) -> Real:
    return (e_A(i + 1) ** 3 - e_A(i) ** 3) / 3
def mid_A(i: Nat) -> Real:
    return (e_A(i) + e_A(i + 1)) / 2
def P_A(i: Nat, t: Nat) -> Real:
    return Pd_A(i, t) if i < nk_A() else 0
@table(3, nz_A(), n_A())
def u_A(l: Nat, z: Nat, i: Nat) -> Real:
    return sum(P_A(i, t) * uc_A(l, z, off_A(i) + t) for t in range(4))
@table(NL_A(), nz_A(), n_A())
def w_A(l: Nat, z: Nat, i: Nat) -> Real:
    return sum(P_A(i, t) * wc_A(l, z, off_A(i) + t) for t in range(4))
@table(NL_A(), na_A(), n_A())
def F0_A(L: Nat, k: Nat, i: Nat) -> Real:
    return Pb(L, TT_A(), s_A(i) + v_A(k), mid_A(i))
@table(NL_A(), na_A(), n_A())
def fb_A(L: Nat, a: Nat, i: Nat) -> Real:
    return mid_A(i) ** L * sum(CC_A(L, a, k) * F0_A(L, k, i) for k in range(na_A()))
@table(NL_A(), na_A(), na_A())
def G0_A(L: Nat, i: Nat, j: Nat) -> Real:
    return gam(L) * Pb(L, TT_A(), v_A(i) + v_A(j), 0)
@table(NL_A(), na_A(), na_A())
def D_A(L: Nat, a: Nat, b: Nat) -> Real:
    return sum(CC_A(L, a, i) * G0_A(L, i, j) * CC_A(L, b, j) for i in range(na_A()) for j in range(na_A()))
@table(NL_A(), nz_A(), n_A())
def Gf_A(L: Nat, z: Nat, i: Nat) -> Real:
    return sum(g_A(L, a, z) * fb_A(L, a, i) for a in range(na_A()))
@table(NL_A(), nz_A(), nz_A())
def GG_A(L: Nat, z: Nat, t: Nat) -> Real:
    return sum(g_A(L, a, z) * g_A(L, a, t) for a in range(na_A()))
@table(3, nz_A(), nz_A())
def uu_A(l: Nat, z: Nat, t: Nat) -> Real:
    return sum(vol_A(i) * (u_A(l, z, i) * u_A(l, t, i)) for i in range(n_A()))
@table(NL_A(), nz_A(), nz_A())
def ww_A(l: Nat, z: Nat, t: Nat) -> Real:
    return sum(vol_A(i) * (w_A(l, z, i) * w_A(l, t, i)) for i in range(n_A()))
@table(nz_A())
def rho_A(z: Nat) -> Real:
    return sum(uu_A(l, z, z) * cg(l, l, 0) for l in range(3)) if ty_A(z) == 0 else sum(ww_A(l, z, z) * cg(l, l, 0) for l in range(NL_A()))
@table(3, nz_A(), nz_A())
def Kh_A(k: Nat, z: Nat, t: Nat) -> Real:
    return sum(GG_A(L, z, t) * ww_A(l, z, t) * cg(L, l, k) for L in range(NL_A()) for l in range(NL_A()))
@table(NL_A(), nz_A(), nz_A())
def Kp_A(k: Nat, z: Nat, t: Nat) -> Real:
    return sum(GG_A(L, z, t) * uu_A(l, z, t) * cg(L, l, k) for L in range(NL_A()) for l in range(3))
@table(3, nz_A(), n_A())
def Yu_A(k: Nat, z: Nat, i: Nat) -> Real:
    return real(1) * sum(Gf_A(L, z, i) * w_A(l, z, i) * cg(L, l, k) for L in range(NL_A()) for l in range(NL_A())) + (-1 - 5 / 4 * eps_A()) * sum(Kh_A(k, z, t) * u_A(k, t, i) for t in range(nz_A())) + (real(0) if ty_A(z) == 0 else real(1)) * u_A(k, z, i)
@table(NL_A(), nz_A(), n_A())
def Yw_A(k: Nat, z: Nat, i: Nat) -> Real:
    return (-1) * sum(Gf_A(L, z, i) * u_A(l, z, i) * cg(L, l, k) for L in range(NL_A()) for l in range(3)) + (1 - 5 * eps_A()) * sum(Kp_A(k, z, t) * w_A(k, t, i) for t in range(nz_A())) + (-1 if ty_A(z) == 0 else real(0)) * w_A(k, z, i)
@table(NL_A(), NB_A(), n_A())
def Y2_A(l: Nat, b: Nat, j: Nat) -> Real:
    return (sum(uc_A(l, z, b) * Yu_A(l, z, j) for z in range(nz_A())) if l < 3 else 0) + sum(wc_A(l, z, b) * Yw_A(l, z, j) for z in range(nz_A()))
@table(n_A())
def cq_A(i: Nat) -> Real:
    return Ph(1, s_A(i) + s_A(i), 0) / eps_A() if i < nk_A() else 0
@table(n_A())
def be_A(i: Nat) -> Real:
    return sum(q_A(k) * Ph(1, s_A(i) + vq_A(k), mid_A(i)) for k in range(nq_A()))
@table(n_A())
def al_A(i: Nat) -> Real:
    return sum(q_A(k) * Ph(0, s_A(i) + vq_A(k), mid_A(i)) for k in range(nq_A())) + mid_A(i) ** 2 * be_A(i) - Ph(0, s_A(i) + s_A(i), 0) / 2 + cs_A(sh_A(i))
def c0_A(l: Nat) -> Real:
    return (1 - eta_A()) * (real(l) * (real(l) + 1)) / 2 + eta_A() / 8
def rlo_A(i: Nat) -> Real:
    return al_A(i) - be_A(i) * e_A(i + 1) ** 2 - cq_A(i) * (e_A(i + 1) - e_A(i)) ** 2 / 4
def vlo_A(l: Nat, i: Nat) -> Real:
    return c0_A(l) / e_A(i + 1) ** 2 - ZZ_A() / e_A(i) + rlo_A(i)
def vhi_A(l: Nat, i: Nat) -> Real:
    return c0_A(l) / e_A(i) ** 2 - ZZ_A() / e_A(i + 1) + al_A(i) - be_A(i) * e_A(i) ** 2
def prim_A(l: Nat, i: Nat, r: Real) -> Real:
    return c0_A(l) * r ** 1 + (-ZZ_A() / 2) * r ** 2 + (al_A(i) - cq_A(i) * mid_A(i) ** 2) / 3 * r ** 3 + cq_A(i) * mid_A(i) / 2 * r ** 4 + (-(be_A(i) + cq_A(i)) / 5) * r ** 5
def vav_A(l: Nat, i: Nat) -> Real:
    return (prim_A(l, i, e_A(i + 1)) - prim_A(l, i, e_A(i))) / vol_A(i)
def dev_A(l: Nat, i: Nat) -> Real:
    return max(vhi_A(l, i) - vav_A(l, i), vav_A(l, i) - vlo_A(l, i))
def kk_A(l: Nat, i: Nat) -> Real:
    return max(abs(kd_A(i)) + 0.0000001, 5 * dev_A(l, i) * (e_A(i + 1) - e_A(i)))
@table(NL_A(), n_A())
def vp_A(l: Nat, i: Nat) -> Real:
    return 1 if i == 0 else vav_A(l, i) - dev_A(l, i) * (e_A(i + 1) - e_A(i)) * kk_A(l, i)
def wp_A(l: Nat, i: Nat) -> Real:
    return (1 - eta_A()) / 2 - dev_A(l, i) * (e_A(i + 1) - e_A(i)) / kk_A(l, i) + min(0, vp_A(l, i)) * (e_A(i + 1) - e_A(i)) ** 2
def ka_A(l: Nat, i: Nat) -> Real:
    return 1 / (cB(e_A(i - 1), e_A(i)) / wp_A(l, i - 1) + cA(e_A(i), e_A(i + 1)) / wp_A(l, i)) if 1 < i and i < n_A() else 0
def tri_A(l: Nat, i: Nat, j: Nat) -> Real:
    return ((vp_A(l, i) * vol_A(i) + ka_A(l, i) + ka_A(l, i + 1)) / vol_A(i) ** 2 if i == j else 0) - (2 * ka_A(l, i) / vol_A(i) / vol_A(j) if j == i - 1 else 0)
@table(NL_A(), nb_A(), n_A())
def HB_A(l: Nat, a: Nat, i: Nat) -> Real:
    return H_A(l, a, sh_A(i)) + sum(ext_A(l, k, i) * H_A(l, a, J_A() + k) for k in range(4))
def M1_A(l: Nat, i: Nat, j: Nat) -> Real:
    return tri_A(l, i, j) + sum(P_A(i, t) * Y2_A(l, off_A(i) + t, j) for t in range(4)) - (HB_A(l, sh_A(i), j) + sum(ext_A(l, k, i) * HB_A(l, J_A() + k, j) for k in range(4)))
@table(J_A())
def sv_A(a: Nat) -> Real:
    return sum(vol_A(i) if sh_A(i) == a else 0 for i in range(n_A()))
@table(NL_A(), J_A(), NL_A(), NL_A())
def PM_A(m: Nat, a: Nat, j: Nat, k: Nat) -> Real:
    return sum(pc_A(a, t) * (ysc(m, j) * upw(pe_A(t), 0, m, j, k)) for t in range(nt_A()))
def Wm_A(m: Nat, a: Nat, j: Nat, k: Nat) -> Real:
    return 2 * Am_A(m, a, j, k) - sv_A(a) * sum(Am_A(m, a, j, x) * PM_A(m, a, x, y) * Am_A(m, a, k, y) for x in range(NL_A() - m) for y in range(NL_A() - m))
def M2_A(m: Nat, j: Nat, a: Nat, k: Nat, b: Nat) -> Real:
    return (H_A(m + j, a, b) if j == k else 0) + ((Wm_A(m, a, j, k) if a < J_A() else 0) if a == b else 0) + sum(Fl_A(m, x, j, a) * Fl_A(m, x, k, b) for x in range(nf_A(m)))
def FF_A(m: Nat, x: Nat, j: Nat, i: Nat) -> Real:
    return Fl_A(m, x, j, sh_A(i)) + sum(ext_A(m + j, k, i) * Fl_A(m, x, j, J_A() + k) for k in range(4))
def trf_A(m: Nat) -> Real:
    return sum(2 * sum(vol_A(i) * (FF_A(m, x, j, i) * FF_A(m, x, j, i)) for j in range(NL_A() - m) for i in range(n_A())) for x in range(nf_A(m)))
@table(1)
def En_A(o: Nat) -> Real:
    return sum(0 if ty_A(z) == 0 else 2 * sum((2 * real(l) + 1) * uu_A(l, z, z) for l in range(3)) for z in range(nz_A())) + (2 * sum(trf_A(m) for m in range(NL_A())) - trf_A(0))
def plo_A(j: Nat, x: Real, y: Real) -> Real:
    return sum(pc_A(j, t) * x ** pe_A(t) for t in range(nt_A())) + min(0, sum(min(pc_A(j, t) * pe_A(t) * x ** (pe_A(t) - 1), pc_A(j, t) * pe_A(t) * y ** (pe_A(t) - 1)) for t in range(nt_A()))) * (y - x)
assert e_A(0) == 0
assert all(e_A(i) < e_A(i + 1) for i in range(n_A()))
assert all(sh_A(i) < J_A() for i in range(n_A()))
assert nk_A() <= n_A() and 0 < n_A() and 3 <= NL_A() and NL_A() <= 20 and 0 <= ZZ_A() and 0 <= TT_A() and 0 < eps_A() and 0 <= eta_A() and eta_A() <= 1
assert all(pe_A(t) <= 48 for t in range(nt_A()))
assert all(0 < pm_A(j) and all(pm_A(j) <= plo_A(j, k / 4000, (k + 1) / 4000) for k in range(4000)) for j in range(J_A()))
assert all(psd(na_A(), lambda a, b: (real(2) if a == b else real(0)) - D_A(L, a, b)) for L in range(NL_A()))
assert all(psd(na_A(), lambda a, b: (real(1) if a == b else real(0)) - D_A(L, a, b) / 2 - sum(2 * rho_A(z) * (g_A(L, a, z) * g_A(L, b, z)) for z in range(nz_A()))) for L in range(NL_A()))
assert 0 <= eta_A() / 8 - ZZ_A() * e_A(1) + e_A(1) ** 2 * min(0, rlo_A(0) - 1)
assert 0 <= cs_A(sh_A(n_A())) - ZZ_A() / e_A(n_A()) - Ph(0, s_A(n_A()) + s_A(n_A()), 0) / 2
assert all(i == 0 or (0 <= vlo_A(NL_A(), i) and all(0 < wp_A(l, i) for l in range(NL_A()))) for i in range(n_A()))
assert all(psd((NL_A() - m) * nb_A(), lambda x, y: M2_A(m, x // nb_A(), x % nb_A(), y // nb_A(), y % nb_A())) for m in range(NL_A()))
assert all(psd(n_A(), lambda i, j: M1_A(l, i, j)) for l in range(NL_A()))
assert all(s_A(i) <= smax_A(sh_A(i)) for i in range(n_A()))

def n_B() -> Nat: ...
def nk_B() -> Nat: ...
def NL_B() -> Nat: ...
def nz_B() -> Nat: ...
def na_B() -> Nat: ...
def nq_B() -> Nat: ...
def NB_B() -> Nat: ...
def J_B() -> Nat: ...
def nt_B() -> Nat: ...
def ZZ_B() -> Real: ...
def TT_B() -> Real: ...
def eps_B() -> Real: ...
def eta_B() -> Real: ...
def e_B(i: Nat) -> Real: ...
def sd_B(i: Nat) -> Real: ...
def vd_B(i: Nat) -> Real: ...
def vqd_B(i: Nat) -> Real: ...
def qd_B(i: Nat) -> Real: ...
def CC_B(L: Nat, a: Nat, k: Nat) -> Real: ...
def g_B(L: Nat, a: Nat, z: Nat) -> Real: ...
def ty_B(z: Nat) -> Nat: ...
def off_B(i: Nat) -> Nat: ...
def Pd_B(i: Nat, t: Nat) -> Real: ...
def uc_B(l: Nat, z: Nat, b: Nat) -> Real: ...
def wc_B(l: Nat, z: Nat, b: Nat) -> Real: ...
def sh_B(i: Nat) -> Nat: ...
def cs_B(j: Nat) -> Real: ...
def pc_B(j: Nat, t: Nat) -> Real: ...
def pe_B(t: Nat) -> Nat: ...
def pm_B(j: Nat) -> Real: ...
def smax_B(j: Nat) -> Real: ...
def kd_B(i: Nat) -> Real: ...
def ext_B(l: Nat, k: Nat, i: Nat) -> Real: ...
def H_B(l: Nat, a: Nat, b: Nat) -> Real: ...
def Am_B(m: Nat, a: Nat, j: Nat, k: Nat) -> Real: ...
def nf_B(m: Nat) -> Nat: ...
def Fl_B(m: Nat, k: Nat, j: Nat, a: Nat) -> Real: ...
def s_B(i: Nat) -> Real:
    return abs(sd_B(i)) + 0.0000001
def v_B(i: Nat) -> Real:
    return abs(vd_B(i)) + 0.0000001
def vq_B(i: Nat) -> Real:
    return abs(vqd_B(i)) + 0.0000001
def q_B(i: Nat) -> Real:
    return abs(qd_B(i))
def nb_B() -> Nat:
    return J_B() + 4
@table(n_B())
def vol_B(i: Nat) -> Real:
    return (e_B(i + 1) ** 3 - e_B(i) ** 3) / 3
def mid_B(i: Nat) -> Real:
    return (e_B(i) + e_B(i + 1)) / 2
def P_B(i: Nat, t: Nat) -> Real:
    return Pd_B(i, t) if i < nk_B() else 0
@table(3, nz_B(), n_B())
def u_B(l: Nat, z: Nat, i: Nat) -> Real:
    return sum(P_B(i, t) * uc_B(l, z, off_B(i) + t) for t in range(4))
@table(NL_B(), nz_B(), n_B())
def w_B(l: Nat, z: Nat, i: Nat) -> Real:
    return sum(P_B(i, t) * wc_B(l, z, off_B(i) + t) for t in range(4))
@table(NL_B(), na_B(), n_B())
def F0_B(L: Nat, k: Nat, i: Nat) -> Real:
    return Pb(L, TT_B(), s_B(i) + v_B(k), mid_B(i))
@table(NL_B(), na_B(), n_B())
def fb_B(L: Nat, a: Nat, i: Nat) -> Real:
    return mid_B(i) ** L * sum(CC_B(L, a, k) * F0_B(L, k, i) for k in range(na_B()))
@table(NL_B(), na_B(), na_B())
def G0_B(L: Nat, i: Nat, j: Nat) -> Real:
    return gam(L) * Pb(L, TT_B(), v_B(i) + v_B(j), 0)
@table(NL_B(), na_B(), na_B())
def D_B(L: Nat, a: Nat, b: Nat) -> Real:
    return sum(CC_B(L, a, i) * G0_B(L, i, j) * CC_B(L, b, j) for i in range(na_B()) for j in range(na_B()))
@table(NL_B(), nz_B(), n_B())
def Gf_B(L: Nat, z: Nat, i: Nat) -> Real:
    return sum(g_B(L, a, z) * fb_B(L, a, i) for a in range(na_B()))
@table(NL_B(), nz_B(), nz_B())
def GG_B(L: Nat, z: Nat, t: Nat) -> Real:
    return sum(g_B(L, a, z) * g_B(L, a, t) for a in range(na_B()))
@table(3, nz_B(), nz_B())
def uu_B(l: Nat, z: Nat, t: Nat) -> Real:
    return sum(vol_B(i) * (u_B(l, z, i) * u_B(l, t, i)) for i in range(n_B()))
@table(NL_B(), nz_B(), nz_B())
def ww_B(l: Nat, z: Nat, t: Nat) -> Real:
    return sum(vol_B(i) * (w_B(l, z, i) * w_B(l, t, i)) for i in range(n_B()))
@table(nz_B())
def rho_B(z: Nat) -> Real:
    return sum(uu_B(l, z, z) * cg(l, l, 0) for l in range(3)) if ty_B(z) == 0 else sum(ww_B(l, z, z) * cg(l, l, 0) for l in range(NL_B()))
@table(3, nz_B(), nz_B())
def Kh_B(k: Nat, z: Nat, t: Nat) -> Real:
    return sum(GG_B(L, z, t) * ww_B(l, z, t) * cg(L, l, k) for L in range(NL_B()) for l in range(NL_B()))
@table(NL_B(), nz_B(), nz_B())
def Kp_B(k: Nat, z: Nat, t: Nat) -> Real:
    return sum(GG_B(L, z, t) * uu_B(l, z, t) * cg(L, l, k) for L in range(NL_B()) for l in range(3))
@table(3, nz_B(), n_B())
def Yu_B(k: Nat, z: Nat, i: Nat) -> Real:
    return real(1) * sum(Gf_B(L, z, i) * w_B(l, z, i) * cg(L, l, k) for L in range(NL_B()) for l in range(NL_B())) + (-1 - 5 / 4 * eps_B()) * sum(Kh_B(k, z, t) * u_B(k, t, i) for t in range(nz_B())) + (real(0) if ty_B(z) == 0 else real(1)) * u_B(k, z, i)
@table(NL_B(), nz_B(), n_B())
def Yw_B(k: Nat, z: Nat, i: Nat) -> Real:
    return (-1) * sum(Gf_B(L, z, i) * u_B(l, z, i) * cg(L, l, k) for L in range(NL_B()) for l in range(3)) + (1 - 5 * eps_B()) * sum(Kp_B(k, z, t) * w_B(k, t, i) for t in range(nz_B())) + (-1 if ty_B(z) == 0 else real(0)) * w_B(k, z, i)
@table(NL_B(), NB_B(), n_B())
def Y2_B(l: Nat, b: Nat, j: Nat) -> Real:
    return (sum(uc_B(l, z, b) * Yu_B(l, z, j) for z in range(nz_B())) if l < 3 else 0) + sum(wc_B(l, z, b) * Yw_B(l, z, j) for z in range(nz_B()))
@table(n_B())
def cq_B(i: Nat) -> Real:
    return Ph(1, s_B(i) + s_B(i), 0) / eps_B() if i < nk_B() else 0
@table(n_B())
def be_B(i: Nat) -> Real:
    return sum(q_B(k) * Ph(1, s_B(i) + vq_B(k), mid_B(i)) for k in range(nq_B()))
@table(n_B())
def al_B(i: Nat) -> Real:
    return sum(q_B(k) * Ph(0, s_B(i) + vq_B(k), mid_B(i)) for k in range(nq_B())) + mid_B(i) ** 2 * be_B(i) - Ph(0, s_B(i) + s_B(i), 0) / 2 + cs_B(sh_B(i))
def c0_B(l: Nat) -> Real:
    return (1 - eta_B()) * (real(l) * (real(l) + 1)) / 2 + eta_B() / 8
def rlo_B(i: Nat) -> Real:
    return al_B(i) - be_B(i) * e_B(i + 1) ** 2 - cq_B(i) * (e_B(i + 1) - e_B(i)) ** 2 / 4
def vlo_B(l: Nat, i: Nat) -> Real:
    return c0_B(l) / e_B(i + 1) ** 2 - ZZ_B() / e_B(i) + rlo_B(i)
def vhi_B(l: Nat, i: Nat) -> Real:
    return c0_B(l) / e_B(i) ** 2 - ZZ_B() / e_B(i + 1) + al_B(i) - be_B(i) * e_B(i) ** 2
def prim_B(l: Nat, i: Nat, r: Real) -> Real:
    return c0_B(l) * r ** 1 + (-ZZ_B() / 2) * r ** 2 + (al_B(i) - cq_B(i) * mid_B(i) ** 2) / 3 * r ** 3 + cq_B(i) * mid_B(i) / 2 * r ** 4 + (-(be_B(i) + cq_B(i)) / 5) * r ** 5
def vav_B(l: Nat, i: Nat) -> Real:
    return (prim_B(l, i, e_B(i + 1)) - prim_B(l, i, e_B(i))) / vol_B(i)
def dev_B(l: Nat, i: Nat) -> Real:
    return max(vhi_B(l, i) - vav_B(l, i), vav_B(l, i) - vlo_B(l, i))
def kk_B(l: Nat, i: Nat) -> Real:
    return max(abs(kd_B(i)) + 0.0000001, 5 * dev_B(l, i) * (e_B(i + 1) - e_B(i)))
@table(NL_B(), n_B())
def vp_B(l: Nat, i: Nat) -> Real:
    return 1 if i == 0 else vav_B(l, i) - dev_B(l, i) * (e_B(i + 1) - e_B(i)) * kk_B(l, i)
def wp_B(l: Nat, i: Nat) -> Real:
    return (1 - eta_B()) / 2 - dev_B(l, i) * (e_B(i + 1) - e_B(i)) / kk_B(l, i) + min(0, vp_B(l, i)) * (e_B(i + 1) - e_B(i)) ** 2
def ka_B(l: Nat, i: Nat) -> Real:
    return 1 / (cB(e_B(i - 1), e_B(i)) / wp_B(l, i - 1) + cA(e_B(i), e_B(i + 1)) / wp_B(l, i)) if 1 < i and i < n_B() else 0
def tri_B(l: Nat, i: Nat, j: Nat) -> Real:
    return ((vp_B(l, i) * vol_B(i) + ka_B(l, i) + ka_B(l, i + 1)) / vol_B(i) ** 2 if i == j else 0) - (2 * ka_B(l, i) / vol_B(i) / vol_B(j) if j == i - 1 else 0)
@table(NL_B(), nb_B(), n_B())
def HB_B(l: Nat, a: Nat, i: Nat) -> Real:
    return H_B(l, a, sh_B(i)) + sum(ext_B(l, k, i) * H_B(l, a, J_B() + k) for k in range(4))
def M1_B(l: Nat, i: Nat, j: Nat) -> Real:
    return tri_B(l, i, j) + sum(P_B(i, t) * Y2_B(l, off_B(i) + t, j) for t in range(4)) - (HB_B(l, sh_B(i), j) + sum(ext_B(l, k, i) * HB_B(l, J_B() + k, j) for k in range(4)))
@table(J_B())
def sv_B(a: Nat) -> Real:
    return sum(vol_B(i) if sh_B(i) == a else 0 for i in range(n_B()))
@table(NL_B(), J_B(), NL_B(), NL_B())
def PM_B(m: Nat, a: Nat, j: Nat, k: Nat) -> Real:
    return sum(pc_B(a, t) * (ysc(m, j) * upw(pe_B(t), 1, m, j, k)) for t in range(nt_B()))
def Wm_B(m: Nat, a: Nat, j: Nat, k: Nat) -> Real:
    return 2 * Am_B(m, a, j, k) - sv_B(a) * sum(Am_B(m, a, j, x) * PM_B(m, a, x, y) * Am_B(m, a, k, y) for x in range(NL_B() - m) for y in range(NL_B() - m))
def M2_B(m: Nat, j: Nat, a: Nat, k: Nat, b: Nat) -> Real:
    return (H_B(m + j, a, b) if j == k else 0) + ((Wm_B(m, a, j, k) if a < J_B() else 0) if a == b else 0) + sum(Fl_B(m, x, j, a) * Fl_B(m, x, k, b) for x in range(nf_B(m)))
def FF_B(m: Nat, x: Nat, j: Nat, i: Nat) -> Real:
    return Fl_B(m, x, j, sh_B(i)) + sum(ext_B(m + j, k, i) * Fl_B(m, x, j, J_B() + k) for k in range(4))
def trf_B(m: Nat) -> Real:
    return sum(2 * sum(vol_B(i) * (FF_B(m, x, j, i) * FF_B(m, x, j, i)) for j in range(NL_B() - m) for i in range(n_B())) for x in range(nf_B(m)))
@table(1)
def En_B(o: Nat) -> Real:
    return sum(0 if ty_B(z) == 0 else 2 * sum((2 * real(l) + 1) * uu_B(l, z, z) for l in range(3)) for z in range(nz_B())) + (2 * sum(trf_B(m) for m in range(NL_B())) - trf_B(0))
def plo_B(j: Nat, x: Real, y: Real) -> Real:
    return sum(pc_B(j, t) * x ** pe_B(t) for t in range(nt_B())) + min(0, sum(min(pc_B(j, t) * pe_B(t) * x ** (pe_B(t) - 1), pc_B(j, t) * pe_B(t) * y ** (pe_B(t) - 1)) for t in range(nt_B()))) * (y - x)
assert e_B(0) == 0
assert all(e_B(i) < e_B(i + 1) for i in range(n_B()))
assert all(sh_B(i) < J_B() for i in range(n_B()))
assert nk_B() <= n_B() and 0 < n_B() and 3 <= NL_B() and NL_B() <= 20 and 0 <= ZZ_B() and 0 <= TT_B() and 0 < eps_B() and 0 <= eta_B() and eta_B() <= 1
assert all(pe_B(t) <= 48 for t in range(nt_B()))
assert all(0 < pm_B(j) and all(pm_B(j) <= plo_B(j, k / 4000, (k + 1) / 4000) for k in range(4000)) for j in range(J_B()))
assert all(psd(na_B(), lambda a, b: (real(2) if a == b else real(0)) - D_B(L, a, b)) for L in range(NL_B()))
assert all(psd(na_B(), lambda a, b: (real(1) if a == b else real(0)) - D_B(L, a, b) / 2 - sum(2 * rho_B(z) * (g_B(L, a, z) * g_B(L, b, z)) for z in range(nz_B()))) for L in range(NL_B()))
assert 0 <= eta_B() / 8 - ZZ_B() * e_B(1) + e_B(1) ** 2 * min(0, rlo_B(0) - 1)
assert 0 <= cs_B(sh_B(n_B())) - ZZ_B() / e_B(n_B()) - Ph(0, s_B(n_B()) + s_B(n_B()), 0) / 2
assert all(i == 0 or (0 <= vlo_B(NL_B(), i) and all(0 < wp_B(l, i) for l in range(NL_B()))) for i in range(n_B()))
assert all(psd((NL_B() - m) * nb_B(), lambda x, y: M2_B(m, x // nb_B(), x % nb_B(), y // nb_B(), y % nb_B())) for m in range(NL_B()))
assert all(psd(n_B(), lambda i, j: M1_B(l, i, j)) for l in range(NL_B()))
assert all(s_B(i) <= smax_B(sh_B(i)) for i in range(n_B()))

def kap() -> Real: ...
def cim() -> Real: ...
@table(1)
def RR(o: Nat) -> Real:
    return 3.152
def mxm(a: Real, b: Real, x: Real) -> Real:
    return max(a * x, b * x)
@table(J_A(), n_B())
def Qx_A(j: Nat, i: Nat) -> Real:
    return sum(q_B(k) * erf(1 / sqrt(smax_A(j) + vq_B(k) + TT_B() / 2) * e_B(i)) for k in range(nq_B())) - ZZ_B()
def Wu_A(i: Nat, j: Nat) -> Real:
    return cs_A(sh_A(i)) + 1 / max(pm_A(sh_A(i)), plo_A(sh_A(i), max(0, ((e_A(i) + RR(0)) ** 2 - e_B(j + 1) ** 2) / (4 * e_A(i + 1) * RR(0))), 1 if i == 0 else min(1, ((e_A(i + 1) + RR(0)) ** 2 - e_B(j) ** 2) / (4 * e_A(i) * RR(0)))))
def Tm_A(i: Nat, j: Nat) -> Real:
    return mxm(e_B(j) ** 3, e_B(j + 1) ** 3, mxm(e_B(j), e_B(j + 1), Wu_A(i, j) - kap()) - Qx_A(sh_A(i), j))
@table(J_B(), n_A())
def Qx_B(j: Nat, i: Nat) -> Real:
    return sum(q_A(k) * erf(1 / sqrt(smax_B(j) + vq_A(k) + TT_B() / 2) * e_A(i)) for k in range(nq_A())) - ZZ_A()
def Wu_B(i: Nat, j: Nat) -> Real:
    return cs_B(sh_B(i)) + 1 / max(pm_B(sh_B(i)), plo_B(sh_B(i), max(0, ((e_B(i) + RR(0)) ** 2 - e_A(j + 1) ** 2) / (4 * e_B(i + 1) * RR(0))), 1 if i == 0 else min(1, ((e_B(i + 1) + RR(0)) ** 2 - e_A(j) ** 2) / (4 * e_B(i) * RR(0)))))
def Tm_B(i: Nat, j: Nat) -> Real:
    return mxm(e_A(j) ** 3, e_A(j + 1) ** 3, mxm(e_A(j), e_A(j + 1), Wu_B(i, j) - kap()) - Qx_B(sh_B(i), j))
def Eref(o: Nat) -> Real:
    return sum(q_A(i) * Ph(0, vq_A(i) + vq_A(j), 0) * q_A(j) for i in range(nq_A()) for j in range(nq_A())) + sum(q_B(i) * Ph(0, vq_B(i) + vq_B(j), 0) * q_B(j) for i in range(nq_B()) for j in range(nq_B())) + sum(q_A(i) * Ph(0, vq_A(i) + vq_B(j) + TT_B() / 2, RR(0)) * q_B(j) for i in range(nq_A()) for j in range(nq_B())) + sum(q_B(i) * Ph(0, vq_B(i) + vq_A(j) + TT_B() / 2, RR(0)) * q_A(j) for i in range(nq_B()) for j in range(nq_A()))
def Elow(o: Nat) -> Real:
    return 238 / RR(0) - En_A(0) - En_B(0) - Eref(0) / 2 - 41 * kap()
assert ZZ_A() == 34 and ZZ_B() == 7 and 0 < cim() and 2004 <= e_A(n_A()) and 2004 <= e_B(n_B()) and e_A(1) < 1 and e_B(1) < 1
assert cs_A(sh_A(n_A())) <= kap() - 0.02 and cs_B(sh_B(n_B())) <= kap() - 0.02
assert all(e_A(i + 1) < 2000 or cs_A(sh_A(i)) + 1 / pm_A(sh_A(i)) <= kap() - 0.02 for i in range(n_A()))
assert all(e_B(i + 1) < 2000 or cs_B(sh_B(i)) + 1 / pm_B(sh_B(i)) <= kap() - 0.02 for i in range(n_B()))
assert all(all(e_A(i + 1) + e_B(j + 1) < RR(0) or e_B(j + 1) + RR(0) < e_A(i) or e_A(i + 1) + RR(0) < e_B(j) or (0 < e_B(j) ** 4 + cim() ** 2 * e_A(i) ** 4 and Tm_A(i, j) + cim() ** 2 * Tm_B(j, i) + 2 * cim() ** 2 * RR(0) ** 2 * e_A(i + 1) ** 2 * e_B(j + 1) ** 2 / (e_B(j) ** 4 + cim() ** 2 * e_A(i) ** 4) <= 0) for j in range(n_B())) for i in range(n_A()))

def ns() -> Nat: ...
def nM() -> Nat: ...
def nh() -> Nat: ...
def npr() -> Nat: ...
def xd(a: Nat) -> Real: ...
def Lsh(a: Nat) -> Nat: ...
def cen(a: Nat) -> Nat: ...
def cmd(c: Nat, k: Nat) -> Nat: ...
def hat_(h: Nat, k: Nat) -> Nat: ...
def hwt(h: Nat) -> Nat: ...
def hst(c: Nat) -> Nat: ...
def hln(c: Nat) -> Nat: ...
def Cf(i: Nat, p: Nat) -> Real: ...
def pra(x: Nat) -> Nat: ...
def prb(x: Nat) -> Nat: ...
def pid(i: Nat, j: Nat) -> Nat: ...
def pcl(x: Nat) -> Nat: ...
@table(ns())
def xp(a: Nat) -> Real:
    return abs(xd(a)) + 0.01
@table(ns(), 3)
def xc(a: Nat, k: Nat) -> Real:
    return (0.538 if cen(a) == 0 else -2.614) if k == 2 else real(0)
def nP() -> Nat:
    return ns() * 20
def ov1_(p: Nat, q: Nat, k: Nat) -> Real:
    return qm_overlap(xp(p // 20), xc(p // 20, k), cmd(p % 20, k), xp(q // 20), xc(q // 20, k), cmd(q % 20, k))
@table(nP(), nP())
def Sao(p: Nat, q: Nat) -> Real:
    return prod(ov1_(p, q, k) for k in range(3))
@table(nP(), nP())
def Tao(p: Nat, q: Nat) -> Real:
    return sum(prod(qm_slopes(xp(p // 20), xc(p // 20, j), cmd(p % 20, j), xp(q // 20), xc(q // 20, j), cmd(q % 20, j)) if j == k else ov1_(p, q, j) for j in range(3)) / 2 for k in range(3))
@table(nM(), nP())
def SCf(i: Nat, p: Nat) -> Real:
    return sum(Sao(p, q) * Cf(i, q) for q in range(nP()))
@table(nM(), nM())
def Wgs(i: Nat, j: Nat) -> Real:
    return sum(Cf(j, p) * SCf(i, p) for p in range(nP())) - sum(Wgs(k, j) * Wgs(k, i) / Wgs(k, k) for k in range(i))
@table(nM(), nP())
def Ugs(i: Nat, p: Nat) -> Real:
    return (Cf(i, p) - sum(Wgs(k, i) / sqrt(Wgs(k, k)) * Ugs(k, p) for k in range(i))) / sqrt(Wgs(i, i))
@table(nM(), nP())
def TU(j: Nat, p: Nat) -> Real:
    return sum(Tao(p, q) * Ugs(j, q) for q in range(nP()))
@table(ns(), ns(), 3, 4, 4, 7)
def E1(a: Nat, b: Nat, k: Nat, i: Nat, j: Nat, t: Nat) -> Real:
    return qm_product(xp(a), xc(a, k), i, xp(b), xc(b, k), j, t)
def E3(a: Nat, b: Nat, c: Nat, d: Nat, t: Nat, u: Nat, v: Nat) -> Real:
    return E1(a, b, 0, cmd(c, 0), cmd(d, 0), t) * (E1(a, b, 1, cmd(c, 1), cmd(d, 1), u) * E1(a, b, 2, cmd(c, 2), cmd(d, 2), v))
@table(nM(), nh(), 20)
def Xh(j: Nat, h: Nat, c: Nat) -> Real:
    return sum(real(0) if Ugs(j, hat_(h, 1) * 20 + d) == 0 else Ugs(j, hat_(h, 1) * 20 + d) * E3(hat_(h, 0), hat_(h, 1), c, d, hat_(h, 2), hat_(h, 3), hat_(h, 4)) for d in range(20))
def Eh(i: Nat, j: Nat, h: Nat) -> Real:
    return sum(Ugs(i, hat_(h, 0) * 20 + c) * Xh(j, h, c) for c in range(20))
@table(npr(), nh())
def EP(x: Nat, h: Nat) -> Real:
    return hwt(h) / 2 * (Eh(pra(x), prb(x), h) + Eh(prb(x), pra(x), h))
def px(a: Nat, b: Nat) -> Real:
    return xp(a) + xp(b)
@table(ns(), ns())
def pz(a: Nat, b: Nat) -> Real:
    return (xp(a) * xc(a, 2) + xp(b) * xc(b, 2)) / (xp(a) + xp(b))
@table(ns(), ns(), ns(), ns())
def prd(a: Nat, b: Nat, c: Nat, d: Nat) -> Real:
    return px(a, b) * px(c, d) / (px(a, b) + px(c, d))
@table(ns(), ns(), ns(), ns())
def pref(a: Nat, b: Nat, c: Nat, d: Nat) -> Real:
    return 2 * pi ** 2 * sqrt(pi / (px(a, b) + px(c, d))) / (px(a, b) * px(c, d))
@table(ns(), ns(), ns(), ns())
def btop(a: Nat, b: Nat, c: Nat, d: Nat) -> Real:
    return boys(12, prd(a, b, c, d) * (pz(a, b) - pz(c, d)) ** 2)
@table(ns(), ns(), ns(), ns(), 13)
def Fb(a: Nat, b: Nat, c: Nat, d: Nat, n: Nat) -> Real:
    return (-2 * prd(a, b, c, d)) ** n * qm_boys_down(n, 12 - n, prd(a, b, c, d) * (pz(a, b) - pz(c, d)) ** 2, exp(-(prd(a, b, c, d) * (pz(a, b) - pz(c, d)) ** 2)), btop(a, b, c, d))
@table(13, 13)
def gc0(t: Nat, i: Nat) -> Real:
    return qm_gauss_coefficient(t, i, 0)
def Rh(a: Nat, b: Nat, c: Nat, d: Nat, t: Nat, u: Nat, v: Nat) -> Real:
    return sum(real(0) if gc0(t, i) == 0 else gc0(t, i) * sum(real(0) if gc0(u, j) == 0 else gc0(u, j) * sum(qm_gauss_coefficient(v, k, pz(a, b) - pz(c, d)) * Fb(a, b, c, d, i + j + k) for k in range(v + 1)) for j in range(u + 1)) for i in range(t + 1))
def GH(h: Nat, k: Nat) -> Real:
    return pref(hat_(h, 0), hat_(h, 1), hat_(k, 0), hat_(k, 1)) * ((-1) ** (hat_(k, 2) + hat_(k, 3) + hat_(k, 4)) * Rh(hat_(h, 0), hat_(h, 1), hat_(k, 0), hat_(k, 1), hat_(h, 2) + hat_(k, 2), hat_(h, 3) + hat_(k, 3), hat_(h, 4) + hat_(k, 4)))
def hmx() -> Nat: ...
def hcl(h: Nat) -> Nat: ...
@table(nh(), hmx())
def GB(h: Nat, k: Nat) -> Real:
    return GH(h, hst(hcl(h)) + k) if k < hln(hcl(h)) else 0
@table(npr(), hmx())
def YP(x: Nat, h: Nat) -> Real:
    return sum(EP(x, hst(pcl(x)) + k) * GB(hst(pcl(x)) + h, k) for k in range(hln(pcl(x)))) if h < hln(pcl(x)) else 0
@table(npr(), npr())
def ER(x: Nat, y: Nat) -> Real:
    return sum(EP(x, hst(pcl(x)) + h) * YP(y, h) for h in range(hln(pcl(x)))) if pcl(x) == pcl(y) else 0
@table(nh())
def Vh(h: Nat) -> Real:
    return -(2 * pi / px(hat_(h, 0), hat_(h, 1))) * (34 * qm_hermite_coulomb(px(hat_(h, 0), hat_(h, 1)), hat_(h, 2), hat_(h, 3), hat_(h, 4), 0, 0, pz(hat_(h, 0), hat_(h, 1)) - 0.538) + 7 * qm_hermite_coulomb(px(hat_(h, 0), hat_(h, 1)), hat_(h, 2), hat_(h, 3), hat_(h, 4), 0, 0, pz(hat_(h, 0), hat_(h, 1)) + 2.614))
@table(nM(), nM())
def hmo(i: Nat, j: Nat) -> Real:
    return sum(Ugs(i, p) * TU(j, p) for p in range(nP())) + sum(EP(pid(i, j), h) * Vh(h) for h in range(nh()))
def cnt(a: Nat, b: Nat, t: Nat, u: Nat, v: Nat) -> Nat:
    return sum(hwt(h) if hat_(h, 0) == a and hat_(h, 1) == b and hat_(h, 2) == t and hat_(h, 3) == u and hat_(h, 4) == v else 0 for h in range(nh()))
assert all(0 < Wgs(i, i) for i in range(nM()))
assert all(cmd(c, k) <= 3 for c in range(20) for k in range(3))
assert all(cmd(c, 0) + cmd(c, 1) + cmd(c, 2) <= Lsh(a) or Ugs(i, a * 20 + c) == 0 for i in range(nM()) for a in range(ns()) for c in range(20))
assert all(hat_(h, 0) < ns() and hat_(h, 1) < ns() and hat_(h, 2) + hat_(h, 3) + hat_(h, 4) <= 6 for h in range(nh()))
assert all(Lsh(a) + Lsh(b) < t + u + v or (cnt(a, b, t, u, v) == cnt(a, b, 0, 0, 0) and cnt(a, b, t, u, v) + cnt(b, a, t, u, v) == 2) for a in range(ns()) for b in range(ns()) for t in range(7) for u in range(7) for v in range(7))
assert all(pid(i, j) < npr() and ((pra(pid(i, j)) == i and prb(pid(i, j)) == j) or (pra(pid(i, j)) == j and prb(pid(i, j)) == i)) for i in range(nM()) for j in range(nM()))
assert all(hst(pcl(x)) + hln(pcl(x)) <= nh() and all(hcl(hst(pcl(x)) + h) == pcl(x) for h in range(hln(pcl(x)))) and all((hst(pcl(x)) <= h and h < hst(pcl(x)) + hln(pcl(x))) or EP(x, h) == 0 for h in range(nh())) for x in range(npr()))
assert all(hcl(h) == hcl(k) or GH(h, k) == 0 for h in range(nh()) for k in range(nh()))

def nK() -> Nat: ...
def di(k: Nat) -> Nat: ...
def dj(k: Nat) -> Nat: ...
def da(k: Nat) -> Nat: ...
def db(k: Nat) -> Nat: ...
def amp(k: Nat) -> Real: ...
def hso(p: Nat, q: Nat) -> Real:
    return hmo(p // 2, q // 2) if p % 2 == q % 2 else 0
def gso(p: Nat, q: Nat, r: Nat, s: Nat) -> Real:
    return ER(pid(p // 2, q // 2), pid(r // 2, s // 2)) if p % 2 == q % 2 and r % 2 == s % 2 else 0
def Wso(p: Nat, q: Nat, r: Nat, s: Nat) -> Real:
    return (gso(p, q, r, s) + gso(r, s, p, q) - gso(p, s, r, q) - gso(r, q, p, s)) / 2
@table(2 * nM(), 2 * nM())
def fso(p: Nat, q: Nat) -> Real:
    return hso(p, q) + sum(Wso(p, q, k, k) for k in range(41))
@table(1)
def Ehf(o: Nat) -> Real:
    return 238 / 3.152 + sum(hso(k, k) for k in range(41)) + sum(gso(k, k, l, l) - gso(k, l, l, k) for k in range(41) for l in range(41)) / 2
def dn(i: Nat, j: Nat) -> Nat:
    return 1 if i == j else 0
def dd(a: Nat, b: Nat, c: Nat, d: Nat) -> Real:
    return real(dn(a, c)) * real(dn(b, d)) - real(dn(a, d)) * real(dn(b, c))
def phh(a: Nat, c: Nat, i: Nat, j: Nat, k: Nat, l: Nat) -> Real:
    return dd(i, j, k, l) * fso(41 + a, 41 + c) - (Wso(41 + a, 41 + c, k, i) if j == l else 0) - (Wso(41 + a, 41 + c, l, j) if i == k else 0) + (Wso(41 + a, 41 + c, l, i) if j == k else 0) + (Wso(41 + a, 41 + c, k, j) if i == l else 0)
def Hel(E: Real, a: Nat, b: Nat, i: Nat, j: Nat, c: Nat, d: Nat, k: Nat, l: Nat) -> Real:
    return dd(a, b, c, d) * (dd(i, j, k, l) * (Ehf(0) - E) + Wso(k, i, l, j) - dn(j, l) * fso(k, i) - dn(i, k) * fso(l, j) + dn(j, k) * fso(l, i) + dn(i, l) * fso(k, j)) + dd(i, j, k, l) * Wso(41 + a, 41 + c, 41 + b, 41 + d) + (phh(a, c, i, j, k, l) if b == d else 0) + (phh(b, d, i, j, k, l) if a == c else 0) - (phh(a, d, i, j, k, l) if b == c else 0) - (phh(b, c, i, j, k, l) if a == d else 0)
def Hterm(E: Real, x: Nat, y: Nat) -> Real:
    return real(0) if dn(da(x), da(y)) + dn(da(x), db(y)) + dn(db(x), da(y)) + dn(db(x), db(y)) + dn(di(x), di(y)) + dn(di(x), dj(y)) + dn(dj(x), di(y)) + dn(dj(x), dj(y)) < 2 else amp(x) * Hel(E, da(x), db(x), di(x), dj(x), da(y), db(y), di(y), dj(y)) * amp(y)
def Eci(E: Real) -> Real:
    return Ehf(0) - E - sum(amp(x) * (Wso(41 + da(x), di(x), 41 + db(x), dj(x)) + Wso(di(x), 41 + da(x), dj(x), 41 + db(x))) for x in range(nK())) + sum(Hterm(E, x, y) for x in range(nK()) for y in range(nK()))
assert 21 <= nM()
assert all(di(x) < 41 and dj(x) < 41 and 41 + da(x) < 2 * nM() and 41 + db(x) < 2 * nM() and (41 + da(x)) % 2 == dj(x) % 2 and (41 + db(x)) % 2 == di(x) % 2 for x in range(nK()))

assert -2470.2002 <= show(Elow(0))
assert show(Eci(-2455.3023)) < 0
```

The certificate's arrays, by value or by size: kap = 0.4260436134463531; cim = 0.4596121610729055; n_A = 2751; nk_A = 2571; NL_A = 20; nz_A = 112; na_A = 36; nq_A = 14; NB_A = 40; J_A = 126; nt_A = 13; ZZ_A = 34.0; TT_A = 1000000000000.0; eps_A = 0.002248448381690383; eta_A = 1.3735999999999999e-06; e_A: 2752; sd_A: 2752; vd_A: 36; vqd_A: 14; qd_A: 14; CC_A: 20 × 36 × 36; g_A: 20 × 36 × 112; ty_A: 112; off_A: 2751; Pd_A: 2571 × 4; uc_A: 3 × 112 × 40; wc_A: 20 × 112 × 40; sh_A: 2752; cs_A: 127; pc_A: 126 × 13; pe_A = [0, 1, 2, 3, 5, 7, 10, 14, 19, 25, 32, 40, 48]; pm_A: 126; smax_A: 126; kd_A: 2751; ext_A: 20 × 4 × 2751; H_A: 20 × 130 × 130; Am_A: 20 × 126 × 20 × 20; nf_A = [8, 4, 1, 0, 0, 0, 0, 0, 0, 0, 0, 0, 0, 0, 0, 0, 0, 0, 0, 0]; Fl_A: 20 × 8 × 20 × 130; n_B = 1686; nk_B = 1470; NL_B = 10; nz_B = 72; na_B = 36; nq_B = 10; NB_B = 26; J_B = 156; nt_B = 13; ZZ_B = 7.0; TT_B = 0.8; eps_B = 0.002623423566670969; eta_B = 1.1312000000000003e-06; e_B: 1687; sd_B: 1687; vd_B: 36; vqd_B: 10; qd_B: 10; CC_B: 10 × 36 × 36; g_B: 10 × 36 × 72; ty_B: 72; off_B: 1686; Pd_B: 1470 × 4; uc_B: 3 × 72 × 26; wc_B: 10 × 72 × 26; sh_B: 1687; cs_B: 157; pc_B: 156 × 13; pe_B = [0, 1, 2, 3, 5, 7, 10, 14, 19, 25, 32, 40, 48]; pm_B: 156; smax_B: 156; kd_B: 1686; ext_B: 10 × 4 × 1686; H_B: 10 × 160 × 160; Am_B: 10 × 156 × 10 × 10; nf_B = [3, 1, 0, 0, 0, 0, 0, 0, 0, 0]; Fl_B: 10 × 3 × 10 × 160; ns = 27; nM = 66; nh = 7153; npr = 2211; ….

The calls to `show` printed:

```text
[-2470.200039427364488083296 +/- 2.76e-22]
[-9.882054332209990057841928e-6 +/- 2.90e-31]
```

## Proof

Comments that start with `-->` or `/->` are Lean's own output: what is new in the first goal and its hypotheses before the next tactic, apart from very long entries. In them, … is a subterm that hasn't changed since that goal or hypothesis was last shown.

```lean
-- Left out here: 1192 repetitive declarations (Config, unit, unitOf, …, tacticSint).
section
noncomputable section
namespace QM
open Real Finset Numerics
open scoped RealInnerProductSpace
open Harmonic
structure Harm (l : ℕ) (H : Space → ℝ) : Prop where
  sm : ContDiff ℝ (⊤ : ℕ∞) H
  hom : ∀ (t : ℝ) x, H (t • x) = t ^ l * H x
  lap : ∀ x, lap H x = 0
variable {l : ℕ} {H : Space → ℝ}
lemma harmY {m : ℤ} (h : m ∈ Icc (-l:ℤ) l) : Harm l (solidHarmonic l m) :=
  ⟨contDiff_solidHarmonic _ _, solidHarmonic_smul h, lap_solidHarmonic _ _⟩
lemma pd_c (v : Space) (c : ℝ) : pd v (fun _ : Space => c) = fun _ => 0 := funext fun _ => pd_const c
lemma harmC (c : ℝ) : Harm 0 (fun _ => c) := ⟨contDiff_const, by simp, by simp [lap, pd_c]⟩
lemma Harm.const (h : Harm 0 H) : ∃ c, H = fun _ => c := ⟨H 0, funext fun x => by simpa using (h.hom 0 x).symm⟩
lemma Harm.df (h : Harm l H) : Differentiable ℝ H := h.sm.differentiable (by simp)
lemma Harm.d (h : Harm l H) (v : Space) : Harm (l-1) (pd v H) := by
  cases l with
  --> h : Harm 0 H  ⊢ Harm (0 - 1) (pd v H)
  | zero => obtain ⟨c, rfl⟩ := h.const; rw [pd_c]; /-> c : ℝ;  h : Harm 0 fun x => c  ⊢ Harm (0 - 1) fun x => 0 -/ exact harmC 0
  | succ l =>
  --> h : Harm (l + 1) H  ⊢ Harm (l + 1 - 1) (pd v H)
  have s := smooth_pd h.sm v
  --> s : ContDiff ℝ (↑⊤) (pd v H)
  refine ⟨s, fun t x => ?_, fun x => ?_⟩
  --> t : ℝ;  x : Space  ⊢ pd v H (t • x) = t ^ (l + 1 - 1) * pd v H x
  · have c := s.continuous
    --> c : Continuous (pd v H)
    refine congrFun (Continuous.ext_on (f := fun t : ℝ => pd v H (t • x)) (g := fun t => t^l * pd v H x) (dense_compl_singleton 0) (by fun_prop) (by fun_prop) fun t ht => ?_) t
    --> ht : t ∈ {0}ᶜ  ⊢ (fun t => pd v H (t • x)) t = (fun t => t ^ l * pd v H x) t
    have a : pd v (fun y => H (t • y)) x = t * pd v H (t • x) := by simp [pd, fderiv_comp_smul]
    simp only [h.hom, pd_const_mul] at a
    --> a : t ^ (l + 1) * pd v H x = t * pd v H (t • x)
    apply mul_left_cancel₀ (show t ≠ 0 from ht); /-> ⊢ t * (fun t => pd v H (t • x)) t = t * (fun t => t ^ l * pd v H x) t -/ linear_combination -a
  --> x : Space  ⊢ QM.lap (pd v H) x = 0
  · have e (w) : pd w (pd v H) = pd v (pd w H) := funext fun _ => pd_comm h.sm _
    have e2 (w) : pd w (pd v (pd w H)) x = pd v (pd w (pd w H)) x := pd_comm (smooth_pd h.sm _) _
    simp only [QM.lap, e, e2]
    --> ⊢ ∑ x_1, pd v (pd (unit x_1) (pd (unit x_1) H)) x = 0
    rw [← pd_sum _ fun k _ => (smooth_pd (smooth_pd h.sm _) _).differentiable (by simp) _]
    --> ⊢ pd v (fun y => ∑ i, pd (unit i) (pd (unit i) H) y) x = 0
    have := h.lap; simp only [QM.lap] at this; /-> this : ∀ (x : Space), ∑ k, pd (unit k) (pd (unit k) H) x = 0 -/ simp [this, pd_c]
lemma sph_one : ∫ _ω, (1:ℝ) ∂solidAngle = 4*π := by
  rw [integral_solidAngle continuous_const]; simp; ring
lemma funk (x : Space) (hx : ‖x‖ = 1) (k : ℕ) : ∀ l H, Harm l H → ∫ ω, ⟪x,ω⟫^k * H ω ∂solidAngle = lam k l * H x := by
  induction k using Nat.strong_induction_on with | _ k ih => ?_
  --> ih : ∀ m < k, ∀ (l : ℕ) (H : Space → ℝ), Harm l H → ∫ (ω : Space), ⟪x, ω⟫ ^ m * H ω ∂solidAngle = lam m l * H x
  intro l H h
  --> l : ℕ;  H : Space → ℝ;  h : Harm l H
  rw [lam]
  --> ⊢ … = (if k = 0 then if l = 0 then 4 * π else 0 else (↑(k - 1) * lam (k - 2) l + ↑l * lam (k - 1) (l - 1)) / (↑k + ↑l + 1)) * H x
  cases k with
  | zero =>
    --> ih : ∀ m < 0, ∀ (l : ℕ) (H : Space → ℝ), Harm l H → ∫ (ω : Space), ⟪x, ω⟫ ^ m * H ω ∂solidAngle = lam m l * H x
    --> ⊢ ∫ (ω : Space), ⟪x, ω⟫ ^ 0 * H ω ∂solidAngle = (if 0 = 0 then if l = 0 then 4 * π else 0 else (↑(0 - 1) * lam (0 - 2) l + ↑l * lam (0 - 1) (l - 1)) / (↑0 + ↑l + 1)) * H x
    by_cases hl : l = 0
    --> hl : l = 0
    · subst hl; obtain ⟨c, rfl⟩ := h.const; simp only [pow_zero, integral_mul_const, sph_one]; /-> c : ℝ;  h : Harm 0 fun x => c  ⊢ 4 * π * c = (if True then if True then 4 * π else 0 else (↑(0 - 1) * lam (0 - 2) 0 + ↑0 * lam (0 - 1) (0 - 1)) / (↑0 + ↑0 + 1)) * c -/ simp
    --> hl : ¬l = 0
    · have := eigen h.sm h.hom h.lap (contDiff_const (c := (1:ℝ)))
      --> this : ∑ k, ∫ (ω : Space), tangent k H ω * tangent k (fun x => 1) ω ∂solidAngle = ↑l * (↑l + 1) * ∫ (ω : Space), H ω * 1 ∂solidAngle
      simpa [tangent, pd_c, hl, Nat.cast_add_one_ne_zero] using this.symm
  | succ k =>
    --> ih : ∀ m < k + 1, ∀ (l : ℕ) (H : Space → ℝ), Harm l H → ∫ (ω : Space), ⟪x, ω⟫ ^ m * H ω ∂solidAngle = lam m l * H x
    --> ⊢ ∫ (ω : Space), ⟪x, ω⟫ ^ (k + 1) * H ω ∂solidAngle = (if k + 1 = 0 then if l = 0 then 4 * π else 0 else (↑(k + 1 - 1) * lam (k + 1 - 2) l + ↑l * lam (k + 1 - 1) (l - 1)) / (↑(k + 1) + ↑l + 1)) * H x
    have s : ContDiff ℝ (⊤ : ℕ∞) fun y : Space => ⟪x,y⟫ := (innerSL ℝ x).contDiff
    have d := s.differentiable (by simp)
    --> d : Differentiable ℝ fun y => ⟪x, y⟫
    have p (v y) : pd v (fun y => ⟪x,y⟫^k * H y) y = k * ⟪x,y⟫^(k-1) * ⟪x,v⟫ * H y + ⟪x,y⟫^k * pd v H y := by
      rw [pd_mul ((d y).fun_pow k) (h.df y), pd_pow (d y), show pd v (fun y => ⟪x,y⟫) y = ⟪x,v⟫ from pd_of_hasFDerivAt (innerSL ℝ x).hasFDerivAt]
    have b := solidAngle_by_parts ((s.pow k).mul h.sm) x
    --> b : ∫ (ω : Space), pd x (fun x_1 => ⟪x, x_1⟫ ^ k * H x_1) ω - ⟪x, ω⟫ * (pd ω (fun x_1 => ⟪x, x_1⟫ ^ k * H x_1) ω + 2 * (⟪x, ω⟫ ^ k * H ω)) ∂solidAngle = 0
    have c1 := h.sm.continuous
    --> c1 : Continuous H
    have c2 := (h.d x).sm.continuous
    --> c2 : Continuous (pd x H)
    rw [solidAngle_congr (g := fun ω => k * (⟪x,ω⟫^(k-1) * H ω) + ⟪x,ω⟫^k * pd x H ω - (k+l+2) * (⟪x,ω⟫^(k+1) * H ω)) (fun ω _ => by
      --> ω : Space;  x✝ : ‖ω‖ = 1
      --> ⊢ pd x (fun x_1 => ⟪x, x_1⟫ ^ k * H x_1) ω - ⟪x, ω⟫ * (pd ω (fun x_1 => ⟪x, x_1⟫ ^ k * H x_1) ω + 2 * (⟪x, ω⟫ ^ k * H ω)) = ↑k * (⟪x, ω⟫ ^ (k - 1) * H ω) + ⟪x, ω⟫ ^ k * pd x H ω - (↑k + ↑l + 2) * (⟪x, ω⟫ ^ (k + 1) * H ω)
      simp only [p, euler h.sm h.hom, real_inner_self_eq_norm_sq, hx]; /-> ⊢ ↑k * ⟪x, ω⟫ ^ (k - 1) * 1 ^ 2 * H ω + ⟪x, ω⟫ ^ k * pd x H ω - ⟪x, ω⟫ * (↑k * ⟪x, ω⟫ ^ (k - 1) * ⟪x, ω⟫ * H ω + ⟪x, ω⟫ ^ k * (↑l * H ω) + 2 * (⟪x, ω⟫ ^ k * H ω)) = … -/ cases k <;> simp <;> ring),
      integral_sub (by sint) (by sint), integral_add (by sint) (by sint), integral_const_mul, integral_const_mul,
      ih (k-1) (by omega) l H h, ih k (by omega) _ _ (h.d x), euler h.sm h.hom] at b
    --> b : ↑k * (lam (k - 1) l * H x) + lam k (l - 1) * (↑l * H x) - (↑k + ↑l + 2) * ∫ (a : Space), ⟪x, a⟫ ^ (k + 1) * H a ∂solidAngle = 0
    simp; field_simp; /-> ⊢ (∫ (ω : Space), ⟪x, ω⟫ ^ (k + 1) * H ω ∂solidAngle) * (↑k + 1 + ↑l + 1) = (↑k * lam (k - 1) l + ↑l * lam k (l - 1)) * H x -/ linarith
lemma lam0 (k : ℕ) : ∀ l, k < l → lam k l = 0 := by
  induction k using Nat.strong_induction_on with | _ k ih => ?_
  --> ih : ∀ m < k, ∀ (l : ℕ), m < l → lam m l = 0
  intro l h; rw [lam]; split_ifs
  --> l : ℕ;  h : k < l;  h✝¹ : k = 0;  h✝ : l = 0  ⊢ 4 * π = 0
  · omega
  --> l : ℕ;  h : k < l;  h✝¹ : k = 0;  h✝ : ¬l = 0  ⊢ 0 = 0
  · simp
  --> l : ℕ;  h : k < l;  h✝ : ¬k = 0
  --> ⊢ (↑(k - 1) * lam (k - 2) l + ↑l * lam (k - 1) (l - 1)) / (↑k + ↑l + 1) = 0
  · rw [ih (k-2) (by omega) l (by omega), ih (k-1) (by omega) (l-1) (by omega)]; /-> ⊢ (↑(k - 1) * 0 + ↑l * 0) / (↑k + ↑l + 1) = 0 -/ simp
lemma lamp (k : ℕ) : 0 < lam k k := by
  induction k with
  --> ⊢ 0 < lam 0 0
  | zero => rw [lam]; /-> ⊢ 0 < if 0 = 0 then if 0 = 0 then 4 * π else 0 else (↑(0 - 1) * lam (0 - 2) 0 + ↑0 * lam (0 - 1) (0 - 1)) / (↑0 + ↑0 + 1) -/ simp [pi_pos]
  --> ih : 0 < lam k k  ⊢ 0 < lam (k + 1) (k + 1)
  | succ k ih => rw [lam, lam0 (k+1-2) (k+1) (by omega)]; simp; /-> ⊢ 0 < (↑k + 1) * lam k k / (↑k + 1 + (↑k + 1) + 1) -/ positivity
lemma ylm_expand (x : Space) (hx : ‖x‖ = 1) (k : ℕ) : ∀ᵐ ω ∂solidAngle, ⟪x,ω⟫^k - ∑ l ∈ range (k+1), lam k l * ∑ m ∈ Icc (-l:ℤ) l, solidHarmonic l m x * solidHarmonic l m ω = 0 := by
  refine solidHarmonic_basis.complete _ (Sphere.memLp (by fun_prop)) fun ⟨l,m,hm⟩ => ?_
  --> x✝ : (l : ℕ) × ↥(Icc (-↑l) ↑l);  l : ℕ;  m : ℤ;  hm : m ∈ Icc (-↑l) ↑l
  --> ⊢ ∫ (x_1 : Space), solidHarmonic ⟨l, ⟨m, hm⟩⟩.fst (↑⟨l, ⟨m, hm⟩⟩.snd) x_1 * (⟪x, x_1⟫ ^ k - ∑ l ∈ range (k + 1), lam k l * ∑ m ∈ Icc (-↑l) ↑l, solidHarmonic l m x * solidHarmonic l m x_1) ∂solidAngle = 0
  simp only [mul_comm (solidHarmonic l m _), sub_mul, sum_mul, mul_assoc]
  --> ⊢ ∫ (x_1 : Space), ⟪x, x_1⟫ ^ k * solidHarmonic l m x_1 - ∑ x_2 ∈ range (k + 1), lam k x_2 * ∑ x_3 ∈ Icc (-↑x_2) ↑x_2, solidHarmonic x_2 x_3 x * (solidHarmonic x_2 x_3 x_1 * solidHarmonic l m x_1) ∂solidAngle = 0
  simp (disch := sint) only [integral_sub, integral_finsetSum, integral_const_mul]
  --> ⊢ ∫ (a : Space), ⟪x, a⟫ ^ k * solidHarmonic l m a ∂solidAngle - ∑ x_1 ∈ range (k + 1), lam k x_1 * ∑ x_2 ∈ Icc (-↑x_1) ↑x_1, solidHarmonic x_1 x_2 x * ∫ (a : Space), solidHarmonic x_1 x_2 a * solidHarmonic l m a ∂solidAngle = 0
  rw [funk x hx k l _ (harmY hm), sum_congr rfl fun a _ => congrArg _ (sum_congr rfl fun b hb => by rw [solidHarmonic_orthonormal hb hm])]
  --> ⊢ (lam k l * solidHarmonic l m x - ∑ a ∈ range (k + 1), lam k a * ∑ b ∈ Icc (-↑a) ↑a, solidHarmonic a b x * if a = l ∧ b = m then 1 else 0) = 0
  by_cases h : k < l
  --> h : k < l
  · simp [lam0 k l h, ite_and]
  --> h : ¬k < l
  · simp [ite_and, not_lt.1 h, mem_Icc.1 hm]
lemma addition (x : Space) (hx : ‖x‖ = 1) (l : ℕ) : ∀ᵐ ω ∂solidAngle, ∑ m ∈ Icc (-l:ℤ) l, solidHarmonic l m x * solidHarmonic l m ω = ∑ k ∈ range (l+1), zon l k * ⟪x,ω⟫^k := by
  filter_upwards [ae_all_iff.2 (ylm_expand x hx)] with ω h
  --> ω : Space
  --> h : ∀ (i : ℕ), ⟪x, ω⟫ ^ i - ∑ l ∈ range (i + 1), lam i l * ∑ m ∈ Icc (-↑l) ↑l, solidHarmonic l m x * solidHarmonic l m ω = 0
  suffices ∀ j, j ≤ l → ∑ m ∈ Icc (-j:ℤ) j, solidHarmonic j m x * solidHarmonic j m ω = ∑ k ∈ range (l+1), zon j k * ⟪x,ω⟫^k from this l le_rfl
  intro j
  --> j : ℕ
  --> ⊢ j ≤ l → ∑ m ∈ Icc (-↑j) ↑j, solidHarmonic j m x * solidHarmonic j m ω = ∑ k ∈ range (l + 1), zon j k * ⟪x, ω⟫ ^ k
  induction j using Nat.strong_induction_on with | _ j ih => ?_
  --> ih : ∀ m < j, m ≤ l → ∑ m_1 ∈ Icc (-↑m) ↑m, solidHarmonic m m_1 x * solidHarmonic m m_1 ω = ∑ k ∈ range (l + 1), zon m k * ⟪x, ω⟫ ^ k
  intro hj
  --> hj : j ≤ l
  have a := h j
  --> a : ⟪x, ω⟫ ^ j - ∑ l ∈ range (j + 1), lam j l * ∑ m ∈ Icc (-↑l) ↑l, solidHarmonic l m x * solidHarmonic l m ω = 0
  rw [sum_range_succ, sum_congr rfl fun i hi => by rw [ih i (mem_range.1 hi) (by grind)]] at a
  --> a : ⟪x, ω⟫ ^ j - (∑ i ∈ range j, lam j i * ∑ k ∈ range (l + 1), zon i k * ⟪x, ω⟫ ^ k + lam j j * ∑ m ∈ Icc (-↑j) ↑j, solidHarmonic j m x * solidHarmonic j m ω) = 0
  have e (k) := zon.eq_1 j k
  --> e : ∀ (k : ℕ), zon j k = (↑(if k = j then 1 else 0) - ∑ j_1 ∈ range j, lam j j_1 * zon j_1 k) / lam j j
  simp only [e, div_mul_eq_mul_div, ← sum_div, sub_mul, sum_sub_distrib, sum_mul]
  --> ⊢ … = (∑ x_1 ∈ range (l + 1), ↑(if x_1 = j then 1 else 0) * ⟪x, ω⟫ ^ x_1 - ∑ x_1 ∈ range (l + 1), ∑ i ∈ range j, lam j i * zon i x_1 * ⟪x, ω⟫ ^ x_1) / lam j j
  rw [sum_comm, eq_div_iff (lamp j).ne']
  --> ⊢ (∑ m ∈ Icc (-↑j) ↑j, …) * lam j j = … - ∑ y ∈ range j, ∑ x_1 ∈ range (l + 1), lam j y * zon y x_1 * ⟪x, ω⟫ ^ x_1
  simp [hj, mul_assoc, ← mul_sum]; /-> ⊢ … = ⟪x, ω⟫ ^ j - ∑ x_1 ∈ range j, lam j x_1 * ∑ i ∈ range (l + 1), zon x_1 i * ⟪x, ω⟫ ^ i -/ linarith
lemma key (x : Space) (hx : ‖x‖ = 1) (a b : ℕ) (h : Harm l H) : ∑ m ∈ Icc (-a:ℤ) a, ∑ n ∈ Icc (-b:ℤ) b,
    (∫ ω, solidHarmonic a m ω * solidHarmonic b n ω * H ω ∂solidAngle) * (solidHarmonic a m x * solidHarmonic b n x) = cg a b l * H x := by
  have c := h.sm.continuous
  --> c : Continuous H
  have r : cg a b l * H x = ∑ i ∈ range (a+1), ∑ j ∈ range (b+1), zon a i * zon b j * ∫ ω, ⟪x,ω⟫^(i+j) * H ω ∂solidAngle := by
    simp only [cg, funk x hx _ l H h, sum_mul, mul_assoc]
  rw [r]
  --> ⊢ … = ∑ i ∈ range (a + 1), ∑ j ∈ range (b + 1), zon a i * zon b j * ∫ (ω : Space), ⟪x, ω⟫ ^ (i + j) * H ω ∂solidAngle
  simp (disch := sint) only [← integral_const_mul, ← integral_mul_const, ← integral_finsetSum]
  --> ⊢ ∫ (a_1 : Space), ∑ i ∈ Icc (-↑a) ↑a, ∑ i_1 ∈ Icc (-↑b) ↑b, solidHarmonic a i a_1 * solidHarmonic b i_1 a_1 * H a_1 * (solidHarmonic a i x * solidHarmonic b i_1 x) ∂solidAngle = ∫ (a_1 : Space), ∑ i ∈ range (a + 1), ∑ i_1 ∈ range (b + 1), zon a i * zon b i_1 * (⟪x, a_1⟫ ^ (i + i_1) * H a_1) ∂solidAngle
  apply integral_congr_ae
  --> ⊢ (fun a_1 => …) =ᵐ[solidAngle] fun a_1 => …
  filter_upwards [addition x hx a, addition x hx b] with ω p q
  --> ω : Space
  --> p : ∑ m ∈ Icc (-↑a) ↑a, solidHarmonic a m x * solidHarmonic a m ω = ∑ k ∈ range (a + 1), zon a k * ⟪x, ω⟫ ^ k
  --> q : ∑ m ∈ Icc (-↑b) ↑b, solidHarmonic b m x * solidHarmonic b m ω = ∑ k ∈ range (b + 1), zon b k * ⟪x, ω⟫ ^ k
  --> ⊢ ∑ i ∈ Icc (-↑a) ↑a, ∑ i_1 ∈ Icc (-↑b) ↑b, solidHarmonic a i ω * solidHarmonic b i_1 ω * H ω * … = ∑ i ∈ range (a + 1), ∑ i_1 ∈ range (b + 1), zon a i * zon b i_1 * (⟪x, ω⟫ ^ (i + i_1) * H ω)
  have := congrArg (· * H ω) (congrArg₂ (· * ·) p q)
  --> this : ((∑ m ∈ Icc (-↑a) ↑a, solidHarmonic a m x * solidHarmonic a m ω) * ∑ m ∈ Icc (-↑b) ↑b, solidHarmonic b m x * solidHarmonic b m ω) * H ω = ((∑ k ∈ range (a + 1), zon a k * ⟪x, ω⟫ ^ k) * ∑ k ∈ range (b + 1), zon b k * ⟪x, ω⟫ ^ k) * H ω
  rw [sum_mul_sum, sum_mul_sum] at this
  --> this : (∑ i ∈ Icc (-↑a) ↑a, ∑ j ∈ Icc (-↑b) ↑b, solidHarmonic a i x * solidHarmonic a i ω * (solidHarmonic b j x * solidHarmonic b j ω)) * H ω = (∑ i ∈ range (a + 1), ∑ j ∈ range (b + 1), zon a i * ⟪x, ω⟫ ^ i * (zon b j * ⟪x, ω⟫ ^ j)) * H ω
  simp only [sum_mul] at this
  --> this : ∑ x_1 ∈ Icc (-↑a) ↑a, ∑ i ∈ Icc (-↑b) ↑b, solidHarmonic a x_1 x * solidHarmonic a x_1 ω * (solidHarmonic b i x * solidHarmonic b i ω) * H ω = ∑ x_1 ∈ range (a + 1), ∑ i ∈ range (b + 1), zon a x_1 * ⟪x, ω⟫ ^ x_1 * (zon b i * ⟪x, ω⟫ ^ i) * H ω
  convert this using 3 <;> ring
abbrev Ix := (_ : ℕ) × ℤ
def LM (n : ℕ) : Finset Ix := (range n).sigma fun l => Icc (-l:ℤ) l
def Yh (A : Ix) : Space → ℝ := solidHarmonic A.1 A.2
@[fun_prop] lemma Yh_c (A) : Continuous (Yh A) := continuous_solidHarmonic _ _
@[fun_prop] lemma Yh_t (A) : Tempered (Yh A) := tempered_solidHarmonic _ _
@[fun_prop] lemma Yh_s (A) : Slow (Yh A) := (Yh_t A).slow
def Ok (A : Ix) := A.2 ∈ Icc (-A.1:ℤ) A.1
lemma ok {n A} (h : A ∈ LM n) : Ok A := (mem_sigma.1 h).2
lemma ltn {n A} (h : A ∈ LM n) : A.1 < n := mem_range.1 (mem_sigma.1 h).1
lemma Yorth {A B} (a : Ok A) (b : Ok B) : ∫ ω, Yh A ω * Yh B ω ∂solidAngle = if A = B then 1 else 0 := by
  rw [Yh, Yh, solidHarmonic_orthonormal a b]; /-> ⊢ (if A.fst = B.fst ∧ A.snd = B.snd then 1 else 0) = if A = B then 1 else 0 -/ simp [Sigma.ext_iff]
def Gm (M A C : Ix) : ℝ := ∫ ω, Yh M ω * Yh A ω * Yh C ω ∂solidAngle
lemma Gm_c (M A C) : Gm M A C = Gm M C A := by simp only [Gm, mul_right_comm]
lemma sumLM (n) (f : Ix → ℝ) : ∑ A ∈ LM n, f A = ∑ l ∈ range n, ∑ m ∈ Icc (-l:ℤ) l, f ⟨l,m⟩ := sum_sigma _ _ _
lemma key1 (x : Space) (hx : ‖x‖ = 1) (a b : ℕ) {C} (h : Ok C) (f : ℕ → ℕ → ℝ) :
    ∑ M ∈ LM a, ∑ A ∈ LM b, f M.1 A.1 * (Gm M A C * (Yh M x * Yh A x)) = (∑ L ∈ range a, ∑ l ∈ range b, f L l * cg L l C.1) * Yh C x := by
  simp only [sumLM, sum_mul]
  --> ⊢ ∑ x_1 ∈ range a, ∑ x_2 ∈ Icc (-↑x_1) ↑x_1, ∑ x_3 ∈ range b, ∑ x_4 ∈ Icc (-↑x_3) ↑x_3, f x_1 x_3 * (Gm ⟨x_1, x_2⟩ ⟨x_3, x_4⟩ C * (Yh ⟨x_1, x_2⟩ x * Yh ⟨x_3, x_4⟩ x)) = ∑ x_1 ∈ range a, ∑ i ∈ range b, f x_1 i * cg x_1 i C.fst * Yh C x
  refine sum_congr rfl fun L _ => ?_
  --> L : ℕ;  x✝ : L ∈ range a
  --> ⊢ ∑ x_1 ∈ Icc (-↑L) ↑L, ∑ x_2 ∈ range b, ∑ x_3 ∈ Icc (-↑x_2) ↑x_2, f L x_2 * (Gm ⟨L, x_1⟩ ⟨x_2, x_3⟩ C * (Yh ⟨L, x_1⟩ x * Yh ⟨x_2, x_3⟩ x)) = ∑ i ∈ range b, f L i * cg L i C.fst * Yh C x
  rw [sum_comm]
  --> ⊢ ∑ y ∈ range b, ∑ x_1 ∈ Icc (-↑L) ↑L, ∑ x_2 ∈ Icc (-↑y) ↑y, f L y * (Gm ⟨L, x_1⟩ ⟨y, x_2⟩ C * (Yh ⟨L, x_1⟩ x * Yh ⟨y, x_2⟩ x)) = …
  refine sum_congr rfl fun l _ => ?_
  --> l : ℕ;  x✝ : l ∈ range b
  --> ⊢ ∑ x_1 ∈ Icc (-↑L) ↑L, ∑ x_2 ∈ Icc (-↑l) ↑l, f L l * (Gm ⟨L, x_1⟩ ⟨l, x_2⟩ C * (Yh ⟨L, x_1⟩ x * Yh ⟨l, x_2⟩ x)) = f L l * cg L l C.fst * Yh C x
  simp only [← mul_sum, mul_assoc (f L l)]
  --> ⊢ f L l * ∑ i ∈ Icc (-↑L) ↑L, ∑ i_1 ∈ Icc (-↑l) ↑l, Gm ⟨L, i⟩ ⟨l, i_1⟩ C * (Yh ⟨L, i⟩ x * Yh ⟨l, i_1⟩ x) = f L l * (cg L l C.fst * Yh C x)
  exact congrArg _ (key x hx L l (harmY h))
lemma key2 (a b : ℕ) {C D} (h : Ok C) (d : Ok D) (f : ℕ → ℕ → ℝ) :
    ∑ M ∈ LM a, ∑ A ∈ LM b, f M.1 A.1 * (Gm M A C * Gm M A D) = if C = D then ∑ L ∈ range a, ∑ l ∈ range b, f L l * cg L l C.1 else 0 := by
  have := solidAngle_congr fun x hx => congrArg (· * Yh D x) (key1 x hx a b h f)
  --> this : ∫ (ω : Space), (∑ M ∈ LM a, ∑ A ∈ LM b, f M.fst A.fst * (Gm M A C * (Yh M ω * Yh A ω))) * Yh D ω ∂solidAngle = ∫ (ω : Space), (∑ L ∈ range a, ∑ l ∈ range b, f L l * cg L l C.fst) * Yh C ω * Yh D ω ∂solidAngle
  conv_rhs at this => simp only [mul_assoc, integral_const_mul, Yorth h d, mul_ite, mul_one, mul_zero]
  --> this : … = if C = D then ∑ L ∈ range a, ∑ l ∈ range b, f L l * cg L l C.fst else 0
  rw [← this]
  --> ⊢ … = ∫ (ω : Space), (∑ M ∈ LM a, ∑ A ∈ LM b, f M.fst A.fst * (Gm M A C * (Yh M ω * Yh A ω))) * Yh D ω ∂solidAngle
  simp (disch := sint) only [sum_mul, mul_assoc, integral_finsetSum, integral_const_mul, Gm]
lemma unsold (x : Space) (hx : ‖x‖ = 1) (n : ℕ) (f : ℕ → ℝ) : ∑ A ∈ LM n, f A.1 * Yh A x ^2 = ∑ l ∈ range n, f l * cg l l 0 := by
  rw [sumLM]; refine sum_congr rfl fun l _ => ?_
  --> l : ℕ;  x✝ : l ∈ range n  ⊢ ∑ m ∈ Icc (-↑l) ↑l, f ⟨l, m⟩.fst * Yh ⟨l, m⟩ x ^ 2 = f l * cg l l 0
  have := key x hx l l (harmC 1)
  --> this : ∑ m ∈ Icc (-↑l) ↑l, ∑ n ∈ Icc (-↑l) ↑l, (∫ (ω : Space), solidHarmonic l m ω * solidHarmonic l n ω * 1 ∂solidAngle) * (solidHarmonic l m x * solidHarmonic l n x) = cg l l 0 * 1
  simp only [mul_one] at this
  --> this : ∑ x_1 ∈ Icc (-↑l) ↑l, ∑ x_2 ∈ Icc (-↑l) ↑l, (∫ (ω : Space), solidHarmonic l x_1 ω * solidHarmonic l x_2 ω ∂solidAngle) * (solidHarmonic l x_1 x * solidHarmonic l x_2 x) = cg l l 0
  rw [← this, mul_sum]; refine sum_congr rfl fun m hm => ?_
  --> m : ℤ;  hm : m ∈ Icc (-↑l) ↑l
  --> ⊢ f ⟨l, m⟩.fst * Yh ⟨l, m⟩ x ^ 2 = f l * ∑ x_1 ∈ Icc (-↑l) ↑l, (∫ (ω : Space), solidHarmonic l m ω * solidHarmonic l x_1 ω ∂solidAngle) * (solidHarmonic l m x * solidHarmonic l x_1 x)
  rw [sum_congr rfl fun n hn => by rw [solidHarmonic_orthonormal hm hn]]
  --> ⊢ f ⟨l, m⟩.fst * Yh ⟨l, m⟩ x ^ 2 = f l * ∑ n ∈ Icc (-↑l) ↑l, (if l = l ∧ m = n then 1 else 0) * (solidHarmonic l m x * solidHarmonic l n x)
  simp only [true_and, ite_mul, zero_mul, sum_ite_eq, hm, if_true, Yh]; /-> ⊢ f l * solidHarmonic l m x ^ 2 = f l * (1 * (solidHarmonic l m x * solidHarmonic l m x)) -/ ring
def mj (m : ℤ) (j : ℕ) : Ix := ⟨m.natAbs + j, m⟩
lemma okmj (m j) : Ok (mj m j) := by simp only [Ok, mj, mem_Icc]; /-> ⊢ -↑(m.natAbs + j) ≤ m ∧ m ≤ ↑(m.natAbs + j) -/ omega
lemma mj_inj {m n j i} : mj m j = mj n i ↔ m = n ∧ j = i := by simp [mj]; /-> ⊢ m.natAbs + j = n.natAbs + i ∧ m = n ↔ m = n ∧ j = i -/ omega
def uu (s : ℕ) (ω : Space) : ℝ := (1 + (2*s-1) * ω 2)/2
@[fun_prop] lemma uu_c (s) : Continuous (uu s) := by unfold uu; /-> ⊢ Continuous fun ω => (1 + (2 * ↑s - 1) * ω.ofLp 2) / 2 -/ fun_prop
lemma upw_eq (s k : ℕ) (m n : ℤ) (j i : ℕ) (h : j + k ≤ 69) : ∫ ω, uu s ω ^ k * (Yh (mj m j) ω * Yh (mj n i) ω) ∂solidAngle =
    if m = n then ysc m.natAbs j * upw k s m.natAbs j i else 0 := by
  have e (j ω) : Yh (mj m j) ω = ysc m.natAbs j * raw (phase m) m.natAbs j ω := by
    simp only [Yh, mj, solid_eq, scale, ysc, Nat.add_sub_cancel_left, Int.natAbs_eq_zero]; /-> ⊢ √((2 * ↑(m.natAbs + j) + 1) * ↑j.factorial / ((if m = 0 then 4 else 2) * π * ↑(m.natAbs + j + m.natAbs).factorial)) * raw (phase m) m.natAbs j ω = √((2 * ↑(m.natAbs + j) + 1) * ↑j.factorial / ((if m = 0 then 4.0 else 2.0) * π * ↑(m.natAbs + j + m.natAbs).factorial)) * raw (phase m) m.natAbs j ω -/ norm_num
  have p (j) : 0 < ysc m.natAbs j := by unfold ysc; /-> ⊢ 0 < √((2 * ↑(m.natAbs + j) + 1) * ↑j.factorial / ((if m.natAbs = 0 then 4.0 else 2.0) * π * ↑(m.natAbs + j + m.natAbs).factorial)) -/ split_ifs <;> positivity
  have c := continuous_raw (phase m) m.natAbs
  --> c : ∀ (j : ℕ), Continuous (raw (phase m) m.natAbs j)
  have : ∫ ω, uu s ω ^ k * (raw (phase m) m.natAbs j ω * Yh (mj n i) ω) ∂solidAngle = if m = n then upw k s m.natAbs j i else 0 := by
    induction k generalizing j with
    | zero =>
      --> h : j + 0 ≤ 69
      --> ⊢ ∫ (ω : Space), uu s ω ^ 0 * … ∂solidAngle = if m = n then upw 0 s m.natAbs j i else 0
      have := Yorth (okmj m j) (okmj n i)
      --> this : ∫ (ω : Space), Yh (mj m j) ω * Yh (mj n i) ω ∂solidAngle = if mj m j = mj n i then 1 else 0
      simp only [e, mul_assoc, integral_const_mul, mj_inj] at this
      --> this : ysc m.natAbs j * ∫ (a : Space), raw (phase m) m.natAbs j a * Yh (mj n i) a ∂solidAngle = if m = n ∧ j = i then 1 else 0
      rw [upw, if_neg (not_lt.2 h)]
      --> ⊢ … = if m = n then if 0 = 0 then if j = i then 1 / ysc m.natAbs j else 0 else (upw (0 - 1) s m.natAbs j i + (2 * ↑s - 1) * ((↑j + 1) / (2 * ↑j + 2 * ↑m.natAbs + 1) * upw (0 - 1) s m.natAbs (j + 1) i + (if j = 0 then 0 else ↑j + 2 * ↑m.natAbs) / (2 * ↑j + 2 * ↑m.natAbs + 1) * upw (0 - 1) s m.natAbs (j - 1) i)) / 2 else 0
      apply mul_left_cancel₀ (p j).ne'
      --> ⊢ ysc m.natAbs j * … = ysc m.natAbs j * …
      simp [this, (p j).ne', ite_and]
    | succ k ih =>
      --> ih : ∀ (j : ℕ), j + k ≤ 69 → ∫ (ω : Space), uu s ω ^ k * (raw (phase m) m.natAbs j ω * Yh (mj n i) ω) ∂solidAngle = if m = n then upw k s m.natAbs j i else 0
      --> h : j + (k + 1) ≤ 69
      --> ⊢ ∫ (ω : Space), uu s ω ^ (k + 1) * … ∂solidAngle = if m = n then upw (k + 1) s m.natAbs j i else 0
      rw [upw, if_neg (not_lt.2 h), solidAngle_congr (g := fun ω => (uu s ω ^ k * (raw (phase m) m.natAbs j ω * Yh (mj n i) ω) + (2*s-1) * ((j + 1) / (2 * j + 2 * m.natAbs + 1) * (uu s ω ^ k * (raw (phase m) m.natAbs (j+1) ω * Yh (mj n i) ω)) + (if j = 0 then 0 else j + 2 * m.natAbs : ℝ) / (2 * j + 2 * m.natAbs + 1) * (uu s ω ^ k * (raw (phase m) m.natAbs (j-1) ω * Yh (mj n i) ω))))/2)]
      · simp (disch := sint) only [integral_div, integral_add, integral_const_mul]
        rw [ih j (by omega), ih (j+1) (by omega), ih (j-1) (by omega)]
        by_cases h : m = n <;> simp [h]
      --> ⊢ ∀ (ω : Space), ‖ω‖ = 1 → … = (uu s ω ^ k * (raw (phase m) m.natAbs j ω * Yh (mj n i) ω) + (2 * ↑s - 1) * ((↑j + 1) / (2 * ↑j + 2 * ↑m.natAbs + 1) * (uu s ω ^ k * (raw (phase m) m.natAbs (j + 1) ω * Yh (mj n i) ω)) + (if j = 0 then 0 else ↑j + 2 * ↑m.natAbs) / (2 * ↑j + 2 * ↑m.natAbs + 1) * (uu s ω ^ k * (raw (phase m) m.natAbs (j - 1) ω * Yh (mj n i) ω)))) / 2
      · intro ω hω
        --> ω : Space;  hω : ‖ω‖ = 1
        rw [pow_succ]; generalize uu s ω ^ k = t; unfold uu
        --> t : ℝ
        --> ⊢ t * ((1 + (2 * ↑s - 1) * ω.ofLp 2) / 2) * … = (t * … + (2 * ↑s - 1) * (… * (t * …) + … * (t * …))) / 2
        linear_combination t * (2*s-1)/2 * Yh (mj n i) ω * raw_recurrence (phase m) m.natAbs j hω
  simp only [e, mul_assoc, mul_left_comm _ (ysc _ _), integral_const_mul, this]; /-> ⊢ (ysc m.natAbs j * if m = n then upw k s m.natAbs j i else 0) = … -/ simp
lemma sum_mj (n : ℕ) (f : Ix → ℝ) : ∑ A ∈ LM n, f A = ∑ m ∈ Ioo (-n:ℤ) n, ∑ j ∈ range (n - m.natAbs), f (mj m j) := by
  rw [sumLM, sum_comm' (t' := Ioo (-n:ℤ) n) (s' := fun m => Ico m.natAbs n) (by simp only [mem_range, mem_Icc, mem_Ico, mem_Ioo]; /-> ⊢ ∀ (x : ℕ) (y : ℤ), x < n ∧ -↑x ≤ y ∧ y ≤ ↑x ↔ (y.natAbs ≤ x ∧ x < n) ∧ -↑n < y ∧ y < ↑n -/ omega)]
  --> ⊢ ∑ y ∈ Ioo (-↑n) ↑n, ∑ x ∈ Ico y.natAbs n, f ⟨x, y⟩ = …
  simp only [sum_Ico_eq_sum_range, mj]
end QM
end
end

-- Module Ker
section
noncomputable section
namespace QM
open Real Finset Numerics
open scoped RealInnerProductSpace
set_option maxHeartbeats 1000000
open Harmonic
variable {l : ℕ} {H : Space → ℝ}
lemma Harm.slow (h : Harm l H) : Slow H := by
  obtain ⟨C, hC⟩ := (isCompact_closedBall (0:Space) 1).exists_bound_of_continuousOn h.sm.continuous.continuousOn
  --> C : ℝ;  hC : ∀ x ∈ Metric.closedBall 0 1, ‖H x‖ ≤ C
  refine ⟨h.sm.continuous.measurable, C, l, fun x => ?_⟩
  --> x : Space  ⊢ |H x| ≤ C * (1 + ‖x‖) ^ l
  have p : 0 < 1 + ‖x‖ := by positivity
  have := h.hom (1+‖x‖) ((1+‖x‖)⁻¹ • x)
  --> this : H ((1 + ‖x‖) • (1 + ‖x‖)⁻¹ • x) = (1 + ‖x‖) ^ l * H ((1 + ‖x‖)⁻¹ • x)
  rw [smul_inv_smul₀ p.ne'] at this
  --> this : H x = (1 + ‖x‖) ^ l * H ((1 + ‖x‖)⁻¹ • x)
  rw [this, abs_mul, abs_of_pos (pow_pos p _), mul_comm]; gcongr
  --> ⊢ |H ((1 + ‖x‖)⁻¹ • x)| ≤ C
  apply hC; /-> ⊢ (1 + ‖x‖)⁻¹ • x ∈ Metric.closedBall 0 1 -/ simp [norm_smul, abs_of_pos p, inv_mul_le_iff₀ p]
lemma meanv {a : ℝ} (ha : 0 < a) (p : Space) (h : Harm l H) : ∫ z, H z * exp (-a * ‖z-p‖^2) = H p * ∫ z, exp (-a * ‖z-p‖^2) := by
  induction l generalizing H with
  --> h : Harm 0 H
  | zero => obtain ⟨c, rfl⟩ := h.const; /-> c : ℝ;  h : Harm 0 fun x => c  ⊢ ∫ (z : Space), (fun x => c) z * rexp (-a * ‖z - p‖ ^ 2) = (fun x => c) p * … -/ exact integral_const_mul _ _
  | succ l ih =>
    --> ih : ∀ {H : Space → ℝ}, Harm l H → ∫ (z : Space), H z * rexp (-a * ‖z - p‖ ^ 2) = H p * ∫ (z : Space), rexp (-a * ‖z - p‖ ^ 2)
    --> h : Harm (l + 1) H
    have t : Trial fun z : Space => exp (-a * ‖z-p‖^2) := by fun_prop (disch := positivity)
    have d0 : Differentiable ℝ fun z : Space => ‖z-p‖^2 := (differentiable_id.sub_const p).norm_sq ℝ
    have d := (d0.const_mul (-a)).exp
    --> d : Differentiable ℝ fun x => rexp (-a * ‖x - p‖ ^ 2)
    have e (k z) : pd (unit k) (fun z : Space => exp (-a * ‖z-p‖^2)) z = exp (-a * ‖z-p‖^2) * (-a * (2 * (z k - p k))) := by
      rw [pd_exp (d0.const_mul _ _), pd_const_mul, pd_norm_sq]
    have i := ih (h.d p)
    --> i : ∫ (z : Space), pd p H z * rexp (-a * ‖z - p‖ ^ 2) = pd p H p * ∫ (z : Space), rexp (-a * ‖z - p‖ ^ 2)
    generalize hg : (fun z : Space => exp (-a * ‖z-p‖^2)) = g at *
    --> g : Space → ℝ;  hg : (fun z => rexp (-a * ‖z - p‖ ^ 2)) = g
    --> ih : ∀ {H : Space → ℝ}, Harm l H → ∫ (z : Space), H z * rexp (-a * ‖z - p‖ ^ 2) = H p * integral volume g
    --> t : Trial g;  d : Differentiable ℝ g
    --> e : ∀ (k : Fin 3) (z : Space), pd (unit k) g z = rexp (-a * ‖z - p‖ ^ 2) * (-a * (2 * (z.ofLp k - p.ofLp k)))
    --> i : ∫ (z : Space), pd p H z * rexp (-a * ‖z - p‖ ^ 2) = pd p H p * integral volume g
    --> ⊢ ∫ (z : Space), H z * rexp (-a * ‖z - p‖ ^ 2) = H p * integral volume g
    simp only [fun z => congrFun hg z] at *
    --> hg : True;  ih : ∀ {H : Space → ℝ}, Harm l H → ∫ (z : Space), H z * g z = H p * integral volume g
    --> e : ∀ (k : Fin 3) (z : Space), pd (unit k) g z = g z * (-a * (2 * (z.ofLp k - p.ofLp k)))
    --> i : ∫ (z : Space), pd p H z * g z = pd p H p * integral volume g
    --> ⊢ ∫ (z : Space), H z * g z = H p * integral volume g
    have I {f} (hf : Slow f) : Integrable fun z => f z * g z := (t.rapid.slow_mul hf).integrable
    have I2 (k) : Integrable fun z => pd (unit k) H z * pd (unit k) g z := ((Rapid.pd t _).slow_mul (h.d _).slow).integrable
    have b (k) : ∫ z, pd (unit k) H z * pd (unit k) g z = -∫ z, pd (unit k) (pd (unit k) H) z * g z :=
      integral_mul_fderiv_eq_neg_fderiv_mul_of_integrable (I ((h.d _).d _).slow) (I2 k) (I (h.d _).slow) (fun x _ => (h.d _).df x) (fun x _ => d x)
    have z : ∫ z, ∑ k, pd (unit k) H z * pd (unit k) g z = 0 := by
      rw [integral_finsetSum _ fun k _ => I2 k]; simp only [b, sum_neg_distrib]
      --> ⊢ -∑ x, ∫ (z : Space), pd (unit x) (pd (unit x) H) z * g z = 0
      rw [← integral_finsetSum _ fun k _ => I ((h.d _).d _).slow]
      --> ⊢ -∫ (a : Space), ∑ i, pd (unit i) (pd (unit i) H) a * g a = 0
      have := h.lap; simp only [lap] at this; simp [← sum_mul, this]
    have w (z) : ∑ k, pd (unit k) H z * pd (unit k) g z = 2*a*(pd p H z * g z - pd z H z * g z) := by
      rw [Sphere.pd_eq_sum p, Sphere.pd_eq_sum z]; simp only [e, Fin.sum_univ_three]; /-> ⊢ pd (unit 0) H z * (g z * (-a * (2 * (z.ofLp 0 - p.ofLp 0)))) + pd (unit 1) H z * (g z * (-a * (2 * (z.ofLp 1 - p.ofLp 1)))) + pd (unit 2) H z * (g z * (-a * (2 * (z.ofLp 2 - p.ofLp 2)))) = 2 * a * ((p.ofLp 0 * pd (unit 0) H z + p.ofLp 1 * pd (unit 1) H z + p.ofLp 2 * pd (unit 2) H z) * g z - (z.ofLp 0 * pd (unit 0) H z + z.ofLp 1 * pd (unit 1) H z + z.ofLp 2 * pd (unit 2) H z) * g z) -/ ring
    simp only [w, euler h.sm h.hom, integral_const_mul, mul_assoc] at z
    --> z : 2 * (a * ∫ (a : Space), pd p H a * g a - ↑(l + 1) * (H a * g a)) = 0
    rw [integral_sub (I (h.d _).slow) ((I h.slow).const_mul _), i, integral_const_mul, euler h.sm h.hom] at z
    --> z : 2 * (a * (↑(l + 1) * H p * integral volume g - ↑(l + 1) * ∫ (a : Space), H a * g a)) = 0
    apply mul_left_cancel₀ (show 2*a*((l+1:ℕ):ℝ) ≠ 0 by positivity); /-> ⊢ 2 * a * ↑(l + 1) * ∫ (z : Space), H z * g z = 2 * a * ↑(l + 1) * (H p * integral volume g) -/ linarith
def gs (L : ℕ) (s r : ℝ) := exp (-r^2/s) / (√s^3 * s^L)
lemma gs_r (L) {s : ℝ} (h : 0 < s) (p : Space) : Rapid fun z => gs L s ‖z-p‖ := by
  have e (r : ℝ) : -r/s = -s⁻¹ * r := by ring
  simp only [gs, e]; /-> ⊢ Rapid fun z => rexp (-s⁻¹ * ‖z - p‖ ^ 2) / (√s ^ 3 * s ^ L) -/ exact (Trial.rapid (by fun_prop (disch := positivity))).div_const _
lemma ov1 {s t : ℝ} (hs : 0 < s) (ht : 0 < t) (p q : Space) : ∫ z, gs 0 s ‖z-p‖ * gs 0 t ‖z-q‖ = √π^3 * gs 0 (s+t) ‖p-q‖ := by
  simp only [gs, div_mul_div_comm, integral_div, Kernel.cloud_overlap hs ht]; /-> ⊢ rexp (-‖p - q‖ ^ 2 / (s + t)) * (√π * √s * √t / √(s + t)) ^ 3 / (√s ^ 3 * s ^ 0 * (√t ^ 3 * t ^ 0)) = √π ^ 3 * (rexp (-‖p - q‖ ^ 2 / (s + t)) / (√(s + t) ^ 3 * (s + t) ^ 0)) -/ field_simp
lemma ov2 {s t : ℝ} (hs : 0 < s) (ht : 0 < t) (p : Space) (h : Harm l H) : ∫ z, gs 0 s ‖z-p‖ * (H z * gs l t ‖z‖) = √π^3 * (H p * gs l (s+t) ‖p‖) := by
  have e (z : Space) : exp (-‖z-p‖^2/s) * exp (-‖z‖^2/t) = exp (-‖p‖^2/(s+t)) * exp (-(1/s+1/t) * ‖z - (t/(s+t)) • p‖^2) := by
    simp only [← exp_add, Sphere.norm_sq]; congr 1; simp; field_simp; /-> ⊢ ((-(z.ofLp 2 - p.ofLp 2) ^ 2 + (-(z.ofLp 1 - p.ofLp 1) ^ 2 + -(z.ofLp 0 - p.ofLp 0) ^ 2)) * t + s * (-z.ofLp 2 ^ 2 + (-z.ofLp 1 ^ 2 + -z.ofLp 0 ^ 2))) * (s + t) ^ 2 = s * t * (-p.ofLp 2 ^ 2 + (-p.ofLp 1 ^ 2 + -p.ofLp 0 ^ 2)) * (s + t) + (-s + -t) * ((z.ofLp 0 * (s + t) - p.ofLp 0 * t) ^ 2 + (z.ofLp 1 * (s + t) - p.ofLp 1 * t) ^ 2 + (z.ofLp 2 * (s + t) - p.ofLp 2 * t) ^ 2) -/ ring
  have o := Kernel.cloud_overlap hs ht p 0
  --> o : ∫ (z : Space), rexp (-‖z - p‖ ^ 2 / s) * rexp (-‖z - 0‖ ^ 2 / t) = rexp (-‖p - 0‖ ^ 2 / (s + t)) * (√π * √s * √t / √(s + t)) ^ 3
  simp only [sub_zero, e, integral_const_mul] at o
  --> o : rexp (-‖p‖ ^ 2 / (s + t)) * ∫ (a : Space), rexp (-(1 / s + 1 / t) * ‖a - (t / (s + t)) • p‖ ^ 2) = rexp (-‖p‖ ^ 2 / (s + t)) * (√π * √s * √t / √(s + t)) ^ 3
  simp only [gs, mul_left_comm _ (H _), div_mul_div_comm, e]
  --> ⊢ ∫ (z : Space), H z * (rexp (-‖p‖ ^ 2 / (s + t)) * rexp (-(1 / s + 1 / t) * ‖z - (t / (s + t)) • p‖ ^ 2) / (√s ^ 3 * s ^ 0 * (√t ^ 3 * t ^ l))) = H p * (√π ^ 3 * (rexp (-‖p‖ ^ 2 / (s + t)) / (√(s + t) ^ 3 * (s + t) ^ l)))
  simp only [← mul_div_assoc, integral_div, mul_left_comm (H _), integral_const_mul]
  --> ⊢ (rexp (-‖p‖ ^ 2 / (s + t)) * ∫ (a : Space), H a * rexp (-(1 / s + 1 / t) * ‖a - (t / (s + t)) • p‖ ^ 2)) / (√s ^ 3 * s ^ 0 * (√t ^ 3 * t ^ l)) = √π ^ 3 * (H p * rexp (-‖p‖ ^ 2 / (s + t))) / (√(s + t) ^ 3 * (s + t) ^ l)
  rw [meanv (by positivity) _ h, mul_left_cancel₀ (exp_pos _).ne' o, h.hom]
  --> ⊢ rexp (-‖p‖ ^ 2 / (s + t)) * ((t / (s + t)) ^ l * H p * (√π * √s * √t / √(s + t)) ^ 3) / (√s ^ 3 * s ^ 0 * (√t ^ 3 * t ^ l)) = …
  simp only [div_pow]; /-> ⊢ rexp (-‖p‖ ^ 2 / (s + t)) * (t ^ l / (s + t) ^ l * H p * ((√π * √s * √t) ^ 3 / √(s + t) ^ 3)) / (√s ^ 3 * s ^ 0 * (√t ^ 3 * t ^ l)) = … -/ field_simp
lemma gamG (L : ℕ) : Gamma (L + 3/2) = 2 * √π^3 * gam L := by
  induction L with
  --> ⊢ Gamma (↑0 + 3 / 2) = 2 * √π ^ 3 * gam 0
  | zero => rw [show ((0:ℕ):ℝ)+3/2 = 1/2+1 by norm_num, Gamma_add_one (by norm_num), Gamma_one_half_eq, pow_succ, sq_sqrt pi_pos.le]; simp [gam]; field_simp; /-> ⊢ 4 = 2 ^ 2 -/ ring
  --> n : ℕ;  ih : Gamma (↑n + 3 / 2) = 2 * √π ^ 3 * gam n
  --> ⊢ Gamma (↑(n + 1) + 3 / 2) = 2 * √π ^ 3 * gam (n + 1)
  | succ n ih => rw [Nat.cast_succ, add_right_comm, Gamma_add_one (by positivity), ih]; simp only [gam, prod_range_succ]; push_cast; /-> ⊢ (↑n + 3 / 2) * (2 * √π ^ 3 * ((∏ j ∈ range n, (↑j + 3 / 2)) / (4 * π))) = 2 * √π ^ 3 * ((∏ j ∈ range n, (↑j + 3 / 2)) * (↑n + 3 / 2) / (4 * π)) -/ ring
lemma ov3 {s t : ℝ} (hs : 0 < s) (ht : 0 < t) {A B} (a : Ok A) (b : Ok B) : ∫ z, (Yh A z * gs A.1 s ‖z‖) * (Yh B z * gs B.1 t ‖z‖) = √π^3 * ((if A = B then gam A.1 else 0) * gs A.1 (s+t) 0) := by
  have r1 := (gs_r A.1 hs 0).slow_mul (Yh_s A)
  --> r1 : Rapid fun x => Yh A x * gs A.fst s ‖x - 0‖
  have r2 := (gs_r B.1 ht 0).slow_mul (Yh_s B)
  --> r2 : Rapid fun x => Yh B x * gs B.fst t ‖x - 0‖
  simp only [sub_zero] at r1 r2
  --> r1 : Rapid fun x => Yh A x * gs A.fst s ‖x‖;  r2 : Rapid fun x => Yh B x * gs B.fst t ‖x‖
  rw [integral_radius_solidAngle (r1.mul_slow r2.slow).integrable, setIntegral_congr_fun measurableSet_Ioi
    (g := fun r => r^((A.1+B.1+2:ℕ):ℝ) * exp (-(s*t/(s+t))⁻¹ * r^(2:ℝ)) * ((if A = B then 1 else 0) / (√s^3 * s^A.1 * (√t^3 * t^B.1))))]
  --> ⊢ ∫ (x : ℝ) in Set.Ioi 0, x ^ ↑(A.fst + B.fst + 2) * rexp (-(s * t / (s + t))⁻¹ * x ^ 2) * ((if A = B then 1 else 0) / (√s ^ 3 * s ^ A.fst * (√t ^ 3 * t ^ B.fst))) ∂volume = …
  · split_ifs with h
    swap; /-> h : ¬A = B  ⊢ ∫ (x : ℝ) in Set.Ioi 0, … * (0 / …) ∂volume = √π ^ 3 * (0 * gs A.fst (s + t) 0) -/ simp
    --> h : A = B  ⊢ ∫ (x : ℝ) in Set.Ioi 0, … * (1 / …) ∂volume = √π ^ 3 * (gam A.fst * gs A.fst (s + t) 0)
    subst h
    --> b : Ok A;  r2 : Rapid fun x => Yh A x * gs A.fst t ‖x‖
    --> ⊢ ∫ (x : ℝ) in Set.Ioi 0, x ^ ↑(A.fst + A.fst + 2) * rexp (-(s * t / (s + t))⁻¹ * x ^ 2) * (1 / (√s ^ 3 * s ^ A.fst * (√t ^ 3 * t ^ A.fst))) ∂volume = …
    have p : 0 < s*t/(s+t) := by positivity
    rw [integral_mul_const, integral_rpow_mul_exp_neg_mul_rpow two_pos (lt_of_lt_of_le (by norm_num) (Nat.cast_nonneg _)) (by positivity), neg_div,
      show (((A.1+A.1+2:ℕ):ℝ)+1)/2 = A.1+3/2 by push_cast; ring, gamG, rpow_neg_eq_inv_rpow, inv_inv, rpow_add p, rpow_natCast, rpow_div_two_eq_sqrt _ p.le, sqrt_div (by positivity), sqrt_mul hs.le]
    --> ⊢ (s * t / (s + t)) ^ A.fst * (√s * √t / √(s + t)) ^ 3 * (1 / 2) * (2 * √π ^ 3 * gam A.fst) * … = …
    simp [gs, div_pow, mul_pow]; /-> ⊢ s ^ A.fst * t ^ A.fst / (s + t) ^ A.fst * (√s ^ 3 * √t ^ 3 / √(s + t) ^ 3) * 2⁻¹ * (2 * √π ^ 3 * gam A.fst) * ((t ^ A.fst)⁻¹ * (√t ^ 3)⁻¹ * ((s ^ A.fst)⁻¹ * (√s ^ 3)⁻¹)) = √π ^ 3 * (gam A.fst * (((s + t) ^ A.fst)⁻¹ * (√(s + t) ^ 3)⁻¹)) -/ field_simp
  --> ⊢ Set.EqOn (fun r => r ^ 2 * ∫ (ω : Space), Yh A (r • ω) * gs A.fst s ‖r • ω‖ * (Yh B (r • ω) * gs B.fst t ‖r • ω‖) ∂solidAngle) (fun r => r ^ ↑(A.fst + B.fst + 2) * rexp (-(s * t / (s + t))⁻¹ * r ^ 2) * ((if A = B then 1 else 0) / (√s ^ 3 * s ^ A.fst * (√t ^ 3 * t ^ B.fst)))) (Set.Ioi 0)
  · intro r (hr : 0 < r)
    --> r : ℝ;  hr : 0 < r
    --> ⊢ (fun r => r ^ 2 * ∫ (ω : Space), Yh A (r • ω) * gs A.fst s ‖r • ω‖ * (Yh B (r • ω) * gs B.fst t ‖r • ω‖) ∂solidAngle) r = (fun r => r ^ ↑(A.fst + B.fst + 2) * rexp (-(s * t / (s + t))⁻¹ * r ^ 2) * ((if A = B then 1 else 0) / (√s ^ 3 * s ^ A.fst * (√t ^ 3 * t ^ B.fst)))) r
    simp only [← Yorth a b, ← integral_div, ← integral_const_mul]
    --> ⊢ ∫ (a : Space), r ^ 2 * (Yh A (r • a) * gs A.fst s ‖r • a‖ * (Yh B (r • a) * gs B.fst t ‖r • a‖)) ∂solidAngle = ∫ (a : Space), … * (Yh A a * Yh B a / …) ∂solidAngle
    refine solidAngle_congr fun ω hω => ?_
    --> ω : Space;  hω : ‖ω‖ = 1
    --> ⊢ r ^ 2 * (Yh A (r • ω) * gs A.fst s ‖r • ω‖ * (Yh B (r • ω) * gs B.fst t ‖r • ω‖)) = … * (Yh A ω * Yh B ω / …)
    rw [rpow_natCast, rpow_two, show -(s*t/(s+t))⁻¹ * r^2 = -r^2/s + -r^2/t by field_simp; ring, exp_add]
    --> ⊢ … = r ^ (A.fst + B.fst + 2) * (rexp (-r ^ 2 / s) * rexp (-r ^ 2 / t)) * …
    simp only [Yh, solidHarmonic_smul a, solidHarmonic_smul b, norm_smul, hω, norm_of_nonneg hr.le, mul_one, gs]; /-> ⊢ r ^ 2 * (r ^ A.fst * solidHarmonic A.fst A.snd ω * (rexp (-r ^ 2 / s) / (√s ^ 3 * s ^ A.fst)) * (r ^ B.fst * solidHarmonic B.fst B.snd ω * (rexp (-r ^ 2 / t) / (√t ^ 3 * t ^ B.fst)))) = … * (solidHarmonic A.fst A.snd ω * solidHarmonic B.fst B.snd ω / …) -/ ring
lemma Ph_eq (L s r) : Ph L s r = 2/√π/(√s*s^L) * boys L (r^2/s) := by simp [Ph]
lemma Ph_d (L : ℕ) {s : ℝ} (h : 0 < s) (r : ℝ) : HasDerivAt (fun s => Ph L s r) (-(gs L s r/√π)) s := by
  simp only [Ph_eq]
  --> ⊢ HasDerivAt (fun s => 2 / √π / (√s * s ^ L) * boys L (r ^ 2 / s)) (-(gs L s r / √π)) s
  refine (((hasDerivAt_const s (2/√π)).fun_div ((hasDerivAt_sqrt h.ne').fun_mul (hasDerivAt_pow L s)) (by positivity)).fun_mul
    ((Mesh.hasDerivAt_boys L _).comp s ((hasDerivAt_const s (r^2)).fun_div (hasDerivAt_id' s) h.ne'))).congr_deriv ?_
  --> ⊢ (0 * (√s * s ^ L) - 2 / √π * (1 / (2 * √s) * s ^ L + √s * (↑L * s ^ (L - 1)))) / (√s * s ^ L) ^ 2 * (boys L ∘ fun y => r ^ 2 / y) s + 2 / √π / (√s * s ^ L) * (-boys (L + 1) (r ^ 2 / s) * ((0 * s - r ^ 2 * 1) / s ^ 2)) = -(gs L s r / √π)
  have e : (L:ℝ) * s^(L-1) = L * s^L / s := by
    cases L; simp; simp [pow_succ]; /-> ⊢ (↑n✝ + 1) * s ^ n✝ = (↑n✝ + 1) * (s ^ n✝ * s) / s -/ field_simp
  simp only [gs, neg_div, e, Function.comp, eq_sub_of_add_eq' (boys_succ L (r^2/s)).symm]
  --> ⊢ (0 * (√s * s ^ L) - 2 / √π * (1 / (2 * √s) * s ^ L + √s * (↑L * s ^ L / s))) / (√s * s ^ L) ^ 2 * boys L (r ^ 2 / s) + … = -(((2 * ↑L + 1) * boys L (r ^ 2 / s) - 2 * (r ^ 2 / s) * boys (L + 1) (r ^ 2 / s)) / (√s ^ 3 * s ^ L) / √π)
  have p := pow_pos h L
  --> p : 0 < s ^ L
  generalize s^L = w at *
  --> w : ℝ;  e : ↑L * s ^ (L - 1) = ↑L * w / s;  p : 0 < w
  --> ⊢ (0 * (√s * w) - 2 / √π * (1 / (2 * √s) * w + √s * (↑L * w / s))) / (√s * w) ^ 2 * boys L (r ^ 2 / s) + 2 / √π / (√s * w) * … = -(… / (√s ^ 3 * w) / √π)
  obtain ⟨t, ht, rfl⟩ : ∃ t, 0 < t ∧ s = t^2 := ⟨√s, by positivity, (sq_sqrt h.le).symm⟩
  --> ⊢ (0 * (√(t ^ 2) * w) - 2 / √π * (1 / (2 * √(t ^ 2)) * w + √(t ^ 2) * (↑L * w / t ^ 2))) / (√(t ^ 2) * w) ^ 2 * boys L (r ^ 2 / t ^ 2) + 2 / √π / (√(t ^ 2) * w) * (-boys (L + 1) (r ^ 2 / t ^ 2) * ((0 * t ^ 2 - r ^ 2 * 1) / (t ^ 2) ^ 2)) = -(((2 * ↑L + 1) * boys L (r ^ 2 / t ^ 2) - 2 * (r ^ 2 / t ^ 2) * boys (L + 1) (r ^ 2 / t ^ 2)) / (√(t ^ 2) ^ 3 * w) / √π)
  rw [sqrt_sq ht.le]; field_simp; /-> ⊢ t ^ 2 * (0 * t ^ 2 * √π - (1 + 2 * ↑L)) * boys L (r ^ 2 / t ^ 2) + -(2 * boys (L + 1) (r ^ 2 / t ^ 2) * (0 * t ^ 2 - r ^ 2)) = -(t ^ 2 * boys L (r ^ 2 / t ^ 2) * (2 * ↑L + 1) - 2 * r ^ 2 * boys (L + 1) (r ^ 2 / t ^ 2)) -/ ring
lemma Ph_soft {s : ℝ} (h : 0 < s) (r) : Ph 0 s r = softCoulomb (1/√s) r := by
  rw [Ph_eq, softCoulomb_eq_boys, div_pow, sq_sqrt h.le]; /-> ⊢ 2 / √π / (√s * s ^ 0) * boys 0 (r ^ 2 / s) = 2 * (1 / √s) / √π * boys 0 (1 ^ 2 / s * r ^ 2) -/ ring_nf
lemma band {X : Type} (I : Finset X) (c : X → ℝ) (p : X → Space) (w : X → ℝ) (hw : ∀ i ∈ I, 0 < w i)
    (n nv : ℕ) (v : ℕ → ℝ) (hv : ∀ i, 0 < v i) {T : ℝ} (hT : 0 ≤ T) (d : Ix → ℕ → ℝ) :
    0 ≤ (∑ i ∈ I, ∑ j ∈ I, c i * Pb 0 T (w i + w j) ‖p i - p j‖ * c j) +
      2 * (∑ i ∈ I, c i * ∑ A ∈ LM n, ∑ a ∈ range nv, d A a * Yh A (p i) * Pb A.1 T (w i + v a) ‖p i‖) +
      ∑ A ∈ LM n, ∑ a ∈ range nv, ∑ b ∈ range nv, d A a * (gam A.1 * Pb A.1 T (v a + v b) 0) * d A b := by
  let Q (K : ℕ → ℝ → ℝ → ℝ) := (∑ i ∈ I, ∑ j ∈ I, c i * K 0 (w i + w j) ‖p i - p j‖ * c j) +
      2 * (∑ i ∈ I, c i * ∑ A ∈ LM n, ∑ a ∈ range nv, d A a * Yh A (p i) * K A.1 (w i + v a) ‖p i‖) +
      ∑ A ∈ LM n, ∑ a ∈ range nv, ∑ b ∈ range nv, d A a * (gam A.1 * K A.1 (v a + v b) 0) * d A b
  have D (t : ℝ) (ht : 0 ≤ t) : HasDerivAt (fun t => Q fun L s r => Pb L t s r) (Q fun L s r => gs L (s+t) r / √π) t := by
    have k (L) {s : ℝ} (hs : 0 < s) (r) : HasDerivAt (fun t => Pb L t s r) (gs L (s+t) r/√π) t := by
      simpa [Pb] using ((Ph_d L (show 0 < s+t by positivity) r).comp_const_add s t).const_sub (Ph L s r)
    exact ((HasDerivAt.fun_sum fun i hi => .fun_sum fun j hj => ((k _ (add_pos (hw i hi) (hw j hj)) _).const_mul _).mul_const _).fun_add
      (.const_mul _ (.fun_sum fun i hi => .const_mul _ (.fun_sum fun A _ => .fun_sum fun a _ => (k _ (add_pos (hw i hi) (hv a)) _).const_mul _)))).fun_add
      (.fun_sum fun A _ => .fun_sum fun a _ => .fun_sum fun b _ => (((k _ (add_pos (hv a) (hv b)) _).const_mul _).const_mul _).mul_const _)
  have P (t : ℝ) (ht : 0 ≤ t) : 0 ≤ Q fun L s r => gs L (s+t) r / √π := by
    have w' (i) (hi : i ∈ I) : 0 < w i + t/2 := by linarith [hw i hi]
    have v' (i) : 0 < v i + t/2 := by linarith [hv i]
    let f (i) (z : Space) := gs 0 (w i + t/2) ‖z - p i‖
    let g (k : Ix × ℕ) (z : Space) := Yh k.1 z * gs k.1.1 (v k.2 + t/2) ‖z‖
    have rf (i) (hi : i ∈ I) : Rapid (f i) := gs_r 0 (w' i hi) _
    have rg (k) : Rapid (g k) := by simpa using (gs_r k.1.1 (v' k.2) 0).slow_mul (Yh_s k.1)
    have sq {f g : Space → ℝ} (hf : Rapid f) (hg : Rapid g) : 0 ≤ (∫ z, f z * f z) + 2 * (∫ z, f z * g z) + ∫ z, g z * g z := by
      simp (disch := fun_prop) only [← integral_const_mul, ← integral_add]
      --> ⊢ 0 ≤ ∫ (a : Space), f a * f a + 2 * (f a * g a) + g a * g a
      exact integral_nonneg fun z => by dsimp; /-> z : Space  ⊢ 0 ≤ f z * f z + 2 * (f z * g z) + g z * g z -/ nlinarith [sq_nonneg (f z + g z)]
    have := sq (Rapid.sum I fun i hi => (rf i hi).const_mul (c i)) (Rapid.sum (LM n ×ˢ range nv) fun k _ => (rg k).const_mul (d k.1 k.2))
    --> this : 0 ≤ ((∫ (z : Space), (∑ i ∈ I, c i * f i z) * ∑ i ∈ I, c i * f i z) + 2 * ∫ (z : Space), (∑ i ∈ I, c i * f i z) * ∑ i ∈ LM n ×ˢ range nv, d i.1 i.2 * g i z) + ∫ (z : Space), (∑ i ∈ LM n ×ˢ range nv, d i.1 i.2 * g i z) * ∑ i ∈ LM n ×ˢ range nv, d i.1 i.2 * g i z
    rw [integral_sum_mul_sum _ _ _ _ fun i hi j hj => ((rf i hi).mul_slow (rf j hj).slow).integrable,
      integral_sum_mul_sum _ _ _ _ fun i hi j hj => ((rf i hi).mul_slow (rg j).slow).integrable,
      integral_sum_mul_sum _ _ _ _ fun i hi j hj => ((rg i).mul_slow (rg j).slow).integrable] at this
    --> this : 0 ≤ ∑ i ∈ I, ∑ j ∈ I, (c i * ∫ (x : Space), f i x * f j x) * c j + 2 * ∑ i ∈ I, ∑ j ∈ LM n ×ˢ range nv, (c i * ∫ (x : Space), f i x * g j x) * d j.1 j.2 + ∑ i ∈ LM n ×ˢ range nv, ∑ j ∈ LM n ×ˢ range nv, (d i.1 i.2 * ∫ (x : Space), g i x * g j x) * d j.1 j.2
    refine nonneg_of_mul_nonneg_right (a := √π^4) (this.trans_eq ?_) (by positivity)
    --> ⊢ ∑ i ∈ I, ∑ j ∈ I, (c i * ∫ (x : Space), f i x * f j x) * c j + 2 * ∑ i ∈ I, ∑ j ∈ LM n ×ˢ range nv, (c i * ∫ (x : Space), f i x * g j x) * d j.1 j.2 + ∑ i ∈ LM n ×ˢ range nv, ∑ j ∈ LM n ×ˢ range nv, (d i.1 i.2 * ∫ (x : Space), g i x * g j x) * d j.1 j.2 = √π ^ 4 * Q fun L s r => gs L (s + t) r / √π
    have e (a b : ℝ) : a+t/2+(b+t/2) = a+b+t := by ring
    simp only [Q, mul_add, sum_product, mul_sum, f, g]
    congr 1; congr 1
    --> ⊢ ∑ x ∈ I, ∑ x_1 ∈ I, (c x * ∫ (x_2 : Space), gs 0 (w x + t / 2) ‖x_2 - p x‖ * gs 0 (w x_1 + t / 2) ‖x_2 - p x_1‖) * c x_1 = ∑ x ∈ I, ∑ i ∈ I, √π ^ 4 * (c x * (gs 0 (w x + w i + t) ‖p x - p i‖ / √π) * c i)
    · refine sum_congr rfl fun i hi => sum_congr rfl fun j hj => ?_
      --> i : X;  hi : i ∈ I;  j : X;  hj : j ∈ I
      --> ⊢ (c i * ∫ (x : Space), gs 0 (w i + t / 2) ‖x - p i‖ * gs 0 (w j + t / 2) ‖x - p j‖) * c j = √π ^ 4 * (c i * (gs 0 (w i + w j + t) ‖p i - p j‖ / √π) * c j)
      rw [ov1 (w' i hi) (w' j hj), e]; /-> ⊢ c i * (√π ^ 3 * gs 0 (w i + w j + t) ‖p i - p j‖) * c j = … -/ field_simp
    --> ⊢ ∑ x ∈ I, ∑ x_1 ∈ LM n, ∑ i ∈ range nv, 2 * ((c x * ∫ (x_2 : Space), gs 0 (w x + t / 2) ‖x_2 - p x‖ * (Yh x_1 x_2 * gs x_1.fst (v i + t / 2) ‖x_2‖)) * d x_1 i) = ∑ x ∈ I, ∑ x_1 ∈ LM n, ∑ i ∈ range nv, √π ^ 4 * (2 * (c x * (d x_1 i * Yh x_1 (p x) * (gs x_1.fst (w x + v i + t) ‖p x‖ / √π))))
    · refine sum_congr rfl fun i hi => sum_congr rfl fun A hA => sum_congr rfl fun a _ => ?_
      --> i : X;  hi : i ∈ I;  A : Ix;  hA : A ∈ LM n;  a : ℕ;  x✝ : a ∈ range nv
      --> ⊢ 2 * ((c i * ∫ (x : Space), gs 0 (w i + t / 2) ‖x - p i‖ * (Yh A x * gs A.fst (v a + t / 2) ‖x‖)) * d A a) = √π ^ 4 * (2 * (c i * (d A a * Yh A (p i) * (gs A.fst (w i + v a + t) ‖p i‖ / √π))))
      rw [ov2 (H := Yh A) (w' i hi) (v' a) _ (harmY (ok hA)), e]; /-> ⊢ 2 * (c i * (√π ^ 3 * (Yh A (p i) * gs A.fst (w i + v a + t) ‖p i‖)) * d A a) = … -/ field_simp
    --> ⊢ ∑ x ∈ LM n, ∑ x_1 ∈ range nv, ∑ x_2 ∈ LM n, ∑ x_3 ∈ range nv, (d x x_1 * ∫ (x_4 : Space), Yh x x_4 * gs x.fst (v x_1 + t / 2) ‖x_4‖ * (Yh x_2 x_4 * gs x_2.fst (v x_3 + t / 2) ‖x_4‖)) * d x_2 x_3 = ∑ x ∈ LM n, ∑ x_1 ∈ range nv, ∑ i ∈ range nv, √π ^ 4 * (d x x_1 * (gam x.fst * (gs x.fst (v x_1 + v i + t) 0 / √π)) * d x i)
    · refine sum_congr rfl fun A hA => sum_congr rfl fun a _ => ?_
      --> A : Ix;  hA : A ∈ LM n;  a : ℕ;  x✝ : a ∈ range nv
      --> ⊢ ∑ x ∈ LM n, ∑ x_1 ∈ range nv, (d A a * ∫ (x_2 : Space), Yh A x_2 * gs A.fst (v a + t / 2) ‖x_2‖ * (Yh x x_2 * gs x.fst (v x_1 + t / 2) ‖x_2‖)) * d x x_1 = ∑ i ∈ range nv, √π ^ 4 * (d A a * (gam A.fst * (gs A.fst (v a + v i + t) 0 / √π)) * d A i)
      rw [sum_eq_single_of_mem A hA fun B hB h => by simp [ov3 (v' _) (v' _) (ok hA) (ok hB), h.symm]]
      --> ⊢ ∑ x ∈ range nv, (d A a * ∫ (x_1 : Space), Yh A x_1 * gs A.fst (v a + t / 2) ‖x_1‖ * (Yh A x_1 * gs A.fst (v x + t / 2) ‖x_1‖)) * d A x = …
      refine sum_congr rfl fun b _ => ?_
      --> b : ℕ;  x✝ : b ∈ range nv
      --> ⊢ (d A a * ∫ (x : Space), Yh A x * gs A.fst (v a + t / 2) ‖x‖ * (Yh A x * gs A.fst (v b + t / 2) ‖x‖)) * d A b = √π ^ 4 * (d A a * (gam A.fst * (gs A.fst (v a + v b + t) 0 / √π)) * d A b)
      rw [ov3 (v' _) (v' _) (ok hA) (ok hA), e, if_pos rfl]; /-> ⊢ d A a * (√π ^ 3 * (gam A.fst * gs A.fst (v a + v b + t) 0)) * d A b = … -/ field_simp
  have := monotoneOn_of_hasDerivWithinAt_nonneg (convex_Ici (0:ℝ)) (fun t ht => (D t ht).continuousAt.continuousWithinAt)
    (fun t ht => (D t (interior_subset (s := Set.Ici 0) ht)).hasDerivWithinAt) (fun t ht => P t (interior_subset (s := Set.Ici 0) ht)) (le_refl (0:ℝ)) hT hT
  --> this : (fun t => Q fun L s r => Pb L t s r) 0 ≤ (fun t => Q fun L s r => Pb L t s r) T
  exact le_trans (by simp [Q, Pb]) this
/-- The mode functions `f`, with Gram blocks `D`, are dominated by the band kernel. -/
def Bes (T : ℝ) (n na : ℕ) (f : ℕ → ℕ → ℝ → ℝ → ℝ) (D : ℕ → ℕ → ℕ → ℝ) : Prop :=
  ∀ {X : Type} (I : Finset X) (c : X → ℝ) (p : X → Space) (w : X → ℝ), (∀ i ∈ I, 0 < w i) → ∀ d : Ix → ℕ → ℝ,
    0 ≤ (∑ i ∈ I, ∑ j ∈ I, c i * Pb 0 T (w i + w j) ‖p i - p j‖ * c j) +
      2 * (∑ i ∈ I, c i * ∑ A ∈ LM n, ∑ a ∈ range na, d A a * (Yh A (p i) * f A.1 a (w i) ‖p i‖)) + ∑ A ∈ LM n, quad na (D A.1) (d A)
lemma bes (n na nv : ℕ) (v : ℕ → ℝ) (hv : ∀ i, 0 < v i) {T : ℝ} (hT : 0 ≤ T) (C : ℕ → ℕ → ℕ → ℝ) :
    Bes T n na (fun L a s r => ∑ k ∈ range nv, C L a k * Pb L T (s + v k) r)
      fun L a b => ∑ i ∈ range nv, ∑ j ∈ range nv, C L a i * (gam L * Pb L T (v i + v j) 0) * C L b j := by
  intro X I c p w hw d
  --> X : Type;  I : Finset X;  c : X → ℝ;  p : X → Space;  w : X → ℝ;  hw : ∀ i ∈ I, 0 < w i
  --> d : Ix → ℕ → ℝ
  --> ⊢ 0 ≤ ∑ i ∈ I, ∑ j ∈ I, c i * Pb 0 T (w i + w j) ‖p i - p j‖ * c j + 2 * ∑ i ∈ I, c i * ∑ A ∈ LM n, ∑ a ∈ range na, d A a * (Yh A (p i) * … A.fst a (w i) ‖p i‖) + ∑ A ∈ LM n, quad na ((fun L a b => …) A.fst) (d A)
  refine (band I c p w hw n nv v hv hT fun A k => ∑ a ∈ range na, d A a * C A.1 a k).trans_eq ?_
  --> ⊢ … + 2 * ∑ i ∈ I, c i * ∑ A ∈ LM n, ∑ a ∈ range nv, (∑ a_1 ∈ range na, d A a_1 * C A.fst a_1 a) * Yh A (p i) * Pb A.fst T (w i + v a) ‖p i‖ + ∑ A ∈ LM n, ∑ a ∈ range nv, ∑ b ∈ range nv, (∑ a_1 ∈ range na, d A a_1 * C A.fst a_1 a) * (gam A.fst * Pb A.fst T (v a + v b) 0) * ∑ a ∈ range na, d A a * C A.fst a b = ∑ i ∈ I, ∑ j ∈ I, c i * Pb 0 T (w i + w j) ‖p i - p j‖ * c j + … + …
  congr 1
  --> ⊢ ∑ i ∈ I, ∑ j ∈ I, c i * Pb 0 T (w i + w j) ‖p i - p j‖ * c j + 2 * ∑ i ∈ I, c i * ∑ A ∈ LM n, ∑ a ∈ range nv, (∑ a_1 ∈ range na, d A a_1 * C A.fst a_1 a) * Yh A (p i) * Pb A.fst T (w i + v a) ‖p i‖ = ∑ i ∈ I, ∑ j ∈ I, c i * Pb 0 T (w i + w j) ‖p i - p j‖ * c j + 2 * ∑ i ∈ I, c i * ∑ A ∈ LM n, ∑ a ∈ range na, d A a * (Yh A (p i) * (fun L a s r => ∑ k ∈ range nv, C L a k * Pb L T (s + v k) r) A.fst a (w i) ‖p i‖)
  · congr 2; refine sum_congr rfl fun i _ => congrArg _ (sum_congr rfl fun A _ => ?_)
    --> i : X;  x✝¹ : i ∈ I;  A : Ix;  x✝ : A ∈ LM n
    --> ⊢ ∑ a ∈ range nv, (∑ a_1 ∈ range na, d A a_1 * C A.fst a_1 a) * Yh A (p i) * Pb A.fst T (w i + v a) ‖p i‖ = ∑ a ∈ range na, d A a * (Yh A (p i) * (fun L a s r => ∑ k ∈ range nv, C L a k * Pb L T (s + v k) r) A.fst a (w i) ‖p i‖)
    simp only [sum_mul, mul_sum]; rw [sum_comm]; congr! 2; /-> a✝¹ : x✝¹ ∈ range na;  a✝ : x✝ ∈ range nv  ⊢ d A x✝¹ * C A.fst x✝¹ x✝ * Yh A (p i) * Pb A.fst T (w i + v x✝) ‖p i‖ = d A x✝¹ * (Yh A (p i) * (C A.fst x✝¹ x✝ * Pb A.fst T (w i + v x✝) ‖p i‖)) -/ ring
  --> ⊢ ∑ A ∈ LM n, ∑ a ∈ range nv, ∑ b ∈ range nv, (∑ a_1 ∈ range na, d A a_1 * C A.fst a_1 a) * (gam A.fst * Pb A.fst T (v a + v b) 0) * ∑ a ∈ range na, d A a * C A.fst a b = ∑ A ∈ LM n, quad na ((fun L a b => ∑ i ∈ range nv, ∑ j ∈ range nv, C L a i * (gam L * Pb L T (v i + v j) 0) * C L b j) A.fst) (d A)
  · exact sum_congr rfl fun A _ => quad_conj _ _ _
lemma boys_tan (x y : ℝ) : boys 0 y - (x-y) * boys 1 y ≤ boys 0 x := …  -- left out, as it's proved elsewhere
lemma Ph_tan {s : ℝ} (h : 0 < s) (r m : ℝ) : Ph 0 s m - (r^2-m^2) * Ph 1 s m ≤ Ph 0 s r := by
  simp only [Ph_eq]; grw [← boys_tan (r^2/s) (m^2/s)]; apply le_of_eq; /-> ⊢ 2 / √π / (√s * s ^ 0) * boys 0 (m ^ 2 / s) - (r ^ 2 - m ^ 2) * (2 / √π / (√s * s ^ 1) * boys 1 (m ^ 2 / s)) = 2 / √π / (√s * s ^ 0) * (boys 0 (m ^ 2 / s) - (r ^ 2 / s - m ^ 2 / s) * boys 1 (m ^ 2 / s)) -/ ring
lemma Ph_nn (L) {s : ℝ} (h : 0 < s) (r) : 0 ≤ Ph L s r := by
  rw [Ph_eq]; have := boys_nonneg L (r^2/s); /-> this : 0 ≤ boys L (r ^ 2 / s)  ⊢ 0 ≤ 2 / √π / (√s * s ^ L) * boys L (r ^ 2 / s) -/ positivity
lemma Ph_le (L) {s : ℝ} (h : 0 < s) (r) : Ph L s r ≤ Ph L s 0 := by
  simp only [Ph_eq]; /-> ⊢ 2 / √π / (√s * s ^ L) * boys L (r ^ 2 / s) ≤ 2 / √π / (√s * s ^ L) * boys L (0 ^ 2 / s) -/ exact mul_le_mul_of_nonneg_left (boys_antitone L (by simp; positivity)) (by positivity)
lemma Ph_anti {s t : ℝ} (h : 0 < s) (ht : s ≤ t) (r) : Ph 0 t r ≤ Ph 0 s r := by
  rw [Ph_soft h, Ph_soft (h.trans_le ht)]; apply softCoulomb_mono; /-> ⊢ 1 / √t ≤ 1 / √s -/ gcongr
end QM
end
end

-- Module LFock
section
/-! Creation and annihilation operators for any orbitals, acting on continuum states. Spin 0 is up and
spin 1 is down. Orbitals needn't be orthonormal. -/

noncomputable section
namespace QM
open Function FockSpace

variable {N : ℕ} {up : Fin N → ℕ} {ψ φ : Config N → ℝ} {f g f' g' v : Space → ℝ}

def spin (up : Fin N → ℕ) (i : Fin N) : ℕ := up i

def LPauli (up : Fin N → ℕ) (ψ : Config N → ℝ) : Prop := ∀ i j, i ≠ j → up i = up j → ∀ x, ψ (x ∘ Equiv.swap i j) = -ψ x

def spinRdm₁ (up : Fin N → ℕ) (ψ : Config N → ℝ) (s : ℕ) (f g : Space → ℝ) : ℝ :=
  ∑ i with spin up i = s, rdm₁ ψ i f g

def excite (up : Fin N → ℕ) (s : ℕ) (f g : Space → ℝ) (ψ : Config N → ℝ) (x : Config N) : ℝ :=
  ∑ i with spin up i = s, f (x i) * ∫ y, g y * ψ (update x i y)

-- Left out here: 16 repetitive declarations (tame, hop, rapid_hop, …, tame_orbital).
namespace FockSpace

def labels (up : Fin N → ℕ) (i : Fin N) : Label := ⟨spin up i, 0⟩

def withSpin (up : Fin N → ℕ) (ψ : Config N → ℝ) (z : Fin N → Label × Space) : ℝ :=
  tag (labels up) ψ (Prod.fst ∘ z, Prod.snd ∘ z)

theorem Tame.withSpin (hψ : Tame ψ) : Tame (withSpin up ψ) := …  -- left out, as it's much like another proof

theorem pauli_perm (hψ : LPauli up ψ) (σ : Equiv.Perm (Fin N)) (hσ : ∀ i, spin up (σ i) = spin up i)
    (x : Config N) : ψ (x ∘ σ) = parity σ * ψ x := …  -- left out, as it's much like another proof

def symmetries (N : ℕ) (up : Fin N → ℕ) : ℝ := ∑ σ : Equiv.Perm (Fin N), if labels up ∘ σ = labels up then 1 else 0

-- Left out here: 11 repetitive declarations (symmetries_pos, integral_withSpin, hops_withSpin, …, Fock).
end FockSpace
namespace Fock

def embed (up : Fin N → ℕ) (ψ : Config N → ℝ) : Fock := (√(symmetries N up))⁻¹ • place up ψ

-- Left out here: 17 repetitive declarations (create, destroy, number, …, embed_smul).
end Fock
end QM
namespace QM
open Real Finset Numerics
open scoped RealInnerProductSpace
open Fock Slice
macro "sint2" : tactic => `(tactic| (intros; exact integrable_solidAngle (by fun_prop)))
lemma parsev {n : ℕ} (f : Ix → Ix → ℝ) : ∫ ω, ∑ A ∈ LM n, ∑ B ∈ LM n, Yh A ω * Yh B ω * f A B ∂solidAngle = ∑ A ∈ LM n, f A A := by
  simp (disch := sint) only [integral_finsetSum, integral_mul_const]
  --> ⊢ ∑ x ∈ LM n, ∑ x_1 ∈ LM n, (∫ (a : Space), Yh x a * Yh x_1 a ∂solidAngle) * f x x_1 = ∑ A ∈ LM n, f A A
  refine sum_congr rfl fun A hA => ?_
  --> A : Ix;  hA : A ∈ LM n  ⊢ ∑ x ∈ LM n, (∫ (a : Space), Yh A a * Yh x a ∂solidAngle) * f A x = f A A
  rw [sum_congr rfl fun B hB => by rw [Yorth (ok hA) (ok hB)]]; /-> ⊢ ∑ B ∈ LM n, (if A = B then 1 else 0) * f A B = f A A -/ simp [hA]
lemma inss {ι κ : Type} (s : Finset ι) (t : Finset κ) (a : ι → ℝ) (b : κ → ℝ) (u : ι → Fock) (v : κ → Fock) :
    ⟪∑ i ∈ s, a i • u i, ∑ j ∈ t, b j • v j⟫ = ∑ i ∈ s, ∑ j ∈ t, a i * b j * ⟪u i, v j⟫ := …  -- left out, as it's much like another proof
lemma sphCS (n n1 n2 : ℕ) (V Φ : Ix → Fock) (T : Ix → Module.End ℝ Fock) (nu : ℕ → ℝ)
    (h : ∀ (y : Ix → ℝ) Φ, ⟪∑ A ∈ LM n1, y A • T A Φ, ∑ A ∈ LM n1, y A • T A Φ⟫ ≤ (∑ A ∈ LM n1, nu A.1 * y A^2) * ⟪Φ,Φ⟫) :
    2 * ∑ M ∈ LM n, ∑ A ∈ LM n1, ∑ C ∈ LM n2, Gm M A C * ⟪V C, T A (Φ M)⟫ ≤
      ∑ C ∈ LM n2, ⟪V C, V C⟫ + (∑ l ∈ range n1, nu l * cg l l 0) * ∑ M ∈ LM n, ⟪Φ M, Φ M⟫ := by
  rw [← parsev fun A B => ⟪V A, V B⟫, ← parsev fun A B => ⟪Φ A, Φ B⟫]
  --> ⊢ … ≤ ∫ (ω : Space), ∑ A ∈ LM n2, ∑ B ∈ LM n2, Yh A ω * Yh B ω * ⟪V A, V B⟫ ∂solidAngle + (∑ l ∈ range n1, nu l * cg l l 0) * ∫ (ω : Space), ∑ A ∈ LM n, ∑ B ∈ LM n, Yh A ω * Yh B ω * ⟪Φ A, Φ B⟫ ∂solidAngle
  simp (disch := sint) only [Gm, ← integral_mul_const, ← integral_finsetSum, ← integral_const_mul, ← integral_add]
  --> ⊢ ∫ (a : Space), 2 * ∑ i ∈ LM n, ∑ i_1 ∈ LM n1, ∑ i_2 ∈ LM n2, Yh i a * Yh i_1 a * Yh i_2 a * ⟪V i_2, (T i_1) (Φ i)⟫ ∂solidAngle ≤ ∫ (a : Space), ∑ A ∈ LM n2, ∑ B ∈ LM n2, Yh A a * Yh B a * ⟪V A, V B⟫ + (∑ l ∈ range n1, nu l * cg l l 0) * ∑ A ∈ LM n, ∑ B ∈ LM n, Yh A a * Yh B a * ⟪Φ A, Φ B⟫ ∂solidAngle
  refine integral_mono_ae (by sint) (by sint) ?_
  --> ⊢ (fun a => …) ≤ᵐ[solidAngle] fun a => …
  filter_upwards [Sphere.ae_norm] with ω hω
  --> ω : Space;  hω : ‖ω‖ = 1
  --> ⊢ 2 * ∑ i ∈ LM n, ∑ i_1 ∈ LM n1, ∑ i_2 ∈ LM n2, Yh i ω * Yh i_1 ω * Yh i_2 ω * ⟪V i_2, (T i_1) (Φ i)⟫ ≤ ∑ A ∈ LM n2, ∑ B ∈ LM n2, Yh A ω * Yh B ω * ⟪V A, V B⟫ + (∑ l ∈ range n1, nu l * cg l l 0) * ∑ A ∈ LM n, ∑ B ∈ LM n, Yh A ω * Yh B ω * ⟪Φ A, Φ B⟫
  have a := h (Yh · ω) (∑ M ∈ LM n, Yh M ω • Φ M)
  --> a : ⟪∑ A ∈ LM n1, Yh A ω • (T A) (∑ M ∈ LM n, Yh M ω • Φ M), ∑ A ∈ LM n1, Yh A ω • (T A) (∑ M ∈ LM n, Yh M ω • Φ M)⟫ ≤ (∑ A ∈ LM n1, nu A.fst * Yh A ω ^ 2) * ⟪∑ M ∈ LM n, Yh M ω • Φ M, ∑ M ∈ LM n, Yh M ω • Φ M⟫
  rw [unsold ω hω] at a
  --> a : … ≤ (∑ l ∈ range n1, nu l * cg l l 0) * …
  rw [← inss, ← inss]
  --> ⊢ … ≤ ⟪∑ i ∈ LM n2, Yh i ω • V i, ∑ j ∈ LM n2, Yh j ω • V j⟫ + (∑ l ∈ range n1, nu l * cg l l 0) * ⟪∑ i ∈ LM n, Yh i ω • Φ i, ∑ j ∈ LM n, Yh j ω • Φ j⟫
  have b := real_inner_self_nonneg (x := ∑ C ∈ LM n2, Yh C ω • V C - ∑ A ∈ LM n1, Yh A ω • T A (∑ M ∈ LM n, Yh M ω • Φ M))
  --> b : 0 ≤ ⟪∑ C ∈ LM n2, Yh C ω • V C - ∑ A ∈ LM n1, Yh A ω • (T A) (∑ M ∈ LM n, Yh M ω • Φ M), ∑ C ∈ LM n2, Yh C ω • V C - ∑ A ∈ LM n1, Yh A ω • (T A) (∑ M ∈ LM n, Yh M ω • Φ M)⟫
  rw [real_inner_sub_sub_self] at b
  --> b : 0 ≤ ⟪∑ C ∈ LM n2, Yh C ω • V C, ∑ C ∈ LM n2, Yh C ω • V C⟫ - 2 * ⟪∑ C ∈ LM n2, Yh C ω • V C, …⟫ + ⟪…, ∑ A ∈ LM n1, Yh A ω • (T A) (∑ M ∈ LM n, Yh M ω • Φ M)⟫
  have c : ⟪∑ C ∈ LM n2, Yh C ω • V C, ∑ A ∈ LM n1, Yh A ω • T A (∑ M ∈ LM n, Yh M ω • Φ M)⟫ = ∑ M ∈ LM n, ∑ A ∈ LM n1, ∑ C ∈ LM n2, Yh M ω * Yh A ω * Yh C ω * ⟪V C, T A (Φ M)⟫ := by
    rw [sum_comm, inner_sum]; simp only [map_sum, map_smul, smul_sum, inner_sum]
    --> ⊢ ∑ x ∈ LM n1, ∑ i ∈ LM n, ⟪∑ C ∈ LM n2, Yh C ω • V C, Yh x ω • Yh i ω • (T x) (Φ i)⟫ = ∑ y ∈ LM n1, ∑ x ∈ LM n, ∑ C ∈ LM n2, Yh x ω * Yh y ω * Yh C ω * ⟪V C, (T y) (Φ x)⟫
    simp only [sum_inner, real_inner_smul_left, real_inner_smul_right]; congr! 3; /-> x✝² : Ix;  a✝² : x✝² ∈ LM n1;  x✝¹ : Ix;  a✝¹ : x✝¹ ∈ LM n;  x✝ : Ix;  a✝ : x✝ ∈ LM n2  ⊢ Yh x✝² ω * (Yh x✝¹ ω * (Yh x✝ ω * ⟪V x✝, (T x✝²) (Φ x✝¹)⟫)) = Yh x✝¹ ω * Yh x✝² ω * Yh x✝ ω * ⟪V x✝, (T x✝²) (Φ x✝¹)⟫ -/ ring
  linarith
def ov (f u : Space → ℝ) := ∫ y, f y * u y
lemma car (s) {f g} (hf : Rapid f) (hg : Rapid g) (Φ Ψ : Fock) : ⟪create s f Φ, create s g Ψ⟫ = ov f g * ⟪Φ,Ψ⟫ - ⟪destroy s g Φ, destroy s f Ψ⟫ := by
  rw [inner_create, destroy_create _ _ _ hf hg, inner_destroy]; simp [inner_sub_right, real_inner_smul_right, ov]
lemma ov_c (f g) : ov f g = ov g f := by simp only [ov, mul_comm]
structure Fam (n : ℕ) (U : Ix → Space → ℝ) (nu : ℕ → ℝ) : Prop where
  r : ∀ A, Rapid (U A)
  o : ∀ A ∈ LM n, ∀ B ∈ LM n, ov (U A) (U B) = if A = B then nu A.1 else 0
lemma Fam.bd {n U nu} (h : Fam n U nu) (s) (y : Ix → ℝ) (Φ : Fock) :
    ⟪∑ A ∈ LM n, y A • create s (U A) Φ, ∑ A ∈ LM n, y A • create s (U A) Φ⟫ + ⟪∑ A ∈ LM n, y A • destroy s (U A) Φ, ∑ A ∈ LM n, y A • destroy s (U A) Φ⟫ = (∑ A ∈ LM n, nu A.1 * y A^2) * ⟪Φ,Φ⟫ := by
  simp only [inss, ← sum_add_distrib, sum_mul, ← mul_add]
  --> ⊢ ∑ x ∈ LM n, ∑ x_1 ∈ LM n, y x * y x_1 * (⟪(create s (U x)) Φ, (create s (U x_1)) Φ⟫ + ⟪(destroy s (U x)) Φ, (destroy s (U x_1)) Φ⟫) = ∑ i ∈ LM n, nu i.fst * y i ^ 2 * ⟪Φ, Φ⟫
  refine sum_congr rfl fun A hA => ?_
  --> A : Ix;  hA : A ∈ LM n
  --> ⊢ ∑ x ∈ LM n, y A * y x * (⟪(create s (U A)) Φ, (create s (U x)) Φ⟫ + ⟪(destroy s (U A)) Φ, (destroy s (U x)) Φ⟫) = nu A.fst * y A ^ 2 * ⟪Φ, Φ⟫
  rw [sum_congr rfl fun B hB => by rw [car s (h.r A) (h.r B), real_inner_comm (destroy s (U A) Φ), sub_add_cancel, h.o A hA B hB]]
  --> ⊢ ∑ B ∈ LM n, y A * y B * ((if A = B then nu A.fst else 0) * ⟪Φ, Φ⟫) = nu A.fst * y A ^ 2 * ⟪Φ, Φ⟫
  simp only [ite_mul, mul_ite, zero_mul, mul_zero, sum_ite_eq, hA, if_true]; /-> ⊢ y A * y A * (nu A.fst * ⟪Φ, Φ⟫) = nu A.fst * y A ^ 2 * ⟪Φ, Φ⟫ -/ ring
variable {N : ℕ} {S : Finset ℕ}
def EE (S : Finset ℕ) (f g : Space → ℝ) (Φ : Fock) : Fock := ∑ s ∈ S, create s f (destroy s g Φ)
lemma EE_adj (f g) (Φ Ψ) : ⟪EE S f g Φ, Ψ⟫ = ⟪Φ, EE S g f Ψ⟫ := by
  simp only [EE, sum_inner, inner_sum, inner_create, inner_destroy]
lemma EE_comm {f g f' g'} (a : Rapid f) (b : Rapid g) (c : Rapid f') (d : Rapid g') (Φ) :
    ⟪EE S g f Φ, EE S g' f' Φ⟫ - ⟪EE S f' g' Φ, EE S f g Φ⟫ = ov g g' * ⟪EE S f' f Φ, Φ⟫ - ov f' f * ⟪EE S g g' Φ, Φ⟫ := by
  simp only [EE, sum_inner]; simp only [inner_sum]
  --> ⊢ ∑ x ∈ S, ∑ i ∈ S, ⟪(create x g) ((destroy x f) Φ), (create i g') ((destroy i f') Φ)⟫ - ∑ x ∈ S, ∑ i ∈ S, ⟪(create x f') ((destroy x g') Φ), (create i f) ((destroy i g) Φ)⟫ = ov g g' * ∑ i ∈ S, ⟪(create i f') ((destroy i f) Φ), Φ⟫ - ov f' f * ∑ i ∈ S, ⟪(create i g) ((destroy i g') Φ), Φ⟫
  rw [sum_comm (f := fun s t => ⟪create s f' (destroy s g' Φ), create t f (destroy t g Φ)⟫)]
  --> ⊢ … - ∑ y ∈ S, ∑ x ∈ S, ⟪(create x f') ((destroy x g') Φ), (create y f) ((destroy y g) Φ)⟫ = …
  simp only [mul_sum, ← sum_sub_distrib]
  --> ⊢ ∑ x ∈ S, ∑ x_1 ∈ S, (⟪(create x g) ((destroy x f) Φ), (create x_1 g') ((destroy x_1 f') Φ)⟫ - ⟪(create x_1 f') ((destroy x_1 g') Φ), (create x f) ((destroy x g) Φ)⟫) = ∑ x ∈ S, (ov g g' * ⟪(create x f') ((destroy x f) Φ), Φ⟫ - ov f' f * ⟪(create x g) ((destroy x g') Φ), Φ⟫)
  refine sum_congr rfl fun s hs => ?_
  --> s : ℕ;  hs : s ∈ S
  --> ⊢ ∑ x ∈ S, (⟪(create s g) ((destroy s f) Φ), (create x g') ((destroy x f') Φ)⟫ - ⟪(create x f') ((destroy x g') Φ), (create s f) ((destroy s g) Φ)⟫) = ov g g' * ⟪(create s f') ((destroy s f) Φ), Φ⟫ - ov f' f * ⟪(create s g) ((destroy s g') Φ), Φ⟫
  have e (t) : ⟪create s g (destroy s f Φ), create t g' (destroy t f' Φ)⟫ - ⟪create t f' (destroy t g' Φ), create s f (destroy s g Φ)⟫ = if s = t then ov g g' * ⟪create s f' (destroy s f Φ), Φ⟫ - ov f' f * ⟪create s g (destroy s g' Φ), Φ⟫ else 0 := by
    simp only [inner_create, destroy_create _ _ _ b d, destroy_create _ _ _ c a, inner_sub_right, real_inner_smul_right]
    simp only [← inner_destroy]
    rw [destroy_destroy t s (f := g'), destroy_destroy s t (f := g), inner_neg_neg]
    by_cases h : s = t
    --> h : s = t  ⊢ (long)
    · subst h; simp [ov]
    --> h : ¬s = t  ⊢ (long)
    · simp [h, Ne.symm h]
  simp only [e, sum_ite_eq, hs, if_true]
def RepS (up : Fin N → ℕ) : Submodule ℝ ((Config N → ℝ) × Fock) where
  carrier := {p | Rapid p.1 ∧ LPauli up p.1 ∧ Fock.embed up p.1 = p.2}
  zero_mem' := ⟨Rapid.zero, by simp [LPauli], by simpa using! embed_smul (up := up) Rapid.zero 0⟩
  smul_mem' := fun c p ⟨a,b,d⟩ => ⟨a.const_mul c, fun i j h k x => by simp [b i j h k x], (embed_smul a c).trans (by rw [d]; /-> ⊢ c • p.2 = (c • p).2 -/ rfl)⟩
  add_mem' := fun {p q} ⟨a,b,d⟩ ⟨a',b',d'⟩ => ⟨a.add a', fun i j h k x => by simp [b i j h k x, b' i j h k x, add_comm], by
    --> ⊢ Fock.embed up (p + q).1 = (p + q).2
    have r : Rapid (p.1 + q.1) := a.add a'
    simp only [Prod.fst_add, Prod.snd_add, ← d, ← d', Fock.embed, ← smul_add]
    --> ⊢ (√(FockSpace.symmetries N up))⁻¹ • FockSpace.place up (p.1 + q.1) = (√(FockSpace.symmetries N up))⁻¹ • (FockSpace.place up p.1 + FockSpace.place up q.1)
    congr 1; ext n z
    --> n : ℕ;  z : Fin n → FockSpace.Label × Space
    --> ⊢ (FockSpace.place up (p.1 + q.1)).part n z = FockSpace.Vec.part … n z
    rw [FockSpace.part_add, FockSpace.part_place (FockSpace.tame r), FockSpace.part_place (FockSpace.tame a), FockSpace.part_place (FockSpace.tame a')]
    --> ⊢ Pi.single N (FockSpace.alt (FockSpace.withSpin up (p.1 + q.1))) n z = Pi.single N (FockSpace.alt (FockSpace.withSpin up p.1)) n z + Pi.single N (FockSpace.alt (FockSpace.withSpin up q.1)) n z
    rcases ne_or_eq n N with h | rfl
    --> h : n ≠ N
    · simp [h]
    --> up : Fin n → ℕ;  p q : (Config n → ℝ) × Fock
    --> ⊢ Pi.single n … n z = Pi.single n … n z + Pi.single n … n z
    simp only [Pi.single_eq_same, FockSpace.alt, FockSpace.withSpin, FockSpace.tag, Pi.add_apply, mul_add, sum_add_distrib]⟩
variable {up : Fin N → ℕ} {ψ : Config N → ℝ}
lemma repE (hψ : Rapid ψ) (hP : LPauli up ψ) {f g} (hf : Rapid f) (hg : Rapid g) (s) : (excite up s f g ψ, create s f (destroy s g (Fock.embed up ψ))) ∈ RepS up := by
  refine ⟨FockSpace.rapid_excite s hf hg hψ, fun i j h k x => ?_, (create_destroy_embed s hψ hf hg).symm⟩
  --> i j : Fin N;  h : i ≠ j;  k : up i = up j;  x : Fin N → Space
  --> ⊢ ….1 (x ∘ ⇑(Equiv.swap i j)) = -(excite up s f g ψ, (create s f) ((destroy s g) (Fock.embed up ψ))).1 x
  simp only [excite, ← sum_neg_distrib]
  --> ⊢ ∑ i_1 with spin up i_1 = s, f ((x ∘ ⇑(Equiv.swap i j)) i_1) * ∫ (y : Space), g y * ψ (Function.update (x ∘ ⇑(Equiv.swap i j)) i_1 y) = ∑ x_1 with spin up x_1 = s, -(f (x x_1) * ∫ (y : Space), g y * ψ (Function.update x x_1 y))
  refine sum_equiv (Equiv.swap i j) (fun a => by simp only [mem_filter, mem_univ, true_and]; simp [spin, Equiv.apply_swap_eq_self k]) fun a _ => ?_
  --> a : Fin N;  x✝ : a ∈ {i | spin up i = s}
  --> ⊢ f ((x ∘ ⇑(Equiv.swap i j)) a) * ∫ (y : Space), g y * ψ (Function.update (x ∘ ⇑(Equiv.swap i j)) a y) = -(f (x ((Equiv.swap i j) a)) * ∫ (y : Space), g y * ψ (Function.update x ((Equiv.swap i j) a) y))
  simp only [← Function.update_comp_eq_of_injective x (Equiv.swap i j).injective, hP i j h k]
  --> ⊢ f ((x ∘ ⇑(Equiv.swap i j)) a) * ∫ (y : Space), g y * -… = -(f (x ((Equiv.swap i j) a)) * ∫ (y : Space), g y * ψ (Function.update x ((Equiv.swap i j) a) y))
  simp [integral_neg]
def Lf (I : Finset (Fin N)) (ψ : Config N → ℝ) (q : (Space → ℝ) → ℝ) (Q : ℝ) :=
  ∃ P : Fin N → ℝ, (∀ j ∈ I, (one j).Lifts ψ q (P j)) ∧ Q = ∑ j ∈ I, P j
section
variable {I : Finset (Fin N)} {q r : (Space → ℝ) → ℝ} {Q R : ℝ}
lemma Lf.add : Lf I ψ q Q → Lf I ψ r R → Lf I ψ (fun u => q u + r u) (Q+R) := fun ⟨_,a,b⟩ ⟨_,c,d⟩ => ⟨_, fun j h => (a j h).add (c j h), by rw [b,d,sum_add_distrib]⟩
lemma Lf.sub : Lf I ψ q Q → Lf I ψ r R → Lf I ψ (fun u => q u - r u) (Q-R) := fun ⟨_,a,b⟩ ⟨_,c,d⟩ => ⟨_, fun j h => (a j h).sub (c j h), by rw [b,d,sum_sub_distrib]⟩
lemma Lf.mul (c : ℝ) : Lf I ψ q Q → Lf I ψ (fun u => c * q u) (c*Q) := fun ⟨_,a,b⟩ => ⟨_, fun j h => (a j h).const_mul c, by rw [b,mul_sum]⟩
lemma Lf.sum {ι : Type} (s : Finset ι) {q : ι → (Space → ℝ) → ℝ} {Q : ι → ℝ} (h : ∀ i, Lf I ψ (q i) (Q i)) : Lf I ψ (fun u => ∑ i ∈ s, q i u) (∑ i ∈ s, Q i) := by
  choose P a b using h
  --> P : ι → Fin N → ℝ;  a : ∀ (i : ι), ∀ j ∈ I, (one j).Lifts ψ (q i) (P i j)
  --> b : ∀ (i : ι), Q i = ∑ j ∈ I, P i j
  exact ⟨_, fun j h => .sum s fun i _ => a i j h, by simp only [b]; /-> ⊢ ∑ x ∈ s, ∑ j ∈ I, P x j = ∑ j ∈ I, ∑ a ∈ s, P a j -/ exact sum_comm⟩
lemma Lf.nn (hψ : Test ψ) : Lf I ψ q Q → (∀ u, Test u → 0 ≤ q u) → 0 ≤ Q := fun ⟨_,a,b⟩ h =>
  b ▸ sum_nonneg fun j hj => Lifts.le .zero (a j hj) fun x => h _ ((one j).test hψ x)
end
def II (up : Fin N → ℕ) (S : Finset ℕ) : Finset (Fin N) := {j | up j ∈ S}
lemma sumII (f : Fin N → ℝ) : ∑ s ∈ S, ∑ j with spin up j = s, f j = ∑ j ∈ II up S, f j := sum_fiberwise_eq_sum_filter _ _ _ _
lemma lfE (hψ : Rapid ψ) (hP : LPauli up ψ) {f g} (hf : Rapid f) (hg : Rapid g) : Lf (II up S) ψ (fun u => ov g u * ov f u) ⟪EE S f g (Fock.embed up ψ), Fock.embed up ψ⟫ :=
  ⟨_, fun j _ => (one j).lifts_overlaps hψ hg.weight hf.weight, by simp only [EE, sum_inner, inner_create, inner_destroy₁ _ hP hψ hg hf, spinRdm₁, sumII, one_rdm]⟩
section
variable {ι : Type} (K : Finset ι) (co : ι → ℝ) {f g : ι → Space → ℝ}
def op (f g : ι → Space → ℝ) (u : Space → ℝ) (y : Space) := ∑ k ∈ K, co k * ov (g k) u * f k y
def dG (S) (f g : ι → Space → ℝ) (Φ : Fock) := ∑ k ∈ K, co k • EE S (f k) (g k) Φ
lemma op_r (hf : ∀ k, Rapid (f k)) (u) : Rapid (op K co f g u) := Rapid.sum _ fun k _ => (hf k).const_mul _
lemma ov_op (hf : ∀ k, Rapid (f k)) (u) {v} (hv : Slow v) : ∫ y, v y * op K co f g u y = ∑ k ∈ K, co k * ov (g k) u * ov (f k) v := by
  simp only [op, mul_comm (v _), sum_mul, mul_assoc]
  --> ⊢ ∫ (y : Space), ∑ x ∈ K, co x * (ov (g x) u * (f x y * v y)) = ∑ x ∈ K, co x * (ov (g x) u * ov (f x) v)
  rw [integral_finsetSum _ fun k _ => ((((hf k).mul_slow hv).const_mul _).const_mul _).integrable]
  --> ⊢ ∑ i ∈ K, ∫ (a : Space), co i * (ov (g i) u * (f i a * v a)) = ∑ x ∈ K, co x * (ov (g x) u * ov (f x) v)
  simp only [integral_const_mul, ov]
lemma op_sq (hf : ∀ k, Rapid (f k)) (u) : ∫ y, op K co f g u y ^2 = ∑ k ∈ K, ∑ l ∈ K, co k * ov (g k) u * ov (f k) (f l) * (co l * ov (g l) u) := by
  simp only [sq]; /-> ⊢ ∫ (y : Space), op K co f g u y * op K co f g u y = … -/ exact integral_sum_mul_sum _ _ _ _ fun i _ j _ => ((hf i).mul_slow (hf j).slow).integrable
variable (hψ : Test ψ) (hP : LPauli up ψ) (hf : ∀ k, Rapid (f k)) (hg : ∀ k, Rapid (g k))
include hψ hP hf hg
lemma lfC : Lf (II up S) ψ (fun u => (∫ y, op K co g f u y ^2) - ∫ y, op K co f g u y ^2)
    (⟪dG K co S g f (Fock.embed up ψ), dG K co S g f (Fock.embed up ψ)⟫ - ⟪dG K co S f g (Fock.embed up ψ), dG K co S f g (Fock.embed up ψ)⟫) := by
  convert Lf.sum K fun k => Lf.sum K fun l => (((lfE (S := S) hψ.rapid hP (hf l) (hf k)).mul (ov (g k) (g l))).sub ((lfE hψ.rapid hP (hg k) (hg l)).mul (ov (f l) (f k)))).mul (co k * co l) using 1
  --> ⊢ … = fun u => ∑ i ∈ K, ∑ i_1 ∈ K, co i * co i_1 * (ov (g i) (g i_1) * (ov (f i) u * ov (f i_1) u) - ov (f i_1) (f i) * (ov (g i_1) u * ov (g i) u))
  · ext u; simp only [op_sq K co hf, op_sq K co hg, ← sum_sub_distrib]; congr! 2; rw [ov_c (f _) (f _)]; /-> u : Space → ℝ;  x✝¹ : ι;  a✝¹ : x✝¹ ∈ K;  x✝ : ι;  a✝ : x✝ ∈ K  ⊢ co x✝¹ * ov (f x✝¹) u * ov (g x✝¹) (g x✝) * (co x✝ * ov (f x✝) u) - co x✝¹ * ov (g x✝¹) u * ov (f x✝) (f x✝¹) * (co x✝ * ov (g x✝) u) = co x✝¹ * co x✝ * (ov (g x✝¹) (g x✝) * (ov (f x✝¹) u * ov (f x✝) u) - ov (f x✝) (f x✝¹) * (ov (g x✝) u * ov (g x✝¹) u)) -/ ring
  --> ⊢ … - … = ∑ i ∈ K, ∑ i_1 ∈ K, co i * co i_1 * (ov (g i) (g i_1) * ⟪EE S (f i_1) (f i) (Fock.embed up ψ), Fock.embed up ψ⟫ - ov (f i_1) (f i) * ⟪EE S (g i) (g i_1) (Fock.embed up ψ), Fock.embed up ψ⟫)
  · simp only [dG, inss, ← sum_sub_distrib]; congr! 2 with k _ l _
    --> k : ι;  a✝¹ : k ∈ K;  l : ι;  a✝ : l ∈ K
    --> ⊢ co k * co l * ⟪EE S (g k) (f k) (Fock.embed up ψ), EE S (g l) (f l) (Fock.embed up ψ)⟫ - co k * co l * ⟪EE S (f k) (g k) (Fock.embed up ψ), EE S (f l) (g l) (Fock.embed up ψ)⟫ = co k * co l * (ov (g k) (g l) * ⟪EE S (f l) (f k) (Fock.embed up ψ), Fock.embed up ψ⟫ - ov (f l) (f k) * ⟪EE S (g k) (g l) (Fock.embed up ψ), Fock.embed up ψ⟫)
    rw [← EE_comm (hf k) (hg k) (hf l) (hg l), real_inner_comm (EE S (f k) _ _)]; /-> ⊢ … = co k * co l * (⟪EE S (g k) (f k) (Fock.embed up ψ), EE S (g l) (f l) (Fock.embed up ψ)⟫ - ⟪EE S (f k) (g k) (Fock.embed up ψ), EE S (f l) (g l) (Fock.embed up ψ)⟫) -/ ring
lemma repD : (fun x => ∑ j ∈ II up S, op K co f g (fun y => ψ (Function.update x j y)) (x j), dG K co S f g (Fock.embed up ψ)) ∈ RepS up := by
  convert (RepS up).sum_mem (t := K) fun k _ => (RepS up).smul_mem (co k) ((RepS up).sum_mem (t := S) fun s _ => repE hψ.rapid hP (hf k) (hg k) s) using 1
  --> ⊢ … = ∑ i ∈ K, co i • ∑ i_1 ∈ S, (excite up i_1 (f i) (g i) ψ, (create i_1 (f i)) ((destroy i_1 (g i)) (Fock.embed up ψ)))
  refine Prod.ext (funext fun x => ?_) (by simp [Prod.snd_sum, dG, EE])
  --> x : Fin N → Space  ⊢ ….1 x = (∑ i ∈ K, …).1 x
  simp only [Prod.fst_sum, Prod.smul_fst, Finset.sum_apply, Pi.smul_apply, excite, sumII, op, smul_eq_mul]
  --> ⊢ ∑ j ∈ II up S, ∑ k ∈ K, (co k * ov (g k) fun y => ψ (Function.update x j y)) * f k (x j) = ∑ x_1 ∈ K, co x_1 * ∑ i ∈ II up S, f x_1 (x i) * ∫ (y : Space), g x_1 y * ψ (Function.update x i y)
  rw [sum_comm]; simp only [mul_sum, ov]; congr! 2; /-> x✝¹ : ι;  a✝¹ : x✝¹ ∈ K;  x✝ : Fin N;  a✝ : x✝ ∈ II up S  ⊢ (co x✝¹ * ∫ (y : Space), g x✝¹ y * ψ (Function.update x x✝ y)) * f x✝¹ (x x✝) = co x✝¹ * (f x✝¹ (x x✝) * ∫ (y : Space), g x✝¹ y * ψ (Function.update x x✝ y)) -/ ring
lemma lfZ {G : Config N → ℝ} {F : Space → ℝ} (hG : Slow G) (hF : Slow F) (h : ∀ j ∈ II up S, ∀ x, ∃ k, ∀ y, G (Function.update x j y) = F y + k) :
    ∃ Z, (Z, dG K co S g f (Fock.embed up ψ) - dG K co S f g (Fock.embed up ψ)) ∈ RepS up ∧
      Lf (II up S) ψ (fun u => ∫ y, F y * u y * (op K co g f u y - op K co f g u y)) (∫ x, G x * ψ x * Z x) := by
  have R {f g : ι → Space → ℝ} (hf : ∀ k, Rapid (f k)) (hg : ∀ k, Rapid (g k)) (j) : Rapid fun x : Config N => op K co f g (fun y => ψ (Function.update x j y)) (x j) :=
    Rapid.sum _ fun k _ => by convert (FockSpace.rapid_hop j (hf k) (hg k) hψ.rapid).const_mul (co k) using 2; simp only [FockSpace.hop, ov]; /-> hf✝ : ∀ (k : ι), Rapid (f✝ k);  hg✝ : ∀ (k : ι), Rapid (g✝ k);  j : Fin N;  k : ι;  x✝¹ : k ∈ K;  x✝ : Config N  ⊢ (co k * ∫ (y : Space), g k y * ψ (Function.update x✝ j y)) * f k (x✝ j) = co k * (f k (x✝ j) * ∫ (y : Space), g k y * ψ (Function.update x✝ j y)) -/ ring
  have I (j) := (((R hg hf j).sub (R hf hg j)).slow_mul (hG.mul hψ.slow)).integrable
  --> I : ∀ (j : Fin N), Integrable (fun x => G x * ψ x * (op K co g f (fun y => ψ (Function.update x j y)) (x j) - op K co f g (fun y => ψ (Function.update x j y)) (x j))) volume
  refine ⟨_, (RepS up).sub_mem (repD K co hψ hP hg hf) (repD K co hψ hP hf hg), _, fun j hj => (one j).lifts_of_integrable (I j) fun x => ?_, ?_⟩
  --> j : Fin N;  hj : j ∈ II up S;  x : Config N
  --> ⊢ ∫ (y : Space), F y * (fun y => ψ ((one j).put x y)) y * (op K co g f (fun y => ψ ((one j).put x y)) y - op K co f g (fun y => ψ ((one j).put x y)) y) = ∫ (y : Space), G ((one j).put x y) * ψ ((one j).put x y) * (op K co g f (fun y_1 => ψ (Function.update ((one j).put x y) j y_1)) ((one j).put x y j) - op K co f g (fun y_1 => ψ (Function.update ((one j).put x y) j y_1)) ((one j).put x y j))
  · obtain ⟨k, hk⟩ := h j hj x
    --> k : ℝ;  hk : ∀ (y : Space), G (Function.update x j y) = F y + k
    have t := ((one j).test hψ x).slow
    --> t : Slow fun y => ψ ((one j).put x y)
    simp only [one_put, hk, Function.update_idem, Function.update_self] at t ⊢
    --> t : Slow fun y => ψ (Function.update x j y)
    --> ⊢ ∫ (y : Space), F y * ψ (Function.update x j y) * (op K co g f (fun y => ψ (Function.update x j y)) y - op K co f g (fun y => ψ (Function.update x j y)) y) = ∫ (y : Space), (F y + k) * ψ (Function.update x j y) * (op K co g f (fun y => ψ (Function.update x j y)) y - op K co f g (fun y => ψ (Function.update x j y)) y)
    generalize hu : (fun y => ψ (Function.update x j y)) = u at *
    --> u : Space → ℝ;  hu : (fun y => ψ (Function.update x j y)) = u;  t : Slow u
    --> ⊢ ∫ (y : Space), F y * ψ (Function.update x j y) * (op K co g f u y - op K co f g u y) = ∫ (y : Space), … * (op K co g f u y - op K co f g u y)
    simp only [fun y => congrFun hu y]
    --> ⊢ ∫ (y : Space), F y * u y * (op K co g f u y - op K co f g u y) = ∫ (y : Space), (F y + k) * u y * (op K co g f u y - op K co f g u y)
    have a := op_r K co (g := g) hf u
    --> a : Rapid (op K co f g u)
    have b := op_r K co (g := f) hg u
    --> b : Rapid (op K co g f u)
    simp only [add_mul, mul_assoc k]
    --> ⊢ … = ∫ (y : Space), F y * u y * (op K co g f u y - op K co f g u y) + k * (u y * (op K co g f u y - op K co f g u y))
    rw [integral_add ((b.sub a).slow_mul (hF.mul t)).integrable (((b.sub a).slow_mul t).const_mul k).integrable, integral_const_mul]
    --> ⊢ … = (∫ (a : Space), F a * u a * (op K co g f u a - op K co f g u a)) + k * ∫ (a : Space), u a * (op K co g f u a - op K co f g u a)
    simp only [mul_sub (u _)]
    --> ⊢ … = (∫ (y : Space), F y * u y * (op K co g f u y - op K co f g u y)) + k * ∫ (a : Space), u a * op K co g f u a - u a * op K co f g u a
    rw [integral_sub (b.slow_mul t).integrable (a.slow_mul t).integrable, ov_op _ _ hf _ t, ov_op _ _ hg _ t]
    --> ⊢ … = … + k * (∑ k ∈ K, co k * ov (f k) u * ov (g k) u - ∑ k ∈ K, co k * ov (g k) u * ov (f k) u)
    simp [mul_right_comm (co _) (ov (f _) u)]
  · rw [← integral_finsetSum _ fun j _ => I j]; simp only [Pi.sub_apply, ← mul_sum, sum_sub_distrib]
end
def KK (nz n1 n2 : ℕ) := range nz ×ˢ LM n1 ×ˢ LM n2
def bop (nz n1 n2 : ℕ) (g : ℕ → ℝ) (M : Ix) (U W : ℕ → Ix → Space → ℝ) :=
  op (KK nz n1 n2) (fun k => g k.1 * Gm M k.2.1 k.2.2) (fun k => U k.1 k.2.1) (fun k => W k.1 k.2.2)
lemma bop_t (nz n1 n2 g M U W) : bop nz n2 n1 g M W U = op (KK nz n1 n2) (fun k => g k.1 * Gm M k.2.1 k.2.2) (fun k => W k.1 k.2.2) (fun k => U k.1 k.2.1) := by
  ext u y; simp only [bop, op, KK, sum_product]; congr! 1; rw [sum_comm]; congr! 2; /-> u : Space → ℝ;  y : Space;  a✝² : x✝² ∈ range nz;  a✝¹ : x✝¹ ∈ LM n1;  a✝ : x✝ ∈ LM n2  ⊢ g x✝² * Gm M x✝ x✝¹ * ov (U x✝² x✝¹) u * W x✝² x✝ y = g x✝² * Gm M x✝¹ x✝ * ov (U x✝² x✝¹) u * W x✝² x✝ y -/ rw [Gm_c]
def qO (n na nz n1 : ℕ) (ty : ℕ → ℕ) (g : ℕ → ℕ → ℕ → ℝ) (U W : ℕ → Ix → Space → ℝ) (F : Ix → ℕ → Space → ℝ) (u : Space → ℝ) :=
  ∑ M ∈ LM n, ∑ a ∈ range na, ((∫ y, F M a y * u y * (bop nz n n1 (g M.1 a) M W U u y - bop nz n1 n (g M.1 a) M U W u y)) -
    ((∫ y, bop nz n n1 (g M.1 a) M W U u y^2) - ∫ y, bop nz n1 n (g M.1 a) M U W u y^2)) +
  ∑ z ∈ range nz, ((if ty z = 0 then -1 else 0) * ∑ C ∈ LM n, ov (W z C) u * ov (W z C) u + (if ty z = 0 then 0 else 1) * ∑ A ∈ LM n1, ov (U z A) u * ov (U z A) u)
theorem many (hψ : Test ψ) (hP : LPauli up ψ) (hS : S.card = 2) {n na nz n1 : ℕ} (ty : ℕ → ℕ) (g D : ℕ → ℕ → ℕ → ℝ) {U W : ℕ → Ix → Space → ℝ} {nu nw : ℕ → ℕ → ℝ}
    (hU : ∀ z, Fam n1 (U z) (nu z)) (hW : ∀ z, Fam n (W z) (nw z)) {F : Ix → ℕ → Space → ℝ} {G : Ix → ℕ → Config N → ℝ} {X : Config N → ℝ}
    (hF : ∀ M a, Slow (F M a)) (hG : ∀ M a, Slow (G M a)) (hX : Slow X)
    (hk : ∀ M a, ∀ j ∈ II up S, ∀ x, ∃ k, ∀ y, G M a (Function.update x j y) = F M a y + k)
    (ons : ∀ x (t : ℝ) (d : Ix → ℕ → ℝ), 0 ≤ X x * t^2 + 2 * (∑ M ∈ LM n, ∑ a ∈ range na, G M a x * t * d M a) + ∑ M ∈ LM n, quad na (D M.1) (d M))
    (ρ : ℕ → ℝ) (hρ : ∀ z, ρ z = if ty z = 0 then ∑ l ∈ range n1, nu z l * cg l l 0 else ∑ l ∈ range n, nw z l * cg l l 0)
    (hD : ∀ L < n, psd na fun a b => (if a = b then 1 else 0) - D L a b / 2 - ∑ z ∈ range nz, 2 * ρ z * (g L a z * g L b z)) :
    ∃ Q, Lf (II up S) ψ (qO n na nz n1 ty g U W F) Q ∧ Q - (∑ z ∈ range nz, if ty z = 0 then 0 else 2 * ∑ A ∈ LM n1, nu z A.1) * (∫ x, ψ x^2) ≤ (∫ x, X x * ψ x^2)/2 := by
  let co (M : Ix) (a : ℕ) (k : ℕ × Ix × Ix) := g M.1 a k.1 * Gm M k.2.1 k.2.2
  have ru (k : ℕ × Ix × Ix) := (hU k.1).r k.2.1
  --> ru : ∀ (k : ℕ × Ix × Ix), Rapid (U k.1 k.2.1)
  have rw' (k : ℕ × Ix × Ix) := (hW k.1).r k.2.2
  --> rw' : ∀ (k : ℕ × Ix × Ix), Rapid (W k.1 k.2.2)
  choose Zf rep lz using fun M a => lfZ (S := S) (KK nz n1 n) (co M a) hψ hP ru rw' (hG M a) (hF M a) (hk M a)
  --> Zf : Ix → ℕ → Config N → ℝ
  --> rep : ∀ (M : Ix) (a : ℕ), (Zf M a, dG (KK nz n1 n) (co M a) S (fun k => W k.1 k.2.2) (fun k => U k.1 k.2.1) (Fock.embed up ψ) - dG (KK nz n1 n) (co M a) S (fun k => U k.1 k.2.1) (fun k => W k.1 k.2.2) (Fock.embed up ψ)) ∈ RepS up
  --> lz : ∀ (M : Ix) (a : ℕ), Lf (II up S) ψ (fun u => ∫ (y : Space), F M a y * u y * (op (KK nz n1 n) (co M a) (fun k => W k.1 k.2.2) (fun k => U k.1 k.2.1) u y - op (KK nz n1 n) (co M a) (fun k => U k.1 k.2.1) (fun k => W k.1 k.2.2) u y)) (∫ (x : Config N), G M a x * ψ x * Zf M a x)
  have L := (Lf.sum (LM n) fun M => Lf.sum (range na) fun a => (lz M a).sub (lfC (KK nz n1 n) (co M a) hψ hP ru rw')).add
    (Lf.sum (range nz) fun z => ((Lf.sum (LM n) fun C => lfE hψ.rapid hP ((hW z).r C) ((hW z).r C)).mul (if ty z = 0 then -1 else 0)).add
      ((Lf.sum (LM n1) fun C => lfE hψ.rapid hP ((hU z).r C) ((hU z).r C)).mul (if ty z = 0 then 0 else 1)))
  refine ⟨_, by unfold qO; simp only [bop_t nz n1 n]; exact L, ?_⟩
  clear L lz
  have nn : ∫ x, ψ x^2 = ⟪Fock.embed up ψ, Fock.embed up ψ⟫ := by rw [inner_embed hP hψ.rapid hψ.rapid]; /-> ⊢ ∫ (x : Config N), ψ x ^ 2 = ∫ (x : Config N), ψ x * ψ x -/ simp only [sq]
  rw [nn]; generalize Fock.embed up ψ = Ψ at *
  --> Ψ : Fock
  --> rep : ∀ (M : Ix) (a : ℕ), (Zf M a, dG (KK nz n1 n) (co M a) S (fun k => W k.1 k.2.2) (fun k => U k.1 k.2.1) Ψ - dG (KK nz n1 n) (co M a) S (fun k => U k.1 k.2.1) (fun k => W k.1 k.2.2) Ψ) ∈ RepS up
  --> nn : ∫ (x : Config N), ψ x ^ 2 = ⟪Ψ, Ψ⟫  ⊢ (long)
  obtain ⟨B, hB⟩ : ∃ B : Ix → ℕ → Fock, ∀ M a, dG (KK nz n1 n) (co M a) S (fun k => U k.1 k.2.1) (fun k => W k.1 k.2.2) Ψ = B M a := ⟨_, fun _ _ => rfl⟩
  obtain ⟨Z, hZ⟩ : ∃ Z : Ix → ℕ → Fock, ∀ M a, dG (KK nz n1 n) (co M a) S (fun k => W k.1 k.2.2) (fun k => U k.1 k.2.1) Ψ = B M a + Z M a := ⟨_, fun _ _ => (add_sub_cancel _ _).symm⟩
  have z0 (M a) : ⟪Ψ, Z M a⟫ = 0 := by
    rw [eq_sub_of_add_eq' (hZ M a).symm, ← hB, inner_sub_right, sub_eq_zero]
    --> ⊢ ⟪Ψ, dG (KK nz n1 n) (co M a) S (fun k => W k.1 k.2.2) (fun k => U k.1 k.2.1) Ψ⟫ = ⟪Ψ, dG (KK nz n1 n) (co M a) S (fun k => U k.1 k.2.1) (fun k => W k.1 k.2.2) Ψ⟫
    simp only [dG, inner_sum, real_inner_smul_right]; congr! 2; /-> x✝ : ℕ × Ix × Ix;  a✝ : x✝ ∈ KK nz n1 n  ⊢ ⟪Ψ, EE S (W x✝.1 x✝.2.2) (U x✝.1 x✝.2.1) Ψ⟫ = ⟪Ψ, EE S (U x✝.1 x✝.2.1) (W x✝.1 x✝.2.2) Ψ⟫ -/ rw [← EE_adj, real_inner_comm]
  simp only [hB, hZ, add_sub_cancel_left] at rep ⊢
  --> rep : ∀ (M : Ix) (a : ℕ), (Zf M a, Z M a) ∈ RepS up
  --> ⊢ ∑ x ∈ LM n, ∑ x_1 ∈ range na, ((∫ (x_2 : Config N), G x x_1 x_2 * ψ x_2 * Zf x x_1 x_2) - (⟪B x x_1 + Z x x_1, B x x_1 + Z x x_1⟫ - ⟪B x x_1, B x x_1⟫)) + ∑ i ∈ range nz, ((if ty i = 0 then -1 else 0) * ∑ i_1 ∈ LM n, ⟪EE S (W i i_1) (W i i_1) Ψ, Ψ⟫ + (if ty i = 0 then 0 else 1) * ∑ i_1 ∈ LM n1, ⟪EE S (U i i_1) (U i i_1) Ψ, Ψ⟫) - … * ⟪Ψ, Ψ⟫ ≤ …
  have rz (M a) : Rapid (Zf M a) := (rep M a).1
  have zz (M a b) : ∫ x, Zf M a x * Zf M b x = ⟪Z M a, Z M b⟫ := by
    rw [← inner_embed (rep M a).2.1 (rz M a) (rz M b)]; /-> ⊢ ⟪Fock.embed up (Zf M a, Z M a).1, Fock.embed up (Zf M b)⟫ = ⟪Z M a, Z M b⟫ -/ exact congrArg₂ _ (rep M a).2.2 (rep M b).2.2
  have rψ := hψ.rapid
  --> rψ : Rapid ψ
  have iq (M) (A : ℕ → ℕ → ℝ) : Integrable fun x => quad na A (Zf M · x) := (Rapid.sum _ fun a _ => .sum _ fun b _ => (rz M b).slow_mul ((rz M a).slow.mul (.const _))).integrable
  have eq (M) (A : ℕ → ℕ → ℝ) : ∫ x, quad na A (Zf M · x) = ∑ a ∈ range na, ∑ b ∈ range na, A a b * ⟪Z M a, Z M b⟫ := by
    simp only [quad, mul_comm _ (A _ _), mul_assoc]
    --> ⊢ ∫ (x : Config N), ∑ x_1 ∈ range na, ∑ x_2 ∈ range na, A x_1 x_2 * (Zf M x_1 x * Zf M x_2 x) = …
    rw [integral_finsetSum _ fun a _ => (Rapid.sum _ fun b _ => ((rz M a).mul_slow (rz M b).slow).const_mul _).integrable]
    --> ⊢ ∑ i ∈ range na, ∫ (a : Config N), ∑ i_1 ∈ range na, A i i_1 * (Zf M i a * Zf M i_1 a) = …
    congr! 1 with a
    --> a : ℕ;  a✝ : a ∈ range na
    --> ⊢ ∫ (a_1 : Config N), ∑ i ∈ range na, A a i * (Zf M a a_1 * Zf M i a_1) = ∑ b ∈ range na, A a b * ⟪Z M a, Z M b⟫
    rw [integral_finsetSum _ fun b _ => (((rz M a).mul_slow (rz M b).slow).const_mul _).integrable]; /-> ⊢ ∑ i ∈ range na, ∫ (a_1 : Config N), A a i * (Zf M a a_1 * Zf M i a_1) = ∑ b ∈ range na, A a b * ⟪Z M a, Z M b⟫ -/ simp only [integral_const_mul, zz]
  have h1 : 2 * ∑ M ∈ LM n, ∑ a ∈ range na, ∫ x, G M a x * ψ x * Zf M a x ≤ (∫ x, X x * ψ x^2) + ∑ M ∈ LM n, ∫ x, quad na (D M.1) (Zf M · x) := by
    have i (M a) := ((rz M a).slow_mul ((hG M a).mul hψ.slow)).integrable
    --> i : ∀ (M : Ix) (a : ℕ), Integrable (fun x => G M a x * ψ x * Zf M a x) volume
    have i2 (M) := integrable_finsetSum (range na) fun a _ => i M a
    --> i2 : ∀ (M : Ix), Integrable (fun a => ∑ i ∈ range na, G M i a * ψ a * Zf M i a) volume
    have i3 := ((rψ.pow 2).slow_mul hX).integrable
    --> i3 : Integrable (fun x => X x * ψ x ^ 2) volume
    simp only [← fun M => integral_finsetSum (range na) fun a _ => i M a]
    --> ⊢ 2 * ∑ x ∈ LM n, ∫ (a : Config N), ∑ i ∈ range na, G x i a * ψ a * Zf x i a ≤ …
    rw [← integral_finsetSum _ fun M _ => i2 M, ← integral_finsetSum _ fun M _ => iq M _, ← integral_const_mul, ← integral_add i3 (integrable_finsetSum _ fun M _ => iq M _)]
    --> ⊢ ∫ (a : Config N), 2 * ∑ i ∈ LM n, ∑ i_1 ∈ range na, G i i_1 a * ψ a * Zf i i_1 a ≤ ∫ (a : Config N), X a * ψ a ^ 2 + ∑ i ∈ LM n, quad na (D i.fst) fun x => Zf i x a
    refine integral_mono ((integrable_finsetSum _ fun M _ => i2 M).const_mul _) (i3.add (integrable_finsetSum _ fun M _ => iq M _)) fun x => ?_
    --> x : Config N
    --> ⊢ 2 * ∑ i ∈ LM n, ∑ i_1 ∈ range na, G i i_1 x * ψ x * Zf i i_1 x ≤ X x * ψ x ^ 2 + ∑ i ∈ LM n, quad na (D i.fst) fun x_1 => Zf i x_1 x
    have := ons x (-ψ x) (Zf · · x)
    --> this : 0 ≤ X x * (-ψ x) ^ 2 + 2 * ∑ M ∈ LM n, ∑ a ∈ range na, G M a x * -ψ x * Zf M a x + ∑ M ∈ LM n, quad na (D M.fst) fun x2 => Zf M x2 x
    simp only [mul_neg, neg_mul, sum_neg_distrib] at this; dsimp only; /-> this : 0 ≤ X x * (-ψ x) ^ 2 + -(2 * ∑ x_1 ∈ LM n, ∑ x_2 ∈ range na, G x_1 x_2 x * ψ x * Zf x_1 x_2 x) + … -/ linarith
  let Φ (z : ℕ) (M : Ix) := ∑ a ∈ range na, g M.1 a z • Z M a
  have h2 : ∑ z ∈ range nz, 2 * ρ z * ∑ M ∈ LM n, ⟪Φ z M, Φ z M⟫ ≤ ∑ M ∈ LM n, (∑ a ∈ range na, ⟪Z M a, Z M a⟫ - (∫ x, quad na (D M.1) (Zf M · x))/2) := by
    simp only [mul_sum]; rw [sum_comm]; refine sum_le_sum fun M hM => ?_
    --> M : Ix;  hM : M ∈ LM n
    --> ⊢ ∑ x ∈ range nz, 2 * ρ x * ⟪Φ x M, Φ x M⟫ ≤ ∑ a ∈ range na, ⟪Z M a, Z M a⟫ - …
    have := (integral_nonneg fun x => quad_nonneg (hD M.1 (ltn hM)) (Zf M · x)).trans_eq (eq M _)
    --> this : 0 ≤ ∑ a ∈ range na, ∑ b ∈ range na, ((if a = b then 1 else 0) - D M.fst a b / 2 - ∑ z ∈ range nz, 2 * ρ z * (g M.fst a z * g M.fst b z)) * ⟪Z M a, Z M b⟫
    simp only [sub_mul, sum_sub_distrib, sub_nonneg, sum_mul] at this
    --> this : ∑ x ∈ range na, ∑ x_1 ∈ range na, ∑ i ∈ range nz, 2 * ρ i * (g M.fst x i * g M.fst x_1 i) * ⟪Z M x, Z M x_1⟫ ≤ ∑ x ∈ range na, ∑ x_1 ∈ range na, (if x = x_1 then 1 else 0) * ⟪Z M x, Z M x_1⟫ - ∑ x ∈ range na, ∑ x_1 ∈ range na, D M.fst x x_1 / 2 * ⟪Z M x, Z M x_1⟫
    convert! this using 1
    --> ⊢ … = ∑ x ∈ range na, ∑ x_1 ∈ range na, ∑ i ∈ range nz, 2 * ρ i * (g M.fst x i * g M.fst x_1 i) * ⟪Z M x, Z M x_1⟫
    · simp only [Φ, inss, mul_sum, mul_assoc]; rw [sum_comm]; congr! 1; /-> a✝ : x✝ ∈ range na  ⊢ ∑ x ∈ range nz, ∑ x_1 ∈ range na, 2 * (ρ x * (g M.fst x✝ x * (g M.fst x_1 x * ⟪Z M x✝, Z M x_1⟫))) = ∑ x ∈ range na, ∑ x_1 ∈ range nz, 2 * (ρ x_1 * (g M.fst x✝ x_1 * (g M.fst x x_1 * ⟪Z M x✝, Z M x⟫))) -/ exact sum_comm
    --> ⊢ … = ∑ x ∈ range na, ∑ x_1 ∈ range na, (if x = x_1 then 1 else 0) * ⟪Z M x, Z M x_1⟫ - ∑ x ∈ range na, ∑ x_1 ∈ range na, D M.fst x x_1 / 2 * ⟪Z M x, Z M x_1⟫
    · simp only [eq, sum_div, div_mul_eq_mul_div]; congr 1; /-> ⊢ ∑ a ∈ range na, ⟪Z M a, Z M a⟫ = … -/ exact sum_congr rfl fun a ha => by simp [mem_range.1 ha]
  have h3 : ∑ M ∈ LM n, ∑ a ∈ range na, ⟪B M a, Z M a⟫ = ∑ z ∈ range nz, ∑ M ∈ LM n, ∑ A ∈ LM n1, ∑ C ∈ LM n, Gm M A C * ⟪EE S (U z A) (W z C) Ψ, Φ z M⟫ := by
    rw [sum_comm (s := range nz)]; congr! 1 with M
    --> M : Ix;  a✝ : M ∈ LM n
    --> ⊢ ∑ a ∈ range na, ⟪B M a, Z M a⟫ = ∑ x ∈ range nz, ∑ A ∈ LM n1, ∑ C ∈ LM n, Gm M A C * ⟪EE S (U x A) (W x C) Ψ, Φ x M⟫
    simp only [← hB, dG, sum_inner]; rw [sum_comm]
    --> ⊢ ∑ y ∈ KK nz n1 n, ∑ x ∈ range na, ⟪co M x y • EE S (U y.1 y.2.1) (W y.1 y.2.2) Ψ, Z M x⟫ = …
    simp only [KK, sum_product, Φ, inner_sum, real_inner_smul_left, real_inner_smul_right, mul_sum, co]; congr! 4; /-> a✝³ : x✝³ ∈ range nz;  a✝² : x✝² ∈ LM n1;  a✝¹ : x✝¹ ∈ LM n;  a✝ : x✝ ∈ range na  ⊢ g M.fst x✝ x✝³ * Gm M x✝² x✝¹ * ⟪EE S (U x✝³ x✝²) (W x✝³ x✝¹) Ψ, Z M x✝⟫ = Gm M x✝² x✝¹ * (g M.fst x✝ x✝³ * ⟪EE S (U x✝³ x✝²) (W x✝³ x✝¹) Ψ, Z M x✝⟫) -/ ring
  have h4 (z) : ((if ty z = 0 then -1 else 0) * ∑ C ∈ LM n, ⟪EE S (W z C) (W z C) Ψ, Ψ⟫ + (if ty z = 0 then 0 else 1) * ∑ A ∈ LM n1, ⟪EE S (U z A) (U z A) Ψ, Ψ⟫) ≤
      2 * (∑ M ∈ LM n, ∑ A ∈ LM n1, ∑ C ∈ LM n, Gm M A C * ⟪EE S (U z A) (W z C) Ψ, Φ z M⟫) + 2 * ρ z * (∑ M ∈ LM n, ⟪Φ z M, Φ z M⟫) + (if ty z = 0 then 0 else 2 * ∑ A ∈ LM n1, nu z A.1) * ⟪Ψ,Ψ⟫ := by
    obtain ⟨s, t, hst, rfl⟩ := card_eq_two.1 hS
    --> s t : ℕ;  hst : s ≠ t;  hS : #{s, t} = 2;  hk : ∀ (M : Ix) (a : ℕ), ∀ j ∈ II up {s, t}, …
    --> hB : ∀ (M : Ix) (a : ℕ), dG (KK nz n1 n) (co M a) {s, t} (fun k => U k.1 k.2.1) (fun k => W k.1 k.2.2) Ψ = B M a
    --> hZ : ∀ (M : Ix) (a : ℕ), dG (KK nz n1 n) (co M a) {s, t} (fun k => W k.1 k.2.2) (fun k => U k.1 k.2.1) Ψ = B M a + Z M a
    --> h3 : … = ∑ z ∈ range nz, ∑ M ∈ LM n, ∑ A ∈ LM n1, ∑ C ∈ LM n, Gm M A C * ⟪EE {s, t} (U z A) (W z C) Ψ, Φ z M⟫
    --> ⊢ (if ty z = 0 then -1 else 0) * ∑ C ∈ LM n, ⟪EE {s, t} (W z C) (W z C) Ψ, Ψ⟫ + (if ty z = 0 then 0 else 1) * ∑ A ∈ LM n1, ⟪EE {s, t} (U z A) (U z A) Ψ, Ψ⟫ ≤ 2 * ∑ M ∈ LM n, ∑ A ∈ LM n1, ∑ C ∈ LM n, Gm M A C * ⟪EE {s, t} (U z A) (W z C) Ψ, Φ z M⟫ + … + …
    simp only [hρ, EE, sum_pair hst, inner_add_left, mul_add, sum_add_distrib, inner_create]
    split_ifs
    --> h✝ : ty z = 0  ⊢ (long)
    · have c (s) := sphCS n n1 n (fun C => -destroy s (W z C) Ψ) (Φ z) (fun A => destroy s (U z A)) (nu z) fun y Φ => (le_add_of_nonneg_left real_inner_self_nonneg).trans ((hU z).bd s y Φ).le
      --> c : ∀ (s : ℕ), 2 * ∑ M ∈ LM n, ∑ A ∈ LM n1, ∑ C ∈ LM n, Gm M A C * ⟪-(destroy s (W z C)) Ψ, (destroy s (U z A)) (Φ z M)⟫ ≤ ∑ C ∈ LM n, ⟪-(destroy s (W z C)) Ψ, -(destroy s (W z C)) Ψ⟫ + (∑ l ∈ range n1, nu z l * cg l l 0) * ∑ M ∈ LM n, ⟪Φ z M, Φ z M⟫
      --> ⊢ (long)
      simp only [inner_neg_left, inner_neg_right, neg_neg, mul_neg, sum_neg_distrib] at c
      --> c : ∀ (s : ℕ), -(2 * ∑ x ∈ LM n, ∑ x_1 ∈ LM n1, ∑ x_2 ∈ LM n, Gm x x_1 x_2 * ⟪(destroy s (W z x_2)) Ψ, (destroy s (U z x_1)) (Φ z x)⟫) ≤ ∑ x ∈ LM n, ⟪(destroy s (W z x)) Ψ, (destroy s (W z x)) Ψ⟫ + …
      --> ⊢ (long)
      linarith [c s, c t]
    --> h✝ : ¬ty z = 0  ⊢ (long)
    · have c (s) := sphCS n n n1 (fun C => create s (U z C) Ψ) (Φ z) (fun A => create s (W z A)) (nw z) fun y Φ => (le_add_of_nonneg_right real_inner_self_nonneg).trans ((hW z).bd s y Φ).le
      --> c : ∀ (s : ℕ), 2 * ∑ M ∈ LM n, ∑ A ∈ LM n, ∑ C ∈ LM n1, Gm M A C * ⟪(create s (U z C)) Ψ, (create s (W z A)) (Φ z M)⟫ ≤ ∑ C ∈ LM n1, ⟪(create s (U z C)) Ψ, (create s (U z C)) Ψ⟫ + (∑ l ∈ range n, nw z l * cg l l 0) * ∑ M ∈ LM n, ⟪Φ z M, Φ z M⟫
      --> ⊢ (long)
      have p0 (M) : ⟪Ψ, Φ z M⟫ = 0 := by simp [Φ, inner_sum, real_inner_smul_right, z0]
      have e : ∑ A ∈ LM n1, ov (U z A) (U z A) = ∑ A ∈ LM n1, nu z A.1 := sum_congr rfl fun A h => by simp [(hU z).o A h A h]
      have sw (M) (f : Ix → Ix → ℝ) : ∑ A ∈ LM n, ∑ C ∈ LM n1, Gm M A C * f A C = ∑ C ∈ LM n1, ∑ A ∈ LM n, Gm M C A * f A C := by rw [sum_comm]; congr! 2; /-> a✝¹ : x✝¹ ∈ LM n1;  a✝ : x✝ ∈ LM n  ⊢ Gm M x✝ x✝¹ * f x✝ x✝¹ = Gm M x✝¹ x✝ * f x✝ x✝¹ -/ rw [Gm_c]
      simp only [car _ ((hU z).r _) ((hW z).r _), car _ ((hU z).r _) ((hU z).r _), p0, mul_zero, zero_sub, mul_neg, sum_neg_distrib, sum_sub_distrib, ← sum_mul, e, sw] at c
      --> c : ∀ (s : ℕ), -(2 * ∑ x ∈ LM n, ∑ C ∈ LM n1, ∑ A ∈ LM n, Gm x C A * ⟪(destroy s (W z A)) Ψ, (destroy s (U z C)) (Φ z x)⟫) ≤ (∑ A ∈ LM n1, nu z A.fst) * ⟪Ψ, Ψ⟫ - ∑ x ∈ LM n1, ⟪(destroy s (U z x)) Ψ, (destroy s (U z x)) Ψ⟫ + …
      --> ⊢ (long)
      linarith [c s, c t]
  have h5 := sum_le_sum fun z (_ : z ∈ range nz) => h4 z
  --> h5 : ∑ i ∈ range nz, ((if ty i = 0 then -1 else 0) * ∑ C ∈ LM n, ⟪EE S (W i C) (W i C) Ψ, Ψ⟫ + (if ty i = 0 then 0 else 1) * ∑ A ∈ LM n1, ⟪EE S (U i A) (U i A) Ψ, Ψ⟫) ≤ ∑ i ∈ range nz, (2 * ∑ M ∈ LM n, ∑ A ∈ LM n1, ∑ C ∈ LM n, Gm M A C * ⟪EE S (U i A) (W i C) Ψ, Φ i M⟫ + 2 * ρ i * ∑ M ∈ LM n, ⟪Φ i M, Φ i M⟫ + (if ty i = 0 then 0 else 2 * ∑ A ∈ LM n1, nu i A.fst) * ⟪Ψ, Ψ⟫)
  simp only [sum_add_distrib, ← mul_sum, ← sum_mul] at h5
  --> h5 : ∑ x ∈ range nz, (if ty x = 0 then -1 else 0) * ∑ C ∈ LM n, ⟪EE S (W x C) (W x C) Ψ, Ψ⟫ + ∑ x ∈ range nz, (if ty x = 0 then 0 else 1) * ∑ A ∈ LM n1, ⟪EE S (U x A) (U x A) Ψ, Ψ⟫ ≤ 2 * ∑ i ∈ range nz, … + ∑ x ∈ range nz, 2 * ρ x * ∑ M ∈ LM n, ⟪Φ x M, Φ x M⟫ + (∑ i ∈ range nz, if ty i = 0 then 0 else 2 * ∑ A ∈ LM n1, nu i A.fst) * ⟪Ψ, Ψ⟫
  simp only [real_inner_add_add_self, sum_add_distrib, sum_sub_distrib, ← mul_sum, ← sum_div] at h2 ⊢
  --> h2 : … ≤ ∑ x ∈ LM n, ∑ a ∈ range na, ⟪Z x a, Z x a⟫ - (∑ i ∈ LM n, ∫ (x : Config N), quad na (D i.fst) fun x_1 => Zf i x_1 x) / 2
  --> ⊢ (long)
  linarith
lemma fill (hψ : Test ψ) (hP : LPauli up ψ) (hS : S.card = 2) {f} (hf : Rapid f) : ⟪EE S f f (Fock.embed up ψ), Fock.embed up ψ⟫ ≤ 2 * ov f f * ∫ x, ψ x^2 := by
  have c (s) := real_inner_self_nonneg.trans_eq (car s hf hf (Fock.embed up ψ) (Fock.embed up ψ))
  --> c : ∀ (s : ℕ), 0 ≤ ov f f * ⟪Fock.embed up ψ, Fock.embed up ψ⟫ - ⟪(destroy s f) (Fock.embed up ψ), (destroy s f) (Fock.embed up ψ)⟫
  obtain ⟨s, t, hst, rfl⟩ := card_eq_two.1 hS
  --> s t : ℕ;  hst : s ≠ t;  hS : #{s, t} = 2
  --> ⊢ ⟪EE {s, t} f f (Fock.embed up ψ), Fock.embed up ψ⟫ ≤ 2 * ov f f * ∫ (x : Config N), ψ x ^ 2
  simp only [inner_embed hP hψ.rapid hψ.rapid, ← sq] at c
  --> c : ∀ (s : ℕ), 0 ≤ (ov f f * ∫ (x : Config N), ψ x ^ 2) - …
  simp only [EE, sum_pair hst, inner_add_left, inner_create]; /-> ⊢ ⟪(destroy s f) (Fock.embed up ψ), (destroy s f) (Fock.embed up ψ)⟫ + ⟪(destroy t f) (Fock.embed up ψ), (destroy t f) (Fock.embed up ψ)⟫ ≤ … -/ linarith [c s, c t]
def AtomB (V : Space → ℝ) (n na : ℕ) (F : Ix → ℕ → Space → ℝ) (D : ℕ → ℕ → ℕ → ℝ) (E : ℝ) (c : Space) : Prop :=
  ∀ {N} {up : Fin N → ℕ} {ψ} {S : Finset ℕ}, Test ψ → LPauli up ψ → S.card = 2 → ∀ (G : Ix → ℕ → Config N → ℝ) (X : Config N → ℝ),
    (∀ M a, Slow (G M a)) → Slow X → (∀ M a, ∀ j ∈ II up S, ∀ x, ∃ k, ∀ y, G M a (Function.update x j y) = F M a (y-c) + k) →
    (∀ x (t : ℝ) (d : Ix → ℕ → ℝ), 0 ≤ X x * t^2 + 2 * (∑ M ∈ LM n, ∑ a ∈ range na, G M a x * t * d M a) + ∑ M ∈ LM n, quad na (D M.1) (d M)) →
    0 ≤ E * (∫ x, ψ x^2) + ∑ j ∈ II up S, ((∫ x, gradSqOf j ψ x)/2 + ∫ x, V (x j - c) * ψ x^2) + (∫ x, X x * ψ x^2)/2
lemma AtomB.shift {V n na F D E} (h : AtomB V n na F D E 0) (c) : AtomB V n na F D E c := by
  intro N up ψ S hψ hP hS G X hG hX hk ons
  --> N : ℕ;  up : Fin N → ℕ;  ψ : Config N → ℝ;  S : Finset ℕ;  hψ : Test ψ;  hP : LPauli up ψ
  --> hS : #S = 2;  G : Ix → ℕ → Config N → ℝ;  X : Config N → ℝ;  hG : ∀ (M : Ix) (a : ℕ), Slow (G M a)
  --> hX : Slow X
  --> hk : ∀ (M : Ix) (a : ℕ), ∀ j ∈ II up S, ∀ (x : Fin N → Space), ∃ k, ∀ (y : Space), G M a (Function.update x j y) = F M a (y - c) + k
  --> ons : ∀ (x : Config N) (t : ℝ) (d : Ix → ℕ → ℝ), 0 ≤ X x * t ^ 2 + 2 * ∑ M ∈ LM n, ∑ a ∈ range na, G M a x * t * d M a + ∑ M ∈ LM n, quad na (D M.fst) (d M)
  --> ⊢ 0 ≤ (E * ∫ (x : Config N), ψ x ^ 2) + ∑ j ∈ II up S, ((∫ (x : Config N), gradSqOf j ψ x) / 2 + ∫ (x : Config N), V (x j - c) * ψ x ^ 2) + (∫ (x : Config N), X x * ψ x ^ 2) / 2
  let C : Config N := fun _ => c
  have t : Tempered fun x : Config N => x + C := Tempered.id.add (.const C)
  have := h (up := up) (ψ := fun x => ψ (x+C)) ⟨hψ.smooth.comp (by fun_prop), hψ.compact.comp_homeomorph (Homeomorph.addRight C)⟩
    (fun i j a b x => hP i j a b (x+C)) hS (fun M a x => G M a (x+C)) (fun x => X (x+C)) (fun M a => (hG M a).comp t) (hX.comp t)
    (fun M a j hj x => (hk M a j hj (x+C)).imp fun k hk y => by
      --> M : Ix;  a : ℕ;  j : Fin N;  hj : j ∈ II up S;  x : Fin N → Space;  k : ℝ
      --> hk : ∀ (y : Space), G M a (Function.update (x + C) j y) = F M a (y - c) + k;  y : Space
      --> ⊢ G M a (Function.update x j y + C) = F M a (y - 0) + k
      convert hk (y+c) using 2
      --> ⊢ Function.update x j y + C = Function.update (x + C) j (y + c)
      · funext i; /-> i : Fin N  ⊢ (Function.update x j y + C) i = Function.update (x + C) j (y + c) i -/ by_cases h : i = j <;> simp [h, C]
      --> ⊢ F M a (y - 0) = F M a (y + c - c)
      · simp) (fun x => ons (x+C))
  --> this : 0 ≤ (E * ∫ (x : Config N), ψ (x + C) ^ 2) + ∑ j ∈ II up S, ((∫ (x : Config N), gradSqOf j (fun x => ψ (x + C)) x) / 2 + ∫ (x : Config N), V (x j - 0) * ψ (x + C) ^ 2) + (∫ (x : Config N), X (x + C) * ψ (x + C) ^ 2) / 2
  convert this using 1
  --> ⊢ … = (E * ∫ (x : Config N), ψ (x + C) ^ 2) + ∑ j ∈ II up S, ((∫ (x : Config N), gradSqOf j (fun x => ψ (x + C)) x) / 2 + ∫ (x : Config N), V (x j - 0) * ψ (x + C) ^ 2) + (∫ (x : Config N), X (x + C) * ψ (x + C) ^ 2) / 2
  congr 1; congr 1
  --> ⊢ E * ∫ (x : Config N), ψ x ^ 2 = E * ∫ (x : Config N), ψ (x + C) ^ 2
  · rw [← integral_add_right_eq_self _ C]
  --> ⊢ ∑ j ∈ II up S, ((∫ (x : Config N), gradSqOf j ψ x) / 2 + ∫ (x : Config N), V (x j - c) * ψ x ^ 2) = ∑ j ∈ II up S, ((∫ (x : Config N), gradSqOf j (fun x => ψ (x + C)) x) / 2 + ∫ (x : Config N), V (x j - 0) * ψ (x + C) ^ 2)
  · congr! 2
    --> x✝ : Fin N;  a✝ : x✝ ∈ II up S
    --> ⊢ (∫ (x : Config N), gradSqOf x✝ ψ x) / 2 = (∫ (x : Config N), gradSqOf x✝ (fun x => ψ (x + C)) x) / 2
    · rw [← integral_add_right_eq_self _ C]; /-> ⊢ (∫ (x : Config N), gradSqOf x✝ ψ (x + C) ∂volume) / 2 = … -/ simp only [gradSqOf, pd, fderiv_comp_add_right]
    --> x✝ : Fin N;  a✝ : x✝ ∈ II up S
    --> ⊢ ∫ (x : Config N), V (x x✝ - c) * ψ x ^ 2 = ∫ (x : Config N), V (x x✝ - 0) * ψ (x + C) ^ 2
    · rw [← integral_add_right_eq_self _ C]; /-> ⊢ ∫ (x : Config N), V ((x + C) x✝ - c) * ψ (x + C) ^ 2 ∂volume = ∫ (x : Config N), V (x x✝ - 0) * ψ (x + C) ^ 2 -/ simp [C]
  --> ⊢ (∫ (x : Config N), X x * ψ x ^ 2) / 2 = (∫ (x : Config N), X (x + C) * ψ (x + C) ^ 2) / 2
  · rw [← integral_add_right_eq_self _ C]
lemma lfH (hψ : Test ψ) {V} (hV : Weight V) (I) : Lf I ψ (fun u => (∫ y, gradSq u y)/2 + ∫ y, V y * u y^2) (∑ j ∈ I, ((∫ x, gradSqOf j ψ x)/2 + ∫ x, V (x j) * ψ x^2)) :=
  ⟨_, fun j _ => by simpa using ((lifts_gradSq hψ j (.const 1)).div_const 2).add ((one j).lifts_mean hψ.rapid hV), rfl⟩
end QM
end
end

-- Module Stp
section
noncomputable section
namespace QM
open Real Finset Numerics
open scoped RealInnerProductSpace
set_option maxHeartbeats 1000000
structure Msh where
  e : ℕ → ℝ
  n : ℕ
  z : e 0 = 0
  lt : ∀ i < n, e i < e (i+1)
def hat (y : Space) : Space := ‖y‖⁻¹ • y
lemma hat_n {y : Space} (h : y ≠ 0) : ‖hat y‖ = 1 := by simp [hat, norm_smul, h]
lemma hat_le (y : Space) : ‖hat y‖ ≤ 1 := by
  by_cases h : y = 0
  · simp [hat, h]
  · exact (hat_n h).le
lemma slow_hat {H : Space → ℝ} (h : Measurable H) (c : ContinuousOn H (Metric.closedBall 0 1)) : Slow fun y => H (hat y) := by
  obtain ⟨C, hC⟩ := (isCompact_closedBall (0:Space) 1).exists_bound_of_continuousOn c
  --> C : ℝ;  hC : ∀ x ∈ Metric.closedBall 0 1, ‖H x‖ ≤ C
  exact .of_bounded (h.comp (by unfold hat; fun_prop)) C fun y => hC _ (by simpa using hat_le y)
lemma slow_Ph {E : Type} [NormedAddCommGroup E] [NormedSpace ℝ E] [MeasurableSpace E] [BorelSpace E] (L) {s r : E → ℝ} (hs : Measurable s) (hr : Measurable r) {a : ℝ} (ha : 0 < a) (h : ∀ x, a ≤ s x) : Slow fun x => Ph L (s x) (r x) := by
  have b := (boys_antitone L).measurable
  --> b : Measurable (boys L)
  refine .of_bounded (by simp only [Ph_eq]; exact .mul (by fun_prop) (b.comp (by fun_prop))) (Ph L a 0) fun x => ?_
  --> x : E  ⊢ |Ph L (s x) (r x)| ≤ Ph L a 0
  have p := ha.trans_le (h x)
  --> p : 0 < s x
  rw [abs_of_nonneg (Ph_nn L p _)]; refine (Ph_le L p _).trans ?_
  --> ⊢ Ph L (s x) 0 ≤ Ph L a 0
  simp [Ph_eq, boys_at_zero]; /-> ⊢ 2 / √π / (√(s x) * s x ^ L) * (2 * ↑L + 1)⁻¹ ≤ 2 / √π / (√a * a ^ L) * (2 * ↑L + 1)⁻¹ -/ gcongr <;> exact h x
namespace Msh
variable (m : Msh) {r : ℝ} {i j : ℕ}
lemma mono (h : i ≤ j) (k : j ≤ m.n) : m.e i ≤ m.e j := by
  induction j, h using Nat.le_induction with
  --> k : i ≤ m.n  ⊢ m.e i ≤ m.e i
  | base => rfl
  --> ih : j ≤ m.n → m.e i ≤ m.e j;  k : j + 1 ≤ m.n  ⊢ m.e i ≤ m.e (j + 1)
  | succ j _ ih => exact (ih (by omega)).trans (m.lt j k).le
lemma nn (h : i ≤ m.n) : 0 ≤ m.e i := m.z ▸ m.mono (Nat.zero_le _) h
lemma ex (r : ℝ) : ∃ i, r ≤ m.e (i+1) ∨ i = m.n := ⟨_, .inr rfl⟩
def ix (r : ℝ) : ℕ := Nat.find (m.ex r)
lemma ix_le (r) : m.ix r ≤ m.n := Nat.find_le (.inr rfl)
lemma ix_hi (h : m.ix r < m.n) : r ≤ m.e (m.ix r+1) := (Nat.find_spec (m.ex r)).resolve_right h.ne
lemma ix_lo (h : 0 < r) : m.e (m.ix r) < r := by
  cases k : m.ix r with
  --> k : m.ix r = 0  ⊢ m.e 0 < r
  | zero => rwa [m.z]
  --> i : ℕ;  k : m.ix r = i + 1  ⊢ m.e (i + 1) < r
  | succ i => exact not_le.1 fun a => Nat.find_min (m.ex r) (show i < m.ix r by omega) (.inl a)
lemma ix_ge (h : i ≤ m.n) (a : m.e i < r) : i ≤ m.ix r := not_lt.1 fun k => by linarith [m.ix_hi (k.trans_le h), m.mono (show m.ix r+1 ≤ i from k) h]
lemma ix_eq (h : i < m.n) (a : r ∈ Set.Ioc (m.e i) (m.e (i+1))) : m.ix r = i := le_antisymm (Nat.find_le (.inl a.2)) (m.ix_ge h.le a.1)
lemma ix_out (a : m.e m.n < r) : m.ix r = m.n := le_antisymm (m.ix_le _) (m.ix_ge le_rfl a)
@[fun_prop] lemma ix_m : Measurable m.ix := measurable_find _ fun _ => measurableSet_Iic.union (.const _)
lemma ms (F : ℕ → ℝ) : Measurable fun r => F (m.ix r) := (measurable_of_countable F).comp m.ix_m
lemma slow {E : Type} [NormedAddCommGroup E] [NormedSpace ℝ E] [MeasurableSpace E] [BorelSpace E] {ρ : E → ℝ} (hρ : Measurable ρ) (F : ℕ → E → ℝ) (h : ∀ i ≤ m.n, Slow (F i)) : Slow fun y => F (m.ix (ρ y)) y := by
  convert Slow.sum (range (m.n+1)) fun i hi => (h i (by grind)).indicator ((m.ix_m.comp hρ) (measurableSet_singleton i)) using 2
  --> x✝ : E  ⊢ F (m.ix (ρ x✝)) x✝ = ∑ i ∈ range (m.n + 1), (m.ix ∘ ρ ⁻¹' {i}).indicator (F i) x✝
  simp [Set.indicator, m.ix_le]
def stp (F : ℕ → ℝ) (r : ℝ) := if m.ix r < m.n then F (m.ix r) else 0
def vol (i : ℕ) := (m.e (i+1)^3 - m.e i^3)/3
def mid (i : ℕ) := (m.e i + m.e (i+1))/2
lemma stp_r (F) : Rapid fun y : Space => m.stp F ‖y‖ := by
  have s := m.slow (E := Space) measurable_norm (fun i _ => if i < m.n then F i else 0) fun _ _ => .const _
  --> s : Slow fun y => if m.ix ‖y‖ < m.n then F (m.ix ‖y‖) else 0
  have n := m.nn le_rfl
  --> n : 0 ≤ m.e m.n
  refine ⟨s.measurable, fun k => ⟨(1+m.e m.n)^k * ∑ i ∈ range m.n, |F i|, fun y => ?_⟩⟩
  --> k : ℕ;  y : Space  ⊢ (1 + ‖y‖) ^ k * |m.stp F ‖y‖| ≤ (1 + m.e m.n) ^ k * ∑ i ∈ range m.n, |F i|
  unfold stp; split_ifs with h
  --> h : m.ix ‖y‖ < m.n  ⊢ (1 + ‖y‖) ^ k * |F (m.ix ‖y‖)| ≤ (1 + m.e m.n) ^ k * ∑ i ∈ range m.n, |F i|
  · gcongr
    --> ⊢ ‖y‖ ≤ m.e m.n
    · exact (m.ix_hi h).trans (m.mono h le_rfl)
    --> ⊢ |F (m.ix ‖y‖)| ≤ ∑ i ∈ range m.n, |F i|
    · exact single_le_sum (f := fun i => |F i|) (by simp) (mem_range.2 h)
  --> h : ¬m.ix ‖y‖ < m.n  ⊢ (1 + ‖y‖) ^ k * |0| ≤ (1 + m.e m.n) ^ k * ∑ i ∈ range m.n, |F i|
  · simp; /-> ⊢ 0 ≤ (1 + m.e m.n) ^ k * ∑ i ∈ range m.n, |F i| -/ positivity
lemma split {g : ℝ → ℝ} (h : IntegrableOn g (Set.Ioi 0)) : ∫ r in Set.Ioi 0, g r = (∑ i ∈ range m.n, ∫ r in m.e i..m.e (i+1), g r) + ∫ r in Set.Ioi (m.e m.n), g r := by
  rw [intervalIntegral.sum_integral_adjacent_intervals fun i hi => (intervalIntegrable_iff_integrableOn_Ioc_of_le (m.lt i hi).le).2 (h.mono_set fun r a => (m.nn hi.le).trans_lt a.1), m.z,
    intervalIntegral.integral_interval_add_Ioi h (h.mono_set (Set.Ioi_subset_Ioi (m.nn le_rfl)))]
lemma int_stp (F) {g : ℝ → ℝ} (h : Continuous g) : ∫ r in Set.Ioi 0, m.stp F r * g r = ∑ i ∈ range m.n, F i * ∫ r in m.e i..m.e (i+1), g r := by
  rw [setIntegral_congr_fun measurableSet_Ioi (g := fun r => ∑ i ∈ range m.n, (Set.Ioc (m.e i) (m.e (i+1))).indicator (fun r => F i * g r) r),
    integral_finsetSum _ fun i _ => ((h.const_mul (F i)).integrableOn_Ioc.integrable_indicator measurableSet_Ioc).integrableOn]
  --> ⊢ ∑ i ∈ range m.n, ∫ (a : ℝ) in Set.Ioi 0, (Set.Ioc (m.e i) (m.e (i + 1))).indicator (fun x => F i * g x) a ∂volume = …
  · refine sum_congr rfl fun i hi => ?_
    --> i : ℕ;  hi : i ∈ range m.n
    --> ⊢ ∫ (a : ℝ) in Set.Ioi 0, (Set.Ioc (m.e i) (m.e (i + 1))).indicator (fun x => F i * g x) a ∂volume = F i * ∫ (r : ℝ) in m.e i..m.e (i + 1), g r
    rw [mem_range] at hi
    --> hi : i < m.n
    rw [setIntegral_indicator measurableSet_Ioc, Set.inter_eq_right.2 (show Set.Ioc (m.e i) (m.e (i+1)) ⊆ Set.Ioi 0 from fun r a => (m.nn hi.le).trans_lt a.1), integral_const_mul, intervalIntegral.integral_of_le (m.lt i hi).le]
  --> ⊢ Set.EqOn (fun r => m.stp F r * g r) (fun r => ∑ i ∈ range m.n, (Set.Ioc (m.e i) (m.e (i + 1))).indicator (fun r => F i * g r) r) (Set.Ioi 0)
  · intro r hr
    --> r : ℝ;  hr : r ∈ Set.Ioi 0  ⊢ (fun r => m.stp F r * g r) r = … r
    dsimp only
    --> ⊢ m.stp F r * g r = ∑ i ∈ range m.n, (Set.Ioc (m.e i) (m.e (i + 1))).indicator (fun r => F i * g r) r
    rw [sum_congr rfl (g := fun i => if m.ix r = i then F i * g r else 0)]
    --> ⊢ m.stp F r * g r = ∑ i ∈ range m.n, if m.ix r = i then F i * g r else 0
    · simp [stp]
    --> ⊢ ∀ x ∈ range m.n, (Set.Ioc (m.e x) (m.e (x + 1))).indicator (fun r => F x * g r) r = if m.ix r = x then F x * g r else 0
    intro i hi; rw [mem_range] at hi
    --> i : ℕ;  hi : i < m.n
    --> ⊢ (Set.Ioc (m.e i) (m.e (i + 1))).indicator (fun r => F i * g r) r = if m.ix r = i then F i * g r else 0
    rw [Set.indicator_apply]; /-> ⊢ (if r ∈ Set.Ioc (m.e i) (m.e (i + 1)) then F i * g r else 0) = if m.ix r = i then F i * g r else 0 -/ exact if_congr ⟨m.ix_eq hi, by rintro rfl; exact ⟨m.ix_lo hr, m.ix_hi hi⟩⟩ rfl rfl
lemma sph_r (H : ℕ → Space → ℝ) (h : ∀ i, Continuous (H i)) : Rapid fun y : Space => m.stp (H · (hat y)) ‖y‖ := by
  convert (m.stp_r 1).mul_slow (m.slow measurable_norm (fun i y => H i (hat y)) fun i _ => slow_hat (h i).measurable (h i).continuousOn) using 2
  --> x✝ : Space  ⊢ m.stp (fun x => H x (hat x✝)) ‖x✝‖ = m.stp 1 ‖x✝‖ * H (m.ix ‖x✝‖) (hat x✝)
  simp [stp]
lemma polar (H : ℕ → Space → ℝ) (h : ∀ i, Continuous (H i)) : ∫ y, m.stp (H · (hat y)) ‖y‖ = ∑ i ∈ range m.n, m.vol i * ∫ ω, H i ω ∂solidAngle := by
  rw [integral_radius_solidAngle (m.sph_r H h).integrable, setIntegral_congr_fun measurableSet_Ioi (g := fun r => m.stp (fun i => ∫ ω, H i ω ∂solidAngle) r * r^2), m.int_stp _ (by fun_prop)]
  --> ⊢ ∑ i ∈ range m.n, (∫ (ω : Space), H i ω ∂solidAngle) * ∫ (r : ℝ) in m.e i..m.e (i + 1), r ^ 2 = …
  · congr! 1; simp [vol]; /-> x✝ : ℕ;  a✝ : x✝ ∈ range m.n  ⊢ (∫ (ω : Space), H x✝ ω ∂solidAngle) * ((m.e (x✝ + 1) ^ 3 - m.e x✝ ^ 3) / (2 + 1)) = (m.e (x✝ + 1) ^ 3 - m.e x✝ ^ 3) / 3 * ∫ (ω : Space), H x✝ ω ∂solidAngle -/ ring
  --> ⊢ Set.EqOn (fun r => r ^ 2 * ∫ (ω : Space), m.stp (fun x => H x (hat (r • ω))) ‖r • ω‖ ∂solidAngle) (fun r => m.stp (fun i => ∫ (ω : Space), H i ω ∂solidAngle) r * r ^ 2) (Set.Ioi 0)
  intro r (hr : 0 < r)
  --> r : ℝ;  hr : 0 < r
  --> ⊢ (fun r => r ^ 2 * ∫ (ω : Space), m.stp (fun x => H x (hat (r • ω))) ‖r • ω‖ ∂solidAngle) r = (fun r => m.stp (fun i => ∫ (ω : Space), H i ω ∂solidAngle) r * r ^ 2) r
  dsimp only
  --> ⊢ r ^ 2 * ∫ (ω : Space), m.stp (fun x => H x (hat (r • ω))) ‖r • ω‖ ∂solidAngle = m.stp (fun i => ∫ (ω : Space), H i ω ∂solidAngle) r * r ^ 2
  rw [solidAngle_congr (g := fun ω => m.stp (H · ω) r) fun ω hω => by simp [hat, norm_smul, hω, abs_of_pos hr, hr.ne']]
  --> ⊢ r ^ 2 * ∫ (ω : Space), m.stp (fun x => H x ω) r ∂solidAngle = …
  unfold stp; /-> ⊢ r ^ 2 * ∫ (ω : Space), if m.ix r < m.n then (fun x => H x ω) (m.ix r) else 0 ∂solidAngle = (if m.ix r < m.n then … (m.ix r) else 0) * r ^ 2 -/ split_ifs <;> simp [mul_comm]
def SY (F : ℕ → ℝ) (A : Ix) (y : Space) := m.stp F ‖y‖ * Yh A (hat y)
@[fun_prop] lemma SY_r (F A) : Rapid (m.SY F A) := (m.stp_r F).mul_slow (slow_hat (Yh_c A).measurable (Yh_c A).continuousOn)
def X (u : Space → ℝ) (A : Ix) (i : ℕ) := ∫ r in m.e i..m.e (i+1), r^2 * partialWave 0 A.1 A.2 u r
variable {u : Space → ℝ}
lemma SY_u (hu : Test u) (F A) : ov (m.SY F A) u = ∑ i ∈ range m.n, F i * m.X u A i := by
  have := integral_timesHarmonic_mul (R := m.stp F) (l := A.1) (m := A.2) (f := u) 0
  --> this : Integrable (fun x => timesHarmonic (m.stp F) A.fst A.snd (x - 0) * u x) volume → ∫ (x : Space), timesHarmonic (m.stp F) A.fst A.snd (x - 0) * u x = ∫ (r : ℝ) in Set.Ioi 0, r ^ 2 * (m.stp F r * partialWave 0 A.fst A.snd u r)
  simp only [sub_zero] at this
  --> this : Integrable (fun x => timesHarmonic (m.stp F) A.fst A.snd x * u x) volume → ∫ (x : Space), timesHarmonic (m.stp F) A.fst A.snd x * u x = …
  refine (this ((m.SY_r F A).mul_slow hu.slow).integrable).trans ?_
  --> ⊢ ∫ (r : ℝ) in Set.Ioi 0, r ^ 2 * (m.stp F r * partialWave 0 A.fst A.snd u r) = ∑ i ∈ range m.n, F i * m.X u A i
  simp only [mul_left_comm (_^2)]
  --> ⊢ ∫ (r : ℝ) in Set.Ioi 0, m.stp F r * (r ^ 2 * partialWave 0 A.fst A.snd u r) = ∑ i ∈ range m.n, F i * m.X u A i
  exact m.int_stp F ((continuous_pow 2).mul (test_partialWave hu _ _ _).continuous)
def ip (F G : ℕ → ℝ) := ∑ i ∈ range m.n, m.vol i * (F i * G i)
lemma SY_o (F G) {A B} (a : Ok A) (b : Ok B) : ov (m.SY F A) (m.SY G B) = if A = B then m.ip F G else 0 := by
  convert m.polar (fun i ω => F i * G i * (Yh A ω * Yh B ω)) (by fun_prop) using 1
  --> ⊢ ov (m.SY F A) (m.SY G B) = ∫ (y : Space), m.stp (fun x => F x * G x * (Yh A (hat y) * Yh B (hat y))) ‖y‖
  · unfold ov SY stp; congr! 2; /-> x✝ : Space  ⊢ (if m.ix ‖x✝‖ < m.n then F (m.ix ‖x✝‖) else 0) * Yh A (hat x✝) * ((if m.ix ‖x✝‖ < m.n then G (m.ix ‖x✝‖) else 0) * Yh B (hat x✝)) = if m.ix ‖x✝‖ < m.n then (fun x => F x * G x * (Yh A (hat x✝) * Yh B (hat x✝))) (m.ix ‖x✝‖) else 0 -/ split_ifs <;> ring
  --> ⊢ (if A = B then m.ip F G else 0) = ∑ i ∈ range m.n, m.vol i * ∫ (ω : Space), F i * G i * (Yh A ω * Yh B ω) ∂solidAngle
  · simp [integral_const_mul, Yorth a b, ip]
def UU (p : ℕ → ℕ → ℕ → ℝ) (z : ℕ) (A : Ix) := m.SY (p A.1 z) A
lemma fam (n p z) : Fam n (m.UU p z) fun l => m.ip (p l z) (p l z) :=
  ⟨fun _ => m.SY_r _ _, fun A a B b => by rw [UU, UU, m.SY_o _ _ (ok a) (ok b)]; /-> ⊢ (if A = B then m.ip (p A.fst z) (p B.fst z) else 0) = if A = B then m.ip (p A.fst z) (p A.fst z) else 0 -/ split_ifs with h <;> simp [h]⟩
lemma bop_r (nz n1 n2 g M p W u) : Rapid (bop nz n1 n2 g M (m.UU p) W u) := op_r _ _ (fun _ => m.SY_r _ _) _
lemma ov_sum {ι : Type} (s : Finset ι) (f : ι → Space → ℝ) (hf : ∀ i, Rapid (f i)) (hu : Slow u) (c : ι → ℝ) : ∫ y, (∑ i ∈ s, c i * f i y) * u y = ∑ i ∈ s, c i * ov (f i) u := by
  simp only [sum_mul, mul_assoc]
  --> ⊢ ∫ (y : Space), ∑ x ∈ s, c x * (f x y * u y) = ∑ i ∈ s, c i * ov (f i) u
  rw [integral_finsetSum _ fun i _ => (((hf i).mul_slow hu).const_mul _).integrable]; /-> ⊢ ∑ i ∈ s, ∫ (a : Space), c i * (f i a * u a) = ∑ i ∈ s, c i * ov (f i) u -/ simp only [integral_const_mul, ov]
lemma SYsq {ι : Type} (s : Finset ι) (A : ι → Ix) (h : ∀ i ∈ s, Ok (A i)) (inj : Function.Injective A) (F : ι → ℕ → ℝ) : ∫ y, (∑ i ∈ s, m.SY (F i) (A i) y) * (∑ i ∈ s, m.SY (F i) (A i) y) = ∑ i ∈ s, m.ip (F i) (F i) := by
  have := integral_sum_mul_sum s s 1 1 fun i _ j _ => ((m.SY_r (F i) (A i)).mul_slow (m.SY_r (F j) (A j)).slow).integrable
  --> this : ∫ (x : Space), (∑ i ∈ s, 1 i * m.SY (F i) (A i) x) * ∑ j ∈ s, 1 j * m.SY (F j) (A j) x = ∑ i ∈ s, ∑ j ∈ s, (1 i * ∫ (x : Space), m.SY (F i) (A i) x * m.SY (F j) (A j) x) * 1 j
  simp only [Pi.one_apply, one_mul, mul_one] at this
  --> this : ∫ (x : Space), (∑ x_1 ∈ s, m.SY (F x_1) (A x_1) x) * ∑ x_1 ∈ s, m.SY (F x_1) (A x_1) x = ∑ x ∈ s, ∑ x_1 ∈ s, ∫ (x_2 : Space), m.SY (F x) (A x) x_2 * m.SY (F x_1) (A x_1) x_2
  rw [this]; refine sum_congr rfl fun i hi => ?_
  --> i : ι;  hi : i ∈ s
  --> ⊢ ∑ x ∈ s, ∫ (x_1 : Space), m.SY (F i) (A i) x_1 * m.SY (F x) (A x) x_1 = m.ip (F i) (F i)
  classical
  rw [sum_congr rfl fun j hj => by rw [← ov, m.SY_o _ _ (h i hi) (h j hj)]]; /-> ⊢ (∑ j ∈ s, if A i = A j then m.ip (F i) (F j) else 0) = m.ip (F i) (F i) -/ simp [inj.eq_iff, hi]
lemma c3 {α β γ : Type} (s : Finset α) (t : Finset β) (v : Finset γ) (f : α → β → γ → ℝ) : ∑ a ∈ s, ∑ b ∈ t, ∑ c ∈ v, f a b c = ∑ b ∈ t, ∑ c ∈ v, ∑ a ∈ s, f a b c := by
  rw [sum_comm]; congr! 1; exact sum_comm
lemma c3' {α β γ : Type} (s : Finset α) (t : Finset β) (v : Finset γ) (f : α → β → γ → ℝ) : ∑ a ∈ s, ∑ b ∈ t, ∑ c ∈ v, f a b c = ∑ c ∈ v, ∑ a ∈ s, ∑ b ∈ t, f a b c := (c3 ..).symm
lemma c4 {α β γ δ : Type} (s : Finset α) (t : Finset β) (v : Finset γ) (w : Finset δ) (f : α → β → γ → δ → ℝ) : ∑ a ∈ s, ∑ b ∈ t, ∑ c ∈ v, ∑ d ∈ w, f a b c d = ∑ c ∈ v, ∑ d ∈ w, ∑ a ∈ s, ∑ b ∈ t, f a b c d := by
  rw [c3']; congr! 1; rw [c3']
lemma sumK (nz n1 n2) (f : ℕ × Ix × Ix → ℝ) : ∑ k ∈ KK nz n1 n2, f k = ∑ C ∈ LM n2, ∑ z ∈ range nz, ∑ A ∈ LM n1, f (z,A,C) := by
  simp only [KK, sum_product]; /-> ⊢ ∑ x ∈ range nz, ∑ x_1 ∈ LM n1, ∑ y ∈ LM n2, f (x, x_1, y) = … -/ rw [c3']
lemma NF (n na nz n1 n2) (g p : ℕ → ℕ → ℕ → ℝ) (W u) : ∑ M ∈ LM n, ∑ a ∈ range na, ∫ y, bop nz n1 n2 (g M.1 a) M (m.UU p) W u y^2 =
    ∑ C ∈ LM n2, ∑ z ∈ range nz, ov (W z C) u * ∑ t ∈ range nz, (∑ L ∈ range n, ∑ l ∈ range n1, (∑ a ∈ range na, g L a z * g L a t) * m.ip (p l z) (p l t) * cg L l C.1) * ov (W t C) u := by
  simp only [bop, op_sq _ _ (f := fun k : ℕ × Ix × Ix => m.UU p k.1 k.2.1) fun _ => m.SY_r _ _]
  --> ⊢ ∑ x ∈ LM n, ∑ a ∈ range na, ∑ k ∈ KK nz n1 n2, ∑ l ∈ KK nz n1 n2, g x.fst a k.1 * Gm x k.2.1 k.2.2 * ov (W k.1 k.2.2) u * ov (m.UU p k.1 k.2.1) (m.UU p l.1 l.2.1) * (g x.fst a l.1 * Gm x l.2.1 l.2.2 * ov (W l.1 l.2.2) u) = …
  simp only [sumK]
  --> ⊢ ∑ x ∈ LM n, ∑ x_1 ∈ range na, ∑ x_2 ∈ LM n2, ∑ x_3 ∈ range nz, ∑ x_4 ∈ LM n1, ∑ x_5 ∈ LM n2, ∑ x_6 ∈ range nz, ∑ x_7 ∈ LM n1, g x.fst x_1 x_3 * Gm x x_4 x_2 * ov (W x_3 x_2) u * ov (m.UU p x_3 x_4) (m.UU p x_6 x_7) * (g x.fst x_1 x_6 * Gm x x_7 x_5 * ov (W x_6 x_5) u) = …
  rw [c4]; refine sum_congr rfl fun C hC => sum_congr rfl fun z _ => ?_
  --> C : Ix;  hC : C ∈ LM n2;  z : ℕ;  x✝ : z ∈ range nz
  --> ⊢ ∑ a ∈ LM n, ∑ b ∈ range na, ∑ x ∈ LM n1, ∑ x_1 ∈ LM n2, ∑ x_2 ∈ range nz, ∑ x_3 ∈ LM n1, g a.fst b z * Gm a x C * ov (W z C) u * ov (m.UU p z x) (m.UU p x_2 x_3) * (g a.fst b x_2 * Gm a x_3 x_1 * ov (W x_2 x_1) u) = …
  trans ∑ t ∈ range nz, ∑ D ∈ LM n2, ov (W z C) u * ((∑ M ∈ LM n, ∑ A ∈ LM n1, (∑ a ∈ range na, g M.1 a z * g M.1 a t) * m.ip (p A.1 z) (p A.1 t) * (Gm M A C * Gm M A D)) * ov (W t D) u)
  --> ⊢ … = ∑ t ∈ range nz, ∑ D ∈ LM n2, ov (W z C) u * ((∑ M ∈ LM n, ∑ A ∈ LM n1, (∑ a ∈ range na, g M.fst a z * g M.fst a t) * m.ip (p A.fst z) (p A.fst t) * (Gm M A C * Gm M A D)) * ov (W t D) u)
  · simp only [sum_mul, mul_sum]
    --> ⊢ … = ∑ x ∈ range nz, ∑ x_1 ∈ LM n2, ∑ x_2 ∈ LM n, ∑ x_3 ∈ LM n1, ∑ i ∈ range na, ov (W z C) u * (g x_2.fst i z * g x_2.fst i x * m.ip (p x_3.fst z) (p x_3.fst x) * (Gm x_2 x_3 C * Gm x_2 x_3 x_1) * ov (W x x_1) u)
    symm; rw [c4]; symm; refine sum_congr rfl fun M _ => ?_
    --> M : Ix;  x✝ : M ∈ LM n
    --> ⊢ ∑ b ∈ range na, ∑ x ∈ LM n1, ∑ x_1 ∈ LM n2, ∑ x_2 ∈ range nz, ∑ x_3 ∈ LM n1, g M.fst b z * Gm M x C * ov (W z C) u * ov (m.UU p z x) (m.UU p x_2 x_3) * (g M.fst b x_2 * Gm M x_3 x_1 * ov (W x_2 x_1) u) = ∑ d ∈ LM n1, ∑ a ∈ range nz, ∑ b ∈ LM n2, ∑ i ∈ range na, ov (W z C) u * (g M.fst i z * g M.fst i a * m.ip (p d.fst z) (p d.fst a) * (Gm M d C * Gm M d b) * ov (W a b) u)
    rw [sum_comm]; refine sum_congr rfl fun A hA => ?_
    --> A : Ix;  hA : A ∈ LM n1
    --> ⊢ ∑ x ∈ range na, ∑ x_1 ∈ LM n2, ∑ x_2 ∈ range nz, ∑ x_3 ∈ LM n1, g M.fst x z * Gm M A C * ov (W z C) u * ov (m.UU p z A) (m.UU p x_2 x_3) * (g M.fst x x_2 * Gm M x_3 x_1 * ov (W x_2 x_1) u) = ∑ a ∈ range nz, ∑ b ∈ LM n2, ∑ i ∈ range na, ov (W z C) u * (g M.fst i z * g M.fst i a * m.ip (p A.fst z) (p A.fst a) * (Gm M A C * Gm M A b) * ov (W a b) u)
    rw [c3, sum_comm]; congr! 3
    --> a✝² : x✝² ∈ range nz;  a✝¹ : x✝¹ ∈ LM n2;  a✝ : x✝ ∈ range na
    --> ⊢ ∑ x ∈ LM n1, g M.fst x✝ z * Gm M A C * ov (W z C) u * ov (m.UU p z A) (m.UU p x✝² x) * (g M.fst x✝ x✝² * Gm M x x✝¹ * ov (W x✝² x✝¹) u) = ov (W z C) u * (g M.fst x✝ z * g M.fst x✝ x✝² * m.ip (p A.fst z) (p A.fst x✝²) * (Gm M A C * Gm M A x✝¹) * ov (W x✝² x✝¹) u)
    rw [sum_congr rfl fun B hB => by rw [UU, UU, m.SY_o _ _ (ok hA) (ok hB)]]
    --> ⊢ ∑ B ∈ LM n1, (… * if A = B then m.ip (p A.fst z) (p B.fst x✝²) else 0) * (g M.fst x✝ x✝² * Gm M B x✝¹ * ov (W x✝² x✝¹) u) = …
    simp only [mul_ite, ite_mul, mul_zero, zero_mul, sum_ite_eq, hA, if_true]; /-> ⊢ … * m.ip (p A.fst z) (p A.fst x✝²) * (g M.fst x✝ x✝² * Gm M A x✝¹ * ov (W x✝² x✝¹) u) = … -/ ring
  --> ⊢ ∑ t ∈ range nz, ∑ D ∈ LM n2, ov (W z C) u * ((∑ M ∈ LM n, ∑ A ∈ LM n1, (∑ a ∈ range na, g M.fst a z * g M.fst a t) * m.ip (p A.fst z) (p A.fst t) * (Gm M A C * Gm M A D)) * ov (W t D) u) = …
  · rw [mul_sum]; refine sum_congr rfl fun t _ => ?_
    --> t : ℕ;  x✝ : t ∈ range nz  ⊢ … = ov (W z C) u * (… * ov (W t C) u)
    rw [sum_congr rfl fun D hD => by rw [key2 n n1 (ok hC) (ok hD) fun L l => (∑ a ∈ range na, g L a z * g L a t) * m.ip (p l z) (p l t)]]
    --> ⊢ ∑ D ∈ LM n2, ov (W z C) u * ((if C = D then ∑ L ∈ range n, … else 0) * ov (W t D) u) = ov (W z C) u * ((∑ L ∈ range n, ∑ l ∈ range n1, (∑ a ∈ range na, g L a z * g L a t) * m.ip (p l z) (p l t) * cg L l C.fst) * ov (W t C) u)
    simp only [mul_ite, ite_mul, mul_zero, zero_mul, sum_ite_eq, hC, if_true]
lemma CF (n na nz n1 n2) (g p f : ℕ → ℕ → ℕ → ℝ) (W) (hu : Test u) : ∫ y, (∑ M ∈ LM n, ∑ a ∈ range na, m.SY (f M.1 a) M y * bop nz n1 n2 (g M.1 a) M (m.UU p) W u y) * u y =
    ∑ C ∈ LM n2, ∑ z ∈ range nz, ov (W z C) u * ∑ i ∈ range m.n, (∑ L ∈ range n, ∑ l ∈ range n1, (∑ a ∈ range na, g L a z * f L a i) * p l z i * cg L l C.1) * m.X u C i := by
  simp only [← m.SY_u hu]
  --> ⊢ … = ∑ x ∈ LM n2, ∑ x_1 ∈ range nz, ov (W x_1 x) u * ov (m.SY (fun i => ∑ L ∈ range n, ∑ l ∈ range n1, (∑ a ∈ range na, g L a x_1 * f L a i) * p l x_1 i * cg L l x.fst) x) u
  rw [← sum_product' (s := LM n2), ← ov_sum _ _ (fun _ => m.SY_r _ _) hu.slow]
  --> ⊢ … = ∫ (y : Space), (∑ i ∈ LM n2 ×ˢ range nz, ov (W i.2 i.1) u * m.SY (fun i_1 => ∑ L ∈ range n, ∑ l ∈ range n1, (∑ a ∈ range na, g L a i.2 * f L a i_1) * p l i.2 i_1 * cg L l i.1.fst) i.1 y) * u y
  refine integral_congr_ae ?_
  --> ⊢ (fun y => …) =ᵐ[volume] fun y => …
  filter_upwards [volume.ae_ne 0] with y hy
  --> y : Space;  hy : y ≠ 0
  --> ⊢ (∑ M ∈ LM n, ∑ a ∈ range na, m.SY (f M.fst a) M y * bop nz n1 n2 (g M.fst a) M (m.UU p) W u y) * u y = (∑ i ∈ LM n2 ×ˢ range nz, ov (W i.2 i.1) u * m.SY (fun i_1 => ∑ L ∈ range n, ∑ l ∈ range n1, (∑ a ∈ range na, g L a i.2 * f L a i_1) * p l i.2 i_1 * cg L l i.1.fst) i.1 y) * u y
  congr 1
  --> ⊢ ∑ M ∈ LM n, … = ∑ i ∈ LM n2 ×ˢ range nz, …
  simp only [bop, op, sumK, sum_product, mul_sum]; rw [c4]
  --> ⊢ ∑ c ∈ LM n2, ∑ d ∈ range nz, ∑ a ∈ LM n, ∑ b ∈ range na, ∑ i ∈ LM n1, m.SY (f a.fst b) a y * (g a.fst b d * Gm a i c * ov (W d c) u * m.UU p d i y) = ∑ x ∈ LM n2, ∑ x_1 ∈ range nz, ov (W x_1 x) u * m.SY (fun i => ∑ x_2 ∈ range n, ∑ x_3 ∈ range n1, (∑ x ∈ range na, g x_2 x x_1 * f x_2 x i) * p x_3 x_1 i * cg x_2 x_3 x.fst) x y
  refine sum_congr rfl fun C hC => sum_congr rfl fun z _ => ?_
  --> C : Ix;  hC : C ∈ LM n2;  z : ℕ;  x✝ : z ∈ range nz
  --> ⊢ ∑ a ∈ LM n, ∑ b ∈ range na, ∑ i ∈ LM n1, m.SY (f a.fst b) a y * (g a.fst b z * Gm a i C * ov (W z C) u * m.UU p z i y) = ov (W z C) u * m.SY (fun i => ∑ x ∈ range n, ∑ x_1 ∈ range n1, (∑ x_2 ∈ range na, g x x_2 z * f x x_2 i) * p x_1 z i * cg x x_1 C.fst) C y
  simp only [UU, SY, stp]; split_ifs
  swap; /-> h✝ : ¬m.ix ‖y‖ < m.n  ⊢ ∑ x ∈ LM n, ∑ x_1 ∈ range na, ∑ x_2 ∈ LM n1, 0 * Yh x (hat y) * (g x.fst x_1 z * Gm x x_2 C * ov (W z C) u * (0 * Yh x_2 (hat y))) = ov (W z C) u * (0 * Yh C (hat y)) -/ simp
  --> h✝ : m.ix ‖y‖ < m.n
  --> ⊢ ∑ x ∈ LM n, ∑ x_1 ∈ range na, ∑ x_2 ∈ LM n1, f x.fst x_1 (m.ix ‖y‖) * Yh x (hat y) * (g x.fst x_1 z * Gm x x_2 C * ov (W z C) u * (p x_2.fst z (m.ix ‖y‖) * Yh x_2 (hat y))) = ov (W z C) u * ((∑ x ∈ range n, ∑ x_1 ∈ range n1, (∑ x_2 ∈ range na, g x x_2 z * f x x_2 (m.ix ‖y‖)) * p x_1 z (m.ix ‖y‖) * cg x x_1 C.fst) * Yh C (hat y))
  rw [← key1 _ (hat_n hy) n n1 (ok hC)]
  --> ⊢ … = ov (W z C) u * ∑ M ∈ LM n, ∑ A ∈ LM n1, (∑ x ∈ range na, g M.fst x z * f M.fst x (m.ix ‖y‖)) * p A.fst z (m.ix ‖y‖) * (Gm M A C * (Yh M (hat y) * Yh A (hat y)))
  simp only [mul_sum, sum_mul]; congr! 1; rw [sum_comm]; congr! 2; /-> a✝² : x✝² ∈ LM n;  a✝¹ : x✝¹ ∈ LM n1;  a✝ : x✝ ∈ range na  ⊢ f x✝².fst x✝ (m.ix ‖y‖) * Yh x✝² (hat y) * (g x✝².fst x✝ z * Gm x✝² x✝¹ C * ov (W z C) u * (p x✝¹.fst z (m.ix ‖y‖) * Yh x✝¹ (hat y))) = ov (W z C) u * (g x✝².fst x✝ z * f x✝².fst x✝ (m.ix ‖y‖) * p x✝¹.fst z (m.ix ‖y‖) * (Gm x✝² x✝¹ C * (Yh x✝² (hat y) * Yh x✝¹ (hat y)))) -/ ring
def YY (n na nz n1 : ℕ) (g f p r : ℕ → ℕ → ℕ → ℝ) (α β : ℝ) (γ : ℕ → ℝ) (k z i : ℕ) :=
  α * (∑ L ∈ range n, ∑ l ∈ range n1, (∑ a ∈ range na, g L a z * f L a i) * p l z i * cg L l k) +
  β * (∑ t ∈ range nz, (∑ L ∈ range n, ∑ l ∈ range n1, (∑ a ∈ range na, g L a z * g L a t) * m.ip (p l z) (p l t) * cg L l k) * r k t i) + γ z * r k z i
lemma side (n na nz n1 n2 g f p r α β γ) (hu : Test u) : ∑ C ∈ LM n2, quad m.n (fun i j => ∑ z ∈ range nz, r C.1 z i * m.YY n na nz n1 g f p r α β γ C.1 z j) (m.X u C) =
    α * (∫ y, (∑ M ∈ LM n, ∑ a ∈ range na, m.SY (f M.1 a) M y * bop nz n1 n2 (g M.1 a) M (m.UU p) (m.UU r) u y) * u y) +
    β * (∑ M ∈ LM n, ∑ a ∈ range na, ∫ y, bop nz n1 n2 (g M.1 a) M (m.UU p) (m.UU r) u y^2) + ∑ z ∈ range nz, γ z * ∑ C ∈ LM n2, ov (m.UU r z C) u * ov (m.UU r z C) u := by
  rw [m.NF, m.CF _ _ _ _ _ _ _ _ _ hu]
  --> ⊢ … = α * ∑ C ∈ LM n2, ∑ z ∈ range nz, ov (m.UU r z C) u * ∑ i ∈ range m.n, (∑ L ∈ range n, ∑ l ∈ range n1, (∑ a ∈ range na, g L a z * f L a i) * p l z i * cg L l C.fst) * m.X u C i + β * ∑ C ∈ LM n2, ∑ z ∈ range nz, ov (m.UU r z C) u * ∑ t ∈ range nz, (∑ L ∈ range n, ∑ l ∈ range n1, (∑ a ∈ range na, g L a z * g L a t) * m.ip (p l z) (p l t) * cg L l C.fst) * ov (m.UU r t C) u + …
  simp only [mul_sum _ _ (γ _), mul_sum _ _ α, mul_sum _ _ β]
  rw [sum_comm (s := range nz)]
  simp only [← sum_add_distrib, quad_sum, quad_outer, UU, m.SY_u hu]
  refine sum_congr rfl fun C _ => sum_congr rfl fun z _ => ?_
  --> C : Ix;  x✝¹ : C ∈ LM n2;  z : ℕ;  x✝ : z ∈ range nz  ⊢ (long)
  have sw (K : ℕ → ℝ) : ∑ i ∈ range m.n, (∑ t ∈ range nz, K t * r C.1 t i) * m.X u C i = ∑ t ∈ range nz, K t * ∑ i ∈ range m.n, r C.1 t i * m.X u C i := by
    simp only [sum_mul, mul_sum, mul_assoc]; /-> ⊢ ∑ x ∈ range m.n, ∑ x_1 ∈ range nz, K x_1 * (r C.fst x_1 x * m.X u C x) = ∑ x ∈ range nz, ∑ i ∈ range m.n, K x * (r C.fst x i * m.X u C i) -/ exact sum_comm
  simp only [YY, add_mul, sum_add_distrib, mul_assoc α, mul_assoc β, mul_assoc (γ z), ← mul_sum _ _ α, ← mul_sum _ _ β, ← mul_sum _ _ (γ z), sw]; ring
lemma oform {T ε : ℝ} {n na f D} (hB : Bes T n na f D) (hT : 0 ≤ T) (hε : 0 < ε) (hD : ∀ L < n, psd na fun a b => (if a = b then 2 else 0) - D L a b)
    (s : ℕ → ℝ) (hs : ∀ i, 0 < s i) (hf : ∀ M a, Slow fun y => Yh M y * f M.1 a (s (m.ix ‖y‖)) ‖y‖) (nk nz n1 : ℕ) (hk : nk ≤ m.n) (ty : ℕ → ℕ) (g p w : ℕ → ℕ → ℕ → ℝ) (h0 : ∀ i, ¬ i < nk → ∀ l z, p l z i = 0 ∧ w l z i = 0)
    (cq : ℕ → ℝ) (hc : ∀ i, cq i = if i < nk then Ph 1 (s i + s i) 0 / ε else 0) (fb : ℕ → ℕ → ℕ → ℝ) (hb : ∀ L a i, fb L a i = m.mid i ^ L * f L a (s i) (m.mid i)) (hu : Test u) :
    ∑ C ∈ LM n1, quad m.n (fun i j => ∑ z ∈ range nz, p C.1 z i * m.YY n na nz n g fb w p 1 (-1-5/4*ε) (fun z => if ty z = 0 then 0 else 1) C.1 z j) (m.X u C) +
    ∑ C ∈ LM n, quad m.n (fun i j => ∑ z ∈ range nz, w C.1 z i * m.YY n na nz n1 g fb p w (-1) (1-5*ε) (fun z => if ty z = 0 then -1 else 0) C.1 z j) (m.X u C) ≤
    qO n na nz n1 ty g (m.UU p) (m.UU w) (fun M a y => Yh M y * f M.1 a (s (m.ix ‖y‖)) ‖y‖) u + ∫ y, cq (m.ix ‖y‖) * (‖y‖ - m.mid (m.ix ‖y‖))^2 * u y^2 := by
  rw [m.side (hu := hu), m.side (hu := hu), qO]
  obtain ⟨A, hA⟩ : ∃ A : Ix → ℕ → Space → ℝ, ∀ M a, bop nz n n1 (g M.1 a) M (m.UU w) (m.UU p) u = A M a := ⟨_, fun _ _ => rfl⟩
  obtain ⟨B, hb'⟩ : ∃ B : Ix → ℕ → Space → ℝ, ∀ M a, bop nz n1 n (g M.1 a) M (m.UU p) (m.UU w) u = B M a := ⟨_, fun _ _ => rfl⟩
  obtain ⟨F, hF⟩ : ∃ F : Ix → ℕ → Space → ℝ, ∀ M a y, Yh M y * f M.1 a (s (m.ix ‖y‖)) ‖y‖ = F M a y := ⟨_, fun _ _ _ => rfl⟩
  have rA (M a) : Rapid (A M a) := hA M a ▸ m.bop_r ..
  have rB (M a) : Rapid (B M a) := hb' M a ▸ m.bop_r ..
  simp only [hA, hb', hF] at hf ⊢
  --> hf : ∀ (M : Ix) (a : ℕ), Slow fun y => F M a y  ⊢ (long)
  have ic := ((hu.rapid.pow 2).slow_mul (m.slow measurable_norm (fun i (y : Space) => cq i * (‖y‖ - m.mid i)^2) fun _ _ => by fun_prop)).integrable
  --> ic : Integrable (fun x => cq (m.ix ‖x‖) * (‖x‖ - m.mid (m.ix ‖x‖)) ^ 2 * u x ^ 2) volume  ⊢ (long)
  have I {f : Ix → ℕ → Space → ℝ} (h : ∀ M a, Rapid (f M a)) := Rapid.sum (LM n) fun M _ => Rapid.sum (range na) fun a _ => h M a
  --> I : ∀ {f : Ix → ℕ → Space → ℝ}, (∀ (M : Ix) (a : ℕ), Rapid (f M a)) → Rapid fun x => ∑ i ∈ LM n, ∑ i_1 ∈ range na, f i i_1 x
  --> ⊢ (long)
  have J {f : Ix → ℕ → Space → ℝ} (h : ∀ M a, Rapid (f M a)) : ∫ y, ∑ M ∈ LM n, ∑ a ∈ range na, f M a y = ∑ M ∈ LM n, ∑ a ∈ range na, ∫ y, f M a y := by
    rw [integral_finsetSum _ fun M _ => (Rapid.sum _ fun a _ => h M a).integrable]; congr! 1; /-> x✝ : Ix;  a✝ : x✝ ∈ LM n  ⊢ ∫ (a : Space), ∑ i ∈ range na, f x✝ i a = ∑ a ∈ range na, ∫ (y : Space), f x✝ a y -/ exact integral_finsetSum _ fun a _ => (h _ a).integrable
  have r1 (M a) := ((rA M a).sub (rB M a)).slow_mul ((hf M a).mul hu.slow)
  --> r1 : ∀ (M : Ix) (a : ℕ), Rapid fun x => F M a x * u x * (A M a x - B M a x)  ⊢ (long)
  have r2 (M a) := (rA M a).pow 2
  --> r2 : ∀ (M : Ix) (a : ℕ), Rapid fun x => A M a x ^ 2  ⊢ (long)
  have r3 (M a) := (rB M a).pow 2
  --> r3 : ∀ (M : Ix) (a : ℕ), Rapid fun x => B M a x ^ 2  ⊢ (long)
  have i1 := ((I fun M a => (m.SY_r (fb M.1 a) M).mul_slow (rA M a).slow).mul_slow hu.slow).integrable
  --> i1 : Integrable (fun x => (∑ i ∈ LM n, ∑ i_1 ∈ range na, m.SY (fb i.fst i_1) i x * A i i_1 x) * u x) volume
  --> ⊢ (long)
  have i2 := ((I fun M a => (m.SY_r (fb M.1 a) M).mul_slow (rB M a).slow).mul_slow hu.slow).integrable
  --> i2 : Integrable (fun x => (∑ i ∈ LM n, ∑ i_1 ∈ range na, m.SY (fb i.fst i_1) i x * B i i_1 x) * u x) volume
  --> ⊢ (long)
  have i3 := ((I r2).add ((I r3).const_mul 4)).const_mul (5/4*ε)
  --> i3 : Rapid fun x => 5 / 4 * ε * (∑ i ∈ LM n, ∑ i_1 ∈ range na, A i i_1 x ^ 2 + 4 * ∑ i ∈ LM n, ∑ i_1 ∈ range na, B i i_1 x ^ 2)
  --> ⊢ (long)
  have K := integral_mono_ae (i1.sub i2) (((I r1).add i3).integrable.add ic) (by
    filter_upwards [volume.ae_ne 0] with y hy
    --> y : Space;  hy : y ≠ 0  ⊢ (long)
    simp only [Pi.sub_apply, Pi.add_apply, hc]
    split_ifs with h
    swap; /-> h : ¬m.ix ‖y‖ < nk  ⊢ (∑ i ∈ LM n, ∑ i_1 ∈ range na, m.SY (fb i.fst i_1) i y * A i i_1 y) * u y - (∑ i ∈ LM n, ∑ i_1 ∈ range na, m.SY (fb i.fst i_1) i y * B i i_1 y) * u y ≤ ∑ i ∈ LM n, ∑ i_1 ∈ range na, F i i_1 y * u y * (A i i_1 y - B i i_1 y) + 5 / 4 * ε * (∑ i ∈ LM n, ∑ i_1 ∈ range na, A i i_1 y ^ 2 + 4 * ∑ i ∈ LM n, ∑ i_1 ∈ range na, B i i_1 y ^ 2) + 0 * (‖y‖ - m.mid (m.ix ‖y‖)) ^ 2 * u y ^ 2 -/ simp [← hA, ← hb', bop, op, UU, SY, stp, h0 _ h]
    --> h : m.ix ‖y‖ < nk
    --> ⊢ (∑ i ∈ LM n, ∑ i_1 ∈ range na, m.SY (fb i.fst i_1) i y * A i i_1 y) * u y - (∑ i ∈ LM n, ∑ i_1 ∈ range na, m.SY (fb i.fst i_1) i y * B i i_1 y) * u y ≤ ∑ i ∈ LM n, ∑ i_1 ∈ range na, F i i_1 y * u y * (A i i_1 y - B i i_1 y) + 5 / 4 * ε * (∑ i ∈ LM n, ∑ i_1 ∈ range na, A i i_1 y ^ 2 + 4 * ∑ i ∈ LM n, ∑ i_1 ∈ range na, B i i_1 y ^ 2) + Ph 1 (s (m.ix ‖y‖) + s (m.ix ‖y‖)) 0 / ε * (‖y‖ - m.mid (m.ix ‖y‖)) ^ 2 * u y ^ 2
    have hn := h.trans_le hk
    --> hn : m.ix ‖y‖ < m.n
    simp only [SY, stp, if_pos hn, hb, ← hF]
    --> ⊢ (∑ x ∈ LM n, ∑ x_1 ∈ range na, m.mid (m.ix ‖y‖) ^ x.fst * f x.fst x_1 (s (m.ix ‖y‖)) (m.mid (m.ix ‖y‖)) * Yh x (hat y) * A x x_1 y) * u y - (∑ x ∈ LM n, ∑ x_1 ∈ range na, m.mid (m.ix ‖y‖) ^ x.fst * f x.fst x_1 (s (m.ix ‖y‖)) (m.mid (m.ix ‖y‖)) * Yh x (hat y) * B x x_1 y) * u y ≤ ∑ x ∈ LM n, ∑ x_1 ∈ range na, Yh x y * f x.fst x_1 (s (m.ix ‖y‖)) ‖y‖ * u y * (A x x_1 y - B x x_1 y) + … + …
    generalize m.ix ‖y‖ = i at *
    --> i : ℕ;  h : i < nk;  hn : i < m.n
    --> ⊢ (∑ x ∈ LM n, ∑ x_1 ∈ range na, m.mid i ^ x.fst * f x.fst x_1 (s i) (m.mid i) * Yh x (hat y) * A x x_1 y) * u y - (∑ x ∈ LM n, ∑ x_1 ∈ range na, m.mid i ^ x.fst * f x.fst x_1 (s i) (m.mid i) * Yh x (hat y) * B x x_1 y) * u y ≤ ∑ x ∈ LM n, ∑ x_1 ∈ range na, Yh x y * f x.fst x_1 (s i) ‖y‖ * u y * (A x x_1 y - B x x_1 y) + … + Ph 1 (s i + s i) 0 / ε * (‖y‖ - m.mid i) ^ 2 * u y ^ 2
    have m0 : 0 ≤ m.mid i := by unfold mid; /-> ⊢ 0 ≤ (m.e i + m.e (i + 1)) / 2 -/ linarith [m.nn hn.le, m.lt i hn]
    have b := hB univ ![u y, -u y] ![y, m.mid i • hat y] (fun _ => s i) (fun _ _ => hs i) fun M a => ε * (A M a y - B M a y)
    --> b : 0 ≤ ∑ i_1, ∑ j, ![u y, -u y] i_1 * Pb 0 T (s i + s i) ‖![y, m.mid i • hat y] i_1 - ![y, m.mid i • hat y] j‖ * ![u y, -u y] j + 2 * ∑ i_1, ![u y, -u y] i_1 * ∑ A_1 ∈ LM n, ∑ a ∈ range na, ε * (A A_1 a y - B A_1 a y) * (Yh A_1 (![y, m.mid i • hat y] i_1) * f A_1.fst a (s i) ‖![y, m.mid i • hat y] i_1‖) + ∑ A_1 ∈ LM n, quad na (D A_1.fst) fun a => ε * (A A_1 a y - B A_1 a y)
    have d : ‖y - m.mid i • hat y‖ = |‖y‖ - m.mid i| := by
      rw [show y - m.mid i • hat y = (‖y‖ - m.mid i) • hat y by simp [sub_smul, hat, hy], norm_smul, hat_n hy]; /-> ⊢ ‖‖y‖ - m.mid i‖ * 1 = |‖y‖ - m.mid i| -/ simp
    simp only [Fin.sum_univ_two, Matrix.cons_val_zero, Matrix.cons_val_one, sub_self, norm_zero, norm_sub_rev _ y, d, norm_smul, hat_n hy, mul_one, norm_of_nonneg m0] at b
    --> b : 0 ≤ u y * Pb 0 T (s i + s i) 0 * u y + u y * Pb 0 T (s i + s i) |‖y‖ - m.mid i| * -u y + (-u y * Pb 0 T (s i + s i) |‖y‖ - m.mid i| * u y + -u y * Pb 0 T (s i + s i) 0 * -u y) + 2 * (u y * ∑ A_1 ∈ LM n, ∑ a ∈ range na, ε * (A A_1 a y - B A_1 a y) * (Yh A_1 y * f A_1.fst a (s i) ‖y‖) + -u y * ∑ x ∈ LM n, ∑ x_1 ∈ range na, ε * (A x x_1 y - B x x_1 y) * (Yh x (m.mid i • hat y) * f x.fst x_1 (s i) (m.mid i))) + …
    have s2 := add_pos (hs i) (hs i)
    --> s2 : 0 < s i + s i
    have t : Pb 0 T (s i + s i) 0 - Pb 0 T (s i + s i) |‖y‖ - m.mid i| ≤ (‖y‖ - m.mid i)^2 * Ph 1 (s i + s i) 0 := by
      have := Ph_tan s2 |‖y‖ - m.mid i| 0
      --> this : Ph 0 (s i + s i) 0 - (|‖y‖ - m.mid i| ^ 2 - 0 ^ 2) * Ph 1 (s i + s i) 0 ≤ Ph 0 (s i + s i) |‖y‖ - m.mid i|
      rw [sq_abs] at this; unfold Pb; /-> this : Ph 0 (s i + s i) 0 - ((‖y‖ - m.mid i) ^ 2 - 0 ^ 2) * Ph 1 (s i + s i) 0 ≤ Ph 0 (s i + s i) |‖y‖ - m.mid i|  ⊢ Ph 0 (s i + s i) 0 - Ph 0 (s i + s i + T) 0 - (Ph 0 (s i + s i) |‖y‖ - m.mid i| - Ph 0 (s i + s i + T) |‖y‖ - m.mid i|) ≤ … -/ linarith [Ph_le 0 (show 0 < s i + s i + T by linarith) |‖y‖ - m.mid i|]
    have q : ∑ M ∈ LM n, quad na (D M.1) (fun a => ε * (A M a y - B M a y)) ≤ 5/2*ε^2 * ∑ M ∈ LM n, ∑ a ∈ range na, (A M a y^2 + 4 * B M a y^2) := by
      simp only [mul_sum]; refine sum_le_sum fun M hM => (quad_le (hD _ (ltn hM)) _).trans ?_
      --> M : Ix;  hM : M ∈ LM n
      --> ⊢ (quad na (fun i j => if i = j then 2 else 0) fun a => ε * (A M a y - B M a y)) ≤ ∑ i ∈ range na, 5 / 2 * ε ^ 2 * (A M i y ^ 2 + 4 * B M i y ^ 2)
      rw [quad_diagonal]; /-> ⊢ ∑ i ∈ range na, 2 * (ε * (A M i y - B M i y)) ^ 2 ≤ … -/ exact sum_le_sum fun a _ => by nlinarith [sq_nonneg (ε * (A M a y + 4 * B M a y))]
    have e1 : u y * ∑ M ∈ LM n, ∑ a ∈ range na, ε * (A M a y - B M a y) * (Yh M y * f M.1 a (s i) ‖y‖) = ε * ∑ M ∈ LM n, ∑ a ∈ range na, Yh M y * f M.1 a (s i) ‖y‖ * u y * (A M a y - B M a y) := by
      simp only [mul_sum]; congr! 2; /-> x✝¹ : Ix;  a✝¹ : x✝¹ ∈ LM n;  a✝ : x✝ ∈ range na  ⊢ u y * (ε * (A x✝¹ x✝ y - B x✝¹ x✝ y) * (Yh x✝¹ y * f x✝¹.fst x✝ (s i) ‖y‖)) = ε * (Yh x✝¹ y * f x✝¹.fst x✝ (s i) ‖y‖ * u y * (A x✝¹ x✝ y - B x✝¹ x✝ y)) -/ ring
    have e2 : ∑ M ∈ LM n, ∑ a ∈ range na, ε * (A M a y - B M a y) * (Yh M (m.mid i • hat y) * f M.1 a (s i) (m.mid i)) = ε * ∑ M ∈ LM n, ∑ a ∈ range na, m.mid i^M.1 * f M.1 a (s i) (m.mid i) * Yh M (hat y) * (A M a y - B M a y) := by
      simp only [mul_sum]; congr! 2 with M hM; simp only [Yh, solidHarmonic_smul (ok hM)]; /-> M : Ix;  hM : M ∈ LM n;  a✝ : x✝ ∈ range na  ⊢ ε * (A M x✝ y - B M x✝ y) * (m.mid i ^ M.fst * solidHarmonic M.fst M.snd (hat y) * f M.fst x✝ (s i) (m.mid i)) = ε * (m.mid i ^ M.fst * f M.fst x✝ (s i) (m.mid i) * solidHarmonic M.fst M.snd (hat y) * (A M x✝ y - B M x✝ y)) -/ ring
    rw [e1, e2] at b
    --> b : 0 ≤ … + 2 * (ε * ∑ M ∈ LM n, ∑ a ∈ range na, Yh M y * f M.fst a (s i) ‖y‖ * u y * (A M a y - B M a y) + -u y * (ε * ∑ M ∈ LM n, ∑ a ∈ range na, m.mid i ^ M.fst * f M.fst a (s i) (m.mid i) * Yh M (hat y) * (A M a y - B M a y))) + …
    generalize hc' : Ph 1 (s i + s i) 0 / ε = c
    --> c : ℝ;  hc' : Ph 1 (s i + s i) 0 / ε = c  ⊢ … ≤ … + c * (‖y‖ - m.mid i) ^ 2 * u y ^ 2
    rw [(div_eq_iff hε.ne').1 hc'] at t
    --> t : Pb 0 T (s i + s i) 0 - Pb 0 T (s i + s i) |‖y‖ - m.mid i| ≤ (‖y‖ - m.mid i) ^ 2 * (c * ε)
    have t2 := mul_le_mul_of_nonneg_left t (sq_nonneg (u y))
    --> t2 : u y ^ 2 * (Pb 0 T (s i + s i) 0 - Pb 0 T (s i + s i) |‖y‖ - m.mid i|) ≤ u y ^ 2 * ((‖y‖ - m.mid i) ^ 2 * (c * ε))
    simp only [mul_sub, sum_sub_distrib, sum_add_distrib, ← mul_sum _ _ (4:ℝ)] at b q ⊢
    --> q : (∑ x ∈ LM n, quad na (D x.fst) fun a => ε * A x a y - ε * B x a y) ≤ 5 / 2 * ε ^ 2 * (∑ x ∈ LM n, ∑ x_1 ∈ range na, A x x_1 y ^ 2 + 4 * ∑ i ∈ LM n, ∑ i_1 ∈ range na, B i i_1 y ^ 2)
    --> ⊢ … ≤ ∑ x ∈ LM n, ∑ x_1 ∈ range na, … * A x x_1 y - ∑ x ∈ LM n, ∑ x_1 ∈ range na, Yh x y * f x.fst x_1 (s i) ‖y‖ * u y * B x x_1 y + … + c * (‖y‖ - m.mid i) ^ 2 * u y ^ 2
    refine le_of_mul_le_mul_left ?_ hε
    --> ⊢ ε * (… - …) ≤ ε * (… + c * (‖y‖ - m.mid i) ^ 2 * u y ^ 2)
    linarith)
  rw [integral_sub' i1 i2, integral_add' ((I r1).add i3).integrable ic, integral_add (I r1).integrable i3.integrable, integral_const_mul, integral_add (I r2).integrable ((I r3).const_mul 4).integrable, integral_const_mul, J r1, J r2, J r3] at K
  simp only [sum_sub_distrib, sum_add_distrib]; linarith
lemma baz (hu : Test u) (n : ℕ) (p : ℕ → Space → ℝ) (hc : ∀ i, Continuous (p i)) (hp : ∀ i < m.n, ∀ ω, ‖ω‖ ≤ 1 → 0 < p i ω) :
    Slow (fun y => m.stp (fun i => (p i (hat y))⁻¹) ‖y‖) ∧ ∀ c : Ix → ℕ → ℝ,
    2 * (∑ A ∈ LM n, ∑ i ∈ range m.n, c A i * m.X u A i) - ∑ i ∈ range m.n, m.vol i * ∑ A ∈ LM n, ∑ B ∈ LM n, c A i * (∫ ω, p i ω * (Yh A ω * Yh B ω) ∂solidAngle) * c B i ≤ ∫ y, m.stp (fun i => (p i (hat y))⁻¹) ‖y‖ * u y^2 := by
  have s : Slow fun y => m.stp (fun i => (p i (hat y))⁻¹) ‖y‖ := m.slow measurable_norm (fun i y => if i < m.n then (p i (hat y))⁻¹ else 0) fun i _ => by
    --> i : ℕ;  x✝ : i ≤ m.n  ⊢ Slow fun y => if i < m.n then (p i (hat y))⁻¹ else 0
    split_ifs with h
    --> h : i < m.n  ⊢ Slow fun y => (p i (hat y))⁻¹
    · exact slow_hat (hc i).measurable.inv ((hc i).continuousOn.inv₀ fun ω a => (hp i h ω (by simpa using a)).ne')
    --> h : ¬i < m.n  ⊢ Slow fun y => 0
    · exact .const _
  refine ⟨s, fun c => ?_⟩
  --> c : Ix → ℕ → ℝ
  have C (i) : Continuous fun ω => ∑ A ∈ LM n, ∑ B ∈ LM n, c A i * (p i ω * (Yh A ω * Yh B ω)) * c B i := by fun_prop
  have a := m.polar _ C
  --> a : ∫ (y : Space), m.stp (fun x => ∑ A ∈ LM n, ∑ B ∈ LM n, c A x * (p x (hat y) * (Yh A (hat y) * Yh B (hat y))) * c B x) ‖y‖ = ∑ i ∈ range m.n, m.vol i * ∫ (ω : Space), ∑ A ∈ LM n, ∑ B ∈ LM n, c A i * (p i ω * (Yh A ω * Yh B ω)) * c B i ∂solidAngle
  simp (disch := sint) only [integral_finsetSum, integral_mul_const, integral_const_mul] at a
  --> a : … = ∑ x ∈ range m.n, m.vol x * ∑ x_1 ∈ LM n, ∑ x_2 ∈ LM n, (c x_1 x * ∫ (a : Space), p x a * (Yh x_1 a * Yh x_2 a) ∂solidAngle) * c x_2 x
  have b := ov_sum (LM n) _ (fun A => m.SY_r (c A) A) hu.slow 1
  --> b : ∫ (y : Space), (∑ i ∈ LM n, 1 i * m.SY (c i) i y) * u y = ∑ i ∈ LM n, 1 i * ov (m.SY (c i) i) u
  simp only [Pi.one_apply, one_mul, m.SY_u hu] at b
  --> b : ∫ (y : Space), (∑ x ∈ LM n, m.SY (c x) x y) * u y = ∑ x ∈ LM n, ∑ i ∈ range m.n, c x i * m.X u x i
  have i := ((Rapid.sum (LM n) fun A _ => m.SY_r (c A) A).mul_slow hu.slow).integrable.const_mul 2
  --> i : Integrable (fun x => 2 * ((∑ i ∈ LM n, m.SY (c i) i x) * u x)) volume
  rw [← a, ← b, ← integral_const_mul, ← integral_sub i (m.sph_r _ C).integrable]
  --> ⊢ ∫ (a : Space), 2 * ((∑ i ∈ LM n, m.SY (c i) i a) * u a) - m.stp (fun x => ∑ A ∈ LM n, ∑ B ∈ LM n, c A x * (p x (hat a) * (Yh A (hat a) * Yh B (hat a))) * c B x) ‖a‖ ≤ …
  refine integral_mono (i.sub (m.sph_r _ C).integrable) ((hu.rapid.pow 2).slow_mul s).integrable fun y => ?_
  --> y : Space
  --> ⊢ 2 * ((∑ i ∈ LM n, m.SY (c i) i y) * u y) - m.stp (fun x => ∑ A ∈ LM n, ∑ B ∈ LM n, c A x * (p x (hat y) * (Yh A (hat y) * Yh B (hat y))) * c B x) ‖y‖ ≤ …
  simp only [SY, stp]; split_ifs with h
  swap; /-> h : ¬m.ix ‖y‖ < m.n  ⊢ 2 * ((∑ x ∈ LM n, 0 * Yh x (hat y)) * u y) - 0 ≤ 0 * u y ^ 2 -/ simp
  --> h : m.ix ‖y‖ < m.n
  --> ⊢ 2 * ((∑ x ∈ LM n, c x (m.ix ‖y‖) * Yh x (hat y)) * u y) - ∑ A ∈ LM n, ∑ B ∈ LM n, c A (m.ix ‖y‖) * (p (m.ix ‖y‖) (hat y) * (Yh A (hat y) * Yh B (hat y))) * c B (m.ix ‖y‖) ≤ (p (m.ix ‖y‖) (hat y))⁻¹ * u y ^ 2
  have q := hp _ h _ (hat_le y)
  --> q : 0 < p (m.ix ‖y‖) (hat y)
  generalize p _ _ = P at *
  --> P : ℝ;  q : 0 < P
  --> ⊢ … - ∑ A ∈ LM n, ∑ B ∈ LM n, c A (m.ix ‖y‖) * (P * (Yh A (hat y) * Yh B (hat y))) * c B (m.ix ‖y‖) ≤ P⁻¹ * u y ^ 2
  rw [show ∑ A ∈ LM n, ∑ B ∈ LM n, c A (m.ix ‖y‖) * (P * (Yh A (hat y) * Yh B (hat y))) * c B (m.ix ‖y‖) = P * (∑ A ∈ LM n, c A (m.ix ‖y‖) * Yh A (hat y))^2 by
    rw [sq, sum_mul_sum]; simp only [mul_sum]; congr! 2; /-> x✝¹ : Ix;  a✝¹ : x✝¹ ∈ LM n;  x✝ : Ix;  a✝ : x✝ ∈ LM n  ⊢ c x✝¹ (m.ix ‖y‖) * (P * (Yh x✝¹ (hat y) * Yh x✝ (hat y))) * c x✝ (m.ix ‖y‖) = P * (c x✝¹ (m.ix ‖y‖) * Yh x✝¹ (hat y) * (c x✝ (m.ix ‖y‖) * Yh x✝ (hat y))) -/ ring]
  --> ⊢ … - P * (∑ A ∈ LM n, c A (m.ix ‖y‖) * Yh A (hat y)) ^ 2 ≤ P⁻¹ * u y ^ 2
  rw [le_inv_mul_iff₀ q]; /-> ⊢ P * (… - …) ≤ u y ^ 2 -/ nlinarith [sq_nonneg (P * (∑ A ∈ LM n, c A (m.ix ‖y‖) * Yh A (hat y)) - u y)]
end Msh
end QM
end
end

-- Module Cell
section
noncomputable section
namespace QM
open Real Finset Numerics
open scoped RealInnerProductSpace
set_option maxHeartbeats 1000000
open intervalIntegral in
lemma cmono {a b : ℝ} (h : a ≤ b) {f F F' : ℝ → ℝ} (hf : ContinuousOn f (Set.Icc a b)) (hF : ∀ r ∈ Set.Icc a b, HasDerivAt F (F' r) r) (k : ∀ r ∈ Set.Icc a b, F' r ≤ f r) : F b - F a ≤ ∫ r in a..b, f r :=
  sub_le_integral_of_hasDeriv_right_of_le h (fun r hr => (hF r hr).continuousAt.continuousWithinAt) (fun r hr => (hF r (Set.Ioo_subset_Icc_self hr)).hasDerivWithinAt) hf.integrableOn_Icc fun r hr => k r (Set.Ioo_subset_Icc_self hr)
lemma ftc {f : ℝ → ℝ} (h : Continuous f) (a r : ℝ) : HasDerivAt (fun r => ∫ x in a..r, f x) (f r) r := (h.integral_hasStrictDerivAt a r).hasDerivAt
lemma cnn {a b : ℝ} (h : a ≤ b) {F F' : ℝ → ℝ} (hF : ∀ r ∈ Set.Icc a b, HasDerivAt F (F' r) r) (k : ∀ r ∈ Set.Icc a b, F' r ≤ 0) : F b ≤ F a := by
  simpa using cmono h (f := fun _ => 0) continuousOn_const hF k
variable {a b : ℝ} {R R' : ℝ → ℝ}
lemma ccs (h : a ≤ b) (c : Continuous R) (t : ℝ) : 2 * t * (∫ r in a..b, r^2 * R r) - t^2 * ((b^3-a^3)/3) ≤ ∫ r in a..b, r^2 * R r^2 := by
  have := cmono h (f := fun r => r^2 * R r^2) (by fun_prop) (fun r _ => ((ftc (f := fun r => r^2 * R r) (by fun_prop) a r).const_mul (2*t)).fun_sub ((hasDerivAt_pow 3 r).const_mul (t^2/3))) fun r _ => by
    --> r : ℝ;  x✝ : r ∈ Set.Icc a b
    --> ⊢ 2 * t * (r ^ 2 * R r) - t ^ 2 / 3 * (↑3 * r ^ (3 - 1)) ≤ r ^ 2 * R r ^ 2
    norm_num; /-> ⊢ 2 * t * (r ^ 2 * R r) ≤ r ^ 2 * R r ^ 2 + t ^ 2 / 3 * (3 * r ^ 2) -/ nlinarith [sq_nonneg (r*(R r-t))]
  --> this : (2 * t * ∫ (x : ℝ) in a..b, x ^ 2 * R x) - t ^ 2 / 3 * b ^ 3 - ((2 * t * ∫ (x : ℝ) in a..a, x ^ 2 * R x) - t ^ 2 / 3 * a ^ 3) ≤ ∫ (r : ℝ) in a..b, r ^ 2 * R r ^ 2
  simp at this; /-> this : … + t ^ 2 / 3 * a ^ 3 ≤ ∫ (r : ℝ) in a..b, r ^ 2 * R r ^ 2 -/ linarith
lemma cvar (c : Continuous R) (t : ℝ) : ∫ r in a..b, r^2 * (R r - t)^2 = (∫ r in a..b, r^2 * R r^2) - 2*t*(∫ r in a..b, r^2 * R r) + t^2 * ((b^3-a^3)/3) := by
  simp only [show ∀ r, r^2 * (R r-t)^2 = r^2 * R r^2 - 2*t*(r^2*R r) + t^2 * r^2 from fun r => by ring]
  --> ⊢ ∫ (r : ℝ) in a..b, r ^ 2 * R r ^ 2 - 2 * t * (r ^ 2 * R r) + t ^ 2 * r ^ 2 = …
  simp (disch := exact Continuous.intervalIntegrable (by fun_prop) _ _) only [intervalIntegral.integral_add, intervalIntegral.integral_sub, intervalIntegral.integral_const_mul]
  --> ⊢ ((∫ (x : ℝ) in a..b, x ^ 2 * R x ^ 2) - 2 * t * ∫ (x : ℝ) in a..b, x ^ 2 * R x) + t ^ 2 * ∫ (x : ℝ) in a..b, x ^ 2 = ((∫ (x : ℝ) in a..b, x ^ 2 * R x ^ 2) - 2 * t * ∫ (x : ℝ) in a..b, x ^ 2 * R x) + t ^ 2 * ((b ^ 3 - a ^ 3) / 3)
  norm_num
lemma poinc (ha : 0 < a) (h : a < b) (d : ∀ r, HasDerivAt R (R' r) r) (c' : Continuous R') (z : ∫ r in a..b, r^2 * R r = 0) : ∫ r in a..b, r^2 * R r^2 ≤ (b-a)^2 * ∫ r in a..b, r^2 * R' r^2 := by
  have c : Continuous R := continuous_iff_continuousAt.2 fun r => (d r).continuousAt
  have p := sub_pos.2 h
  --> p : 0 < b - a
  have := cmono h.le (f := fun r => (b-a)^2 * (r^2 * R' r^2)) (by fun_prop) (fun r _ =>
    ((((ftc (f := fun r => r^2 * R r^2) (by fun_prop) a r).fun_sub ((ftc (f := fun r => r^2 * R r) (by fun_prop) a r).fun_mul (d r))).const_mul 2).const_mul 1).fun_sub ((hasDerivAt_id' r).mul_const ((∫ r in a..b, r^2 * R r^2)/(b-a)))) fun r hr => by
      --> r : ℝ;  hr : r ∈ Set.Icc a b
      --> ⊢ 1 * (2 * (r ^ 2 * R r ^ 2 - (r ^ 2 * R r * R r + (∫ (x : ℝ) in a..r, x ^ 2 * R x) * R' r))) - 1 * ((∫ (r : ℝ) in a..b, r ^ 2 * R r ^ 2) / (b - a)) ≤ (b - a) ^ 2 * (r ^ 2 * R' r ^ 2)
      have k := (ccs hr.1 c (-(b-a)*R' r)).trans (intervalIntegral.integral_mono_interval le_rfl hr.1 hr.2 (.of_forall fun r => by dsimp; positivity) (Continuous.intervalIntegrable (by fun_prop) _ _))
      --> k : (2 * (-(b - a) * R' r) * ∫ (r : ℝ) in a..r, r ^ 2 * R r) - (-(b - a) * R' r) ^ 2 * ((r ^ 3 - a ^ 3) / 3) ≤ ∫ (x : ℝ) in a..b, x ^ 2 * R x ^ 2
      have v : (r^3-a^3)/3 ≤ r^2*(b-a) := by
        have : 0 < r := ha.trans_le hr.1
        nlinarith [show 0 ≤ (r-a)^2*(2*r+a) by positivity, mul_le_mul_of_nonneg_left hr.2 (sq_nonneg r)]
      have := mul_le_mul_of_nonneg_left v (sq_nonneg ((b-a)*R' r))
      --> this : ((b - a) * R' r) ^ 2 * ((r ^ 3 - a ^ 3) / 3) ≤ ((b - a) * R' r) ^ 2 * (r ^ 2 * (b - a))
      rw [sub_le_comm, one_mul (_/_), le_div_iff₀ p]; /-> ⊢ (… - (b - a) ^ 2 * (r ^ 2 * R' r ^ 2)) * (b - a) ≤ ∫ (r : ℝ) in a..b, r ^ 2 * R r ^ 2 -/ linarith
  --> this : 1 * (2 * ((∫ (x : ℝ) in a..b, x ^ 2 * R x ^ 2) - (∫ (x : ℝ) in a..b, x ^ 2 * R x) * R b)) - b * ((∫ (r : ℝ) in a..b, r ^ 2 * R r ^ 2) / (b - a)) - (1 * (2 * ((∫ (x : ℝ) in a..a, x ^ 2 * R x ^ 2) - (∫ (x : ℝ) in a..a, x ^ 2 * R x) * R a)) - a * ((∫ (r : ℝ) in a..b, r ^ 2 * R r ^ 2) / (b - a))) ≤ ∫ (r : ℝ) in a..b, (b - a) ^ 2 * (r ^ 2 * R' r ^ 2)
  simp [z] at this
  --> this : (2 * ∫ (x : ℝ) in a..b, x ^ 2 * R x ^ 2) - b * (… / (b - a)) + a * ((∫ (x : ℝ) in a..b, x ^ 2 * R x ^ 2) / (b - a)) ≤ (b - a) ^ 2 * ∫ (x : ℝ) in a..b, x ^ 2 * R' x ^ 2
  linarith [mul_div_cancel₀ (∫ r in a..b, r^2 * R r^2) p.ne']
lemma cosc (ha : 0 < a) (h : a < b) (d : ∀ r, HasDerivAt R (R' r) r) (c' : Continuous R') {W : ℝ → ℝ} (cw : Continuous W) {v D k : ℝ} (hk : 0 < k) (hv : ∫ r in a..b, W r = v * ((b^3-a^3)/3))
    (hD : ∀ r ∈ Set.Icc a b, |W r - v * r^2| ≤ D * r^2) :
    (v - D*(b-a)*k) * (∫ r in a..b, r^2 * R r^2) - D*(b-a)/k * (∫ r in a..b, r^2 * R' r^2) ≤ ∫ r in a..b, W r * R r^2 := by
  have c : Continuous R := continuous_iff_continuousAt.2 fun r => (d r).continuousAt
  have D0 : 0 ≤ D := nonneg_of_mul_nonneg_left ((abs_nonneg _).trans (hD a ⟨le_rfl, h.le⟩)) (by positivity)
  have z : ∫ r in a..b, W r - v * r^2 = 0 := by
    rw [intervalIntegral.integral_sub (cw.intervalIntegrable _ _) (Continuous.intervalIntegrable (by fun_prop) _ _), hv]; /-> ⊢ v * ((b ^ 3 - a ^ 3) / 3) - ∫ (x : ℝ) in a..b, v * x ^ 2 = 0 -/ norm_num
  have := cmono h.le (f := fun r => W r * R r^2) (by fun_prop) (fun r _ =>
    (((ftc (f := fun r => r^2 * R r^2) (by fun_prop) a r).const_mul (v - D*(b-a)*k)).fun_sub ((ftc (f := fun r => r^2 * R' r^2) (by fun_prop) a r).const_mul (D*(b-a)/k))).fun_add
      ((ftc (f := fun r => W r - v*r^2) (by fun_prop) a r).fun_mul ((d r).fun_mul (d r)))) fun r hr => by
    --> r : ℝ;  hr : r ∈ Set.Icc a b
    --> ⊢ (v - D * (b - a) * k) * (r ^ 2 * R r ^ 2) - D * (b - a) / k * (r ^ 2 * R' r ^ 2) + ((W r - v * r ^ 2) * (R r * R r) + (∫ (x : ℝ) in a..r, W x - v * x ^ 2) * (R' r * R r + R r * R' r)) ≤ W r * R r ^ 2
    have s : |∫ x in a..r, W x - v*x^2| ≤ D*r^2*(b-a) := by
      refine (intervalIntegral.norm_integral_le_of_norm_le_const (E := ℝ) (C := D*r^2) fun x hx => ?_).trans ?_
      --> x : ℝ;  hx : x ∈ Set.uIoc a r  ⊢ ‖W x - v * x ^ 2‖ ≤ D * r ^ 2
      · rw [Set.uIoc_of_le hr.1] at hx
        --> hx : x ∈ Set.Ioc a r
        refine (hD x ⟨hx.1.le, hx.2.trans hr.2⟩).trans ?_; gcongr; /-> ⊢ 0 ≤ x -/ exacts [(ha.trans hx.1).le, hx.2]
      --> ⊢ D * r ^ 2 * |r - a| ≤ D * r ^ 2 * (b - a)
      · rw [abs_of_nonneg (sub_nonneg.2 hr.1)]; gcongr; /-> ⊢ r ≤ b -/ exact hr.2
    generalize ∫ x in a..r, W x - v*x^2 = σ at *
    --> σ : ℝ;  s : |σ| ≤ D * r ^ 2 * (b - a)
    --> ⊢ … + ((W r - v * r ^ 2) * (R r * R r) + σ * (R' r * R r + R r * R' r)) ≤ W r * R r ^ 2
    obtain ⟨s1, s2⟩ := abs_le.1 s
    --> s1 : -(D * r ^ 2 * (b - a)) ≤ σ;  s2 : σ ≤ D * r ^ 2 * (b - a)
    have : 0 ≤ (D*r^2*(b-a) - σ) * ((k*R r + R' r)^2/k/2) + (σ - -(D*r^2*(b-a))) * ((k*R r - R' r)^2/k/2) :=
      add_nonneg (mul_nonneg (sub_nonneg.2 s2) (by positivity)) (mul_nonneg (sub_nonneg.2 s1) (by positivity))
    refine sub_nonneg.1 (this.trans_eq ?_); field_simp; /-> ⊢ (D * r ^ 2 * (b - a) - σ) * (k * R r + R' r) ^ 2 + (σ - -(D * r ^ 2 * (b - a))) * (k * R r - R' r) ^ 2 = 2 * (k * R r ^ 2 * W r - (r ^ 2 * (k * R r ^ 2 * (v - D * (b - a) * k) - D * (b - a) * R' r ^ 2) + k * R r * (R r * (W r - r ^ 2 * v) + σ * R' r * (1 + 1)))) -/ ring
  --> this : (((v - D * (b - a) * k) * ∫ (x : ℝ) in a..b, x ^ 2 * R x ^ 2) - D * (b - a) / k * ∫ (x : ℝ) in a..b, x ^ 2 * R' x ^ 2) + (∫ (x : ℝ) in a..b, W x - v * x ^ 2) * (R b * R b) - ((((v - D * (b - a) * k) * ∫ (x : ℝ) in a..a, x ^ 2 * R x ^ 2) - D * (b - a) / k * ∫ (x : ℝ) in a..a, x ^ 2 * R' x ^ 2) + (∫ (x : ℝ) in a..a, W x - v * x ^ 2) * (R a * R a)) ≤ ∫ (r : ℝ) in a..b, W r * R r ^ 2
  simpa only [z, intervalIntegral.integral_same, zero_mul, mul_zero, sub_zero, add_zero] using this
lemma cflux (ha : 0 < a) (h : a < b) (d : ∀ r, HasDerivAt R (R' r) r) (c' : Continuous R') {w t : ℝ} (hw : 0 < w) (ht : ∫ r in a..b, r^2 * R r = t * ((b^3-a^3)/3)) (p q : ℝ) :
    2*q*(R b - t) - 2*p*(R a - t) - cA a b / w * p^2 - cB a b / w * q^2 ≤ w * ∫ r in a..b, r^2 * R' r^2 := by
  have c : Continuous R := continuous_iff_continuousAt.2 fun r => (d r).continuousAt
  have hb := ha.trans h
  --> hb : 0 < b
  have v : 0 < b^3-a^3 := sub_pos.2 (by gcongr)
  have := cmono h.le (f := fun r => w * (r^2 * R' r^2)) (by fun_prop) (fun r hr =>
    (((((((hasDerivAt_pow 3 r).sub_const (a^3)).const_mul ((q-p)/(b^3-a^3))).const_add p).fun_mul (d r)).const_mul 2).fun_sub ((ftc (f := fun r => r^2 * R r) (by fun_prop) a r).const_mul (6*(q-p)/(b^3-a^3)))).fun_add
    (((hasDerivAt_inv (ha.trans_le hr.1).ne').const_mul ((p^2 - (q^2-p^2)*a^3/(b^3-a^3))/w)).fun_sub ((hasDerivAt_pow 2 r).const_mul ((q^2-p^2)/(b^3-a^3)/2/w)))) fun r hr => by
      --> r : ℝ;  hr : r ∈ Set.Icc a b
      --> ⊢ 2 * ((q - p) / (b ^ 3 - a ^ 3) * (↑3 * r ^ (3 - 1)) * R r + (p + (q - p) / (b ^ 3 - a ^ 3) * (r ^ 3 - a ^ 3)) * R' r) - 6 * (q - p) / (b ^ 3 - a ^ 3) * (r ^ 2 * R r) + ((p ^ 2 - (q ^ 2 - p ^ 2) * a ^ 3 / (b ^ 3 - a ^ 3)) / w * -(r ^ 2)⁻¹ - (q ^ 2 - p ^ 2) / (b ^ 3 - a ^ 3) / 2 / w * (↑2 * r ^ (2 - 1))) ≤ w * (r ^ 2 * R' r ^ 2)
      have r0 := ha.trans_le hr.1
      --> r0 : 0 < r
      have l1 : 0 ≤ r^3-a^3 := sub_nonneg.2 (by gcongr; /-> ⊢ a ≤ r -/ exact hr.1)
      have l2 : 0 ≤ b^3-r^3 := sub_nonneg.2 (by gcongr; exact hr.2)
      have : 0 ≤ ((w*r^2*R' r - (p+(q-p)/(b^3-a^3)*(r^3-a^3)))^2 + (r^3-a^3)*(b^3-r^3)*((q-p)/(b^3-a^3))^2)/(w*r^2) := by positivity
      refine sub_nonneg.1 (this.trans_eq ?_); norm_num; field_simp; ring
  rw [intervalIntegral.integral_const_mul, ht, intervalIntegral.integral_same] at this
  refine le_trans (le_of_eq ?_) this
  simp only [cA, cB]; push_cast; field_simp; ring
lemma ccell (ha : 0 < a) (h : a < b) (d : ∀ r, HasDerivAt R (R' r) r) (c' : Continuous R') {W : ℝ → ℝ} (cw : Continuous W) {v D k w0 w v' t : ℝ} (hk : 0 < k) (hv : ∫ r in a..b, W r = v * ((b^3-a^3)/3))
    (hD : ∀ r ∈ Set.Icc a b, |W r - v * r^2| ≤ D * r^2) (e1 : v' = v - D*(b-a)*k) (e2 : w = w0 - D*(b-a)/k + min 0 v' * (b-a)^2) (hw : 0 < w)
    (ht : ∫ r in a..b, r^2 * R r = t * ((b^3-a^3)/3)) (p q : ℝ) :
    v' * ((b^3-a^3)/3) * t^2 + (2*q*(R b - t) - 2*p*(R a - t) - cA a b / w * p^2 - cB a b / w * q^2) ≤ ∫ r in a..b, w0 * (r^2 * R' r^2) + W r * R r^2 := by
  have c : Continuous R := continuous_iff_continuousAt.2 fun r => (d r).continuousAt
  rw [intervalIntegral.integral_add (Continuous.intervalIntegrable (by fun_prop) _ _) (Continuous.intervalIntegrable (by fun_prop) _ _), intervalIntegral.integral_const_mul]
  --> ⊢ … ≤ (w0 * ∫ (x : ℝ) in a..b, x ^ 2 * R' x ^ 2) + ∫ (x : ℝ) in a..b, W x * R x ^ 2
  grw [cflux ha h d c' hw ht p q, ← cosc ha h d c' cw hk hv hD]
  --> ⊢ v' * ((b ^ 3 - a ^ 3) / 3) * t ^ 2 + w * ∫ (r : ℝ) in a..b, r ^ 2 * R' r ^ 2 ≤ … + (((v - D * (b - a) * k) * ∫ (r : ℝ) in a..b, r ^ 2 * R r ^ 2) - D * (b - a) / k * ∫ (r : ℝ) in a..b, r ^ 2 * R' r ^ 2)
  have P := poinc ha h (fun r => (d r).sub_const t) c' (by
    --> ⊢ ∫ (r : ℝ) in a..b, r ^ 2 * (R r - t) = 0
    simp only [mul_sub]; rw [intervalIntegral.integral_sub (Continuous.intervalIntegrable (by fun_prop) _ _) (Continuous.intervalIntegrable (by fun_prop) _ _), ht]; norm_num; /-> ⊢ t * ((b ^ 3 - a ^ 3) / 3) - (b ^ 3 - a ^ 3) / 3 * t = 0 -/ ring)
  --> P : ∫ (r : ℝ) in a..b, r ^ 2 * (R r - t) ^ 2 ≤ (b - a) ^ 2 * ∫ (r : ℝ) in a..b, r ^ 2 * R' r ^ 2
  have N : 0 ≤ ∫ r in a..b, r^2 * (R r-t)^2 := intervalIntegral.integral_nonneg h.le fun _ _ => by positivity
  have := (mul_le_mul_of_nonpos_left P (min_le_left 0 v')).trans (mul_le_mul_of_nonneg_right (min_le_right 0 v') N)
  --> this : min 0 v' * ((b - a) ^ 2 * ∫ (r : ℝ) in a..b, r ^ 2 * R' r ^ 2) ≤ v' * ∫ (r : ℝ) in a..b, r ^ 2 * (R r - t) ^ 2
  rw [cvar c, ht] at this; rw [← e1, e2]; /-> this : … ≤ v' * ((∫ (r : ℝ) in a..b, r ^ 2 * R r ^ 2) - 2 * t * (t * ((b ^ 3 - a ^ 3) / 3)) + t ^ 2 * ((b ^ 3 - a ^ 3) / 3))  ⊢ v' * ((b ^ 3 - a ^ 3) / 3) * t ^ 2 + (w0 - D * (b - a) / k + min 0 v' * (b - a) ^ 2) * ∫ (r : ℝ) in a..b, r ^ 2 * R' r ^ 2 ≤ … + ((v' * ∫ (r : ℝ) in a..b, r ^ 2 * R r ^ 2) - …) -/ linarith
lemma ctel (n : ℕ) (hn : 0 < n) (A B κ t R : ℕ → ℝ) (h0 : κ 0 = 0) (h1 : κ n = 0) (h : ∀ i, κ (i+1) = 0 ∨ κ (i+1) = 1/(B i + A (i+1))) (σ : ℕ → ℝ) (hσ : ∀ i, σ i = κ i * (t i - t (i-1))) :
    ∑ i ∈ range n, (2*σ (i+1)*(R (i+1) - t i) - 2*σ i*(R i - t i) - A i * σ i^2 - B i * σ (i+1)^2) = ∑ i ∈ range n, ((κ i + κ (i+1)) * t i^2 - 2 * κ i * t i * t (i-1)) := by
  rw [← sub_eq_zero, ← sum_sub_distrib]
  --> ⊢ ∑ x ∈ range n, (2 * σ (x + 1) * (R (x + 1) - t x) - 2 * σ x * (R x - t x) - A x * σ x ^ 2 - B x * σ (x + 1) ^ 2 - ((κ x + κ (x + 1)) * t x ^ 2 - 2 * κ x * t x * t (x - 1))) = 0
  convert sum_range_sub (fun i => 2*σ i*(R i - t i) + A i * σ i^2 + κ i * t i^2 - 2 * κ i * t i * t (i-1)) n using 1
  --> ⊢ … = ∑ i ∈ range n, (2 * σ (i + 1) * (R (i + 1) - t (i + 1)) + A (i + 1) * σ (i + 1) ^ 2 + κ (i + 1) * t (i + 1) ^ 2 - 2 * κ (i + 1) * t (i + 1) * t (i + 1 - 1) - (2 * σ i * (R i - t i) + A i * σ i ^ 2 + κ i * t i ^ 2 - 2 * κ i * t i * t (i - 1)))
  · refine sum_congr rfl fun i _ => ?_
    --> i : ℕ;  x✝ : i ∈ range n
    --> ⊢ 2 * σ (i + 1) * (R (i + 1) - t i) - 2 * σ i * (R i - t i) - A i * σ i ^ 2 - B i * σ (i + 1) ^ 2 - ((κ i + κ (i + 1)) * t i ^ 2 - 2 * κ i * t i * t (i - 1)) = … - …
    have : κ (i+1)^2 * (B i + A (i+1)) = κ (i+1) := by
      rcases h i with h | h <;> rw [h] <;> grind
    simp only [hσ, Nat.add_sub_cancel]; linear_combination -(t (i+1) - t i)^2 * this
  --> ⊢ 0 = 2 * σ n * (R n - t n) + A n * σ n ^ 2 + κ n * t n ^ 2 - 2 * κ n * t n * t (n - 1) - (2 * σ 0 * (R 0 - t 0) + A 0 * σ 0 ^ 2 + κ 0 * t 0 ^ 2 - 2 * κ 0 * t 0 * t (0 - 1))
  · simp [hσ, h0, h1]
end QM
end
end

-- Module Hlp
section
noncomputable section
namespace QM
open Real Finset Numerics
open scoped RealInnerProductSpace
set_option maxHeartbeats 1000000
lemma quadvar (n : ℕ) {ι : Type} (s : Finset ι) (B : ι → ℕ → ℝ) (H : ι → ι → ℝ) (x : ℕ → ℝ) :
    quad n (fun i j => ∑ a ∈ s, B a i * ∑ b ∈ s, B b j * H a b) x = ∑ a ∈ s, ∑ b ∈ s, (∑ i ∈ range n, B a i * x i) * H a b * ∑ i ∈ range n, B b i * x i := by
  simp only [mul_sum _ _ (B _ _), quad_sum, show ∀ a b c d, B a c * (B b d * H a b) = H a b * (B a c * B b d) from fun _ _ _ _ => by ring]
  --> ⊢ ∑ x_1 ∈ s, ∑ a ∈ s, quad n (fun i j => H x_1 a * (B x_1 i * B a j)) x = …
  simp only [mul_assoc (H _ _), quad_mul, quad_outer]; congr! 2; /-> x✝¹ : ι;  a✝¹ : x✝¹ ∈ s;  x✝ : ι;  a✝ : x✝ ∈ s  ⊢ H x✝¹ x✝ * ((∑ i ∈ range n, B x✝¹ i * x i) * ∑ i ∈ range n, B x✝ i * x i) = (∑ i ∈ range n, B x✝¹ i * x i) * H x✝¹ x✝ * ∑ i ∈ range n, B x✝ i * x i -/ ring
lemma sum_abs (n : ℕ) (h : 0 < n) (f : ℕ → ℝ) : ∑ m ∈ Ioo (-n:ℤ) n, f m.natAbs = 2 * ∑ m ∈ range n, f m - f 0 := by
  induction n, h using Nat.le_induction with
  --> ⊢ ∑ m ∈ Ioo (-↑(Nat.succ 0)) ↑(Nat.succ 0), f m.natAbs = 2 * ∑ m ∈ range (Nat.succ 0), f m - f 0
  | base => rw [show Ioo (-((Nat.succ 0:ℕ):ℤ)) (Nat.succ 0:ℕ) = {0} by decide]; simp; /-> ⊢ f 0 = 2 * f 0 - f 0 -/ ring
  | succ n h ih =>
    --> h : Nat.succ 0 ≤ n;  ih : ∑ m ∈ Ioo (-↑n) ↑n, f m.natAbs = 2 * ∑ m ∈ range n, f m - f 0
    --> ⊢ ∑ m ∈ Ioo (-↑(n + 1)) ↑(n + 1), f m.natAbs = 2 * ∑ m ∈ range (n + 1), f m - f 0
    rw [show Ioo (-((n+1:ℕ):ℤ)) (n+1:ℕ) = insert (n:ℤ) (insert (-n:ℤ) (Ioo (-n:ℤ) n)) by ext; simp only [mem_insert, mem_Ioo]; /-> a✝ : ℤ  ⊢ -↑(n + 1) < a✝ ∧ a✝ < ↑(n + 1) ↔ a✝ = ↑n ∨ a✝ = -↑n ∨ -↑n < a✝ ∧ a✝ < ↑n -/ omega,
      sum_insert (by simp only [mem_insert, mem_Ioo]; omega), sum_insert (by simp), ih, sum_range_succ]; simp; /-> ⊢ f n + (f n + (2 * ∑ m ∈ range n, f m - f 0)) = 2 * (∑ m ∈ range n, f m + f n) - f 0 -/ ring
lemma sum_deg (n) (f : ℕ → ℝ) : ∑ A ∈ LM n, f A.1 = ∑ l ∈ range n, (2*(l:ℝ)+1) * f l := by
  rw [sumLM]; congr! 1 with l; simp only [sum_const]; rw [Int.card_Icc, show ((l:ℤ)+1- -l).toNat = 2*l+1 by omega]; /-> l : ℕ;  a✝ : l ∈ range n  ⊢ (2 * l + 1) • f l = (2 * ↑l + 1) * f l -/ simp
lemma poly_lo (n : ℕ) (c : ℕ → ℝ) (e : ℕ → ℕ) {x y u : ℝ} (h : 0 ≤ x) (a : x ≤ u) (b : u ≤ y) :
    ∑ t ∈ range n, c t * x^e t + min 0 (∑ t ∈ range n, min (c t * e t * x^(e t-1)) (c t * e t * y^(e t-1))) * (y-x) ≤ ∑ t ∈ range n, c t * u^e t := by
  have k := cnn a (fun r _ => ((hasDerivAt_id' r).const_mul (min 0 (∑ t ∈ range n, min (c t * e t * x^(e t-1)) (c t * e t * y^(e t-1))))).fun_sub (.fun_sum (u := range n) fun t _ => (hasDerivAt_pow (e t) r).const_mul (c t))) fun r hr => by
    --> r : ℝ;  hr : r ∈ Set.Icc x u  ⊢ … * 1 - ∑ i ∈ range n, c i * (↑(e i) * r ^ (e i - 1)) ≤ 0
    rw [mul_one, sub_nonpos]; refine min_le_of_right_le (sum_le_sum fun t _ => ?_)
    --> t : ℕ;  x✝ : t ∈ range n
    --> ⊢ min (c t * ↑(e t) * x ^ (e t - 1)) (c t * ↑(e t) * y ^ (e t - 1)) ≤ c t * (↑(e t) * r ^ (e t - 1))
    rw [← mul_assoc]
    --> ⊢ min (c t * ↑(e t) * x ^ (e t - 1)) (c t * ↑(e t) * y ^ (e t - 1)) ≤ c t * ↑(e t) * r ^ (e t - 1)
    rcases le_total 0 (c t * e t) with p | p
    --> p : 0 ≤ c t * ↑(e t)
    · exact min_le_of_left_le (mul_le_mul_of_nonneg_left (pow_le_pow_left₀ h hr.1 _) p)
    --> p : c t * ↑(e t) ≤ 0
    · exact min_le_of_right_le (mul_le_mul_of_nonpos_left (pow_le_pow_left₀ (h.trans hr.1) (hr.2.trans b) _) p)
  --> k : min 0 (∑ t ∈ range n, min (c t * ↑(e t) * x ^ (e t - 1)) (c t * ↑(e t) * y ^ (e t - 1))) * u - ∑ i ∈ range n, c i * u ^ e i ≤ min 0 (∑ t ∈ range n, min (c t * ↑(e t) * x ^ (e t - 1)) (c t * ↑(e t) * y ^ (e t - 1))) * x - ∑ i ∈ range n, c i * x ^ e i
  linarith [mul_le_mul_of_nonpos_left b (min_le_left 0 (∑ t ∈ range n, min (c t * e t * x^(e t-1)) (c t * e t * y^(e t-1))))]
lemma uu_mem {s : ℕ} (hs : s ≤ 1) {ω : Space} (h : ‖ω‖ ≤ 1) : 0 ≤ uu s ω ∧ uu s ω ≤ 1 := by
  have := abs_le.1 ((PiLp.norm_apply_le ω 2).trans h)
  --> this : -1 ≤ ω.ofLp 2 ∧ ω.ofLp 2 ≤ 1
  interval_cases s <;> simp only [uu] <;> push_cast <;> constructor <;> linarith
lemma Slow.loc {f : ℝ → ℝ} (h : Slow f) : LocallyIntegrable f := by
  obtain ⟨C, n, k⟩ := h.growth
  exact (Continuous.locallyIntegrable (f := fun x : ℝ => C * (1+‖x‖)^n) (by fun_prop)).mono h.measurable.aestronglyMeasurable (.of_forall fun x => (k x).trans (le_abs_self _))
lemma psd_pair {n m : ℕ} {M : ℕ → ℕ → ℕ → ℕ → ℝ} (h : psd (n*m) fun x y => M (x/m) (x%m) (y/m) (y%m)) (b : ℕ → ℕ → ℝ) :
    0 ≤ ∑ j ∈ range n, ∑ a ∈ range m, ∑ k ∈ range n, ∑ c ∈ range m, b j a * M j a k c * b k c := by
  rw [← sum_range_div_mod]; refine (h fun x => b (x/m) (x%m)).trans_eq (sum_congr rfl fun x _ => ?_); rw [← sum_range_div_mod]
lemma sum_LM3 {n} (h : 3 ≤ n) (f : Ix → ℝ) : ∑ A ∈ LM n, (if A.1 < 3 then f A else 0) = ∑ A ∈ LM 3, f A := by
  rw [← sum_filter]; congr 1; ext A; simp only [LM, mem_filter, mem_sigma, mem_range]; /-> A : Ix  ⊢ (A.fst < n ∧ A.snd ∈ Icc (-↑A.fst) ↑A.fst) ∧ A.fst < 3 ↔ A.fst < 3 ∧ A.snd ∈ Icc (-↑A.fst) ↑A.fst -/ grind
end QM
end
end

-- Module At_A
def At_A.Facts : Prop :=
  ((Numerics.«e_A» (0 : ℕ)) = (0 : ℝ)) ∧
  (∀ «i» : ℕ, «i» < (Numerics.«n_A») → ((Numerics.«e_A» «i») < (Numerics.«e_A» («i» + (1 : ℕ))))) ∧
  (∀ «i» : ℕ, «i» < (Numerics.«n_A») → ((Numerics.«sh_A» «i») < (Numerics.«J_A»))) ∧
  (((Numerics.«nk_A») ≤ (Numerics.«n_A»)) ∧ (((0 … (the rest restates the numerics in Lean)
section
noncomputable section
namespace QM
open Real Finset Numerics
open scoped RealInnerProductSpace
set_option maxHeartbeats 1000000
structure Hy_A : Prop where
  z : e_A 0 = 0
  lt : ∀ i < n_A, e_A i < e_A (i+1)
  sh : ∀ i < n_A, sh_A i < J_A
  nk : nk_A ≤ n_A
  n0 : 0 < n_A
  l3 : 3 ≤ NL_A
  l20 : NL_A ≤ 20
  Z : 0 ≤ ZZ_A
  T : 0 ≤ TT_A
  ep : 0 < eps_A
  e0 : 0 ≤ eta_A
  e1 : eta_A ≤ 1
  pe : ∀ t < nt_A, pe_A t ≤ 48
  pm : ∀ j < J_A, 0 < pm_A j ∧ ∀ k : ℕ, k < 4000 → pm_A j ≤ plo_A j (k/4000) ((k+1:ℕ)/4000)
  D1 : ∀ L < NL_A, psd na_A fun a b => (if a = b then 2 else 0) - D_A L a b
  D2 : ∀ L < NL_A, psd na_A fun a b => (if a = b then 1 else 0) - D_A L a b / 2 - ∑ z ∈ range nz_A, 2 * rho_A z * (g_A L a z * g_A L b z)
  inn : 0 ≤ eta_A/8 - ZZ_A * e_A 1 + e_A 1^2 * min 0 (rlo_A 0 - 1)
  out : 0 ≤ cs_A (sh_A n_A) - ZZ_A / e_A n_A - Ph 0 (s_A n_A + s_A n_A) 0 / 2
  ce : ∀ i < n_A, i = 0 ∨ 0 ≤ vlo_A NL_A i ∧ ∀ l < NL_A, 0 < wp_A l i
  M2 : ∀ m < NL_A, psd ((NL_A-m)*nb_A) fun x y => M2_A m (x/nb_A) (x%nb_A) (y/nb_A) (y%nb_A)
  M1 : ∀ l < NL_A, psd n_A fun i j => M1_A l i j
  sm : ∀ i < n_A, s_A i ≤ smax_A (sh_A i)
lemma hy_A (h : At_A.Facts) : Hy_A := by
  unfold At_A.Facts at h
  casesm* _ ∧ _
  --> left✝²⁰ : e_A 0 = 0;  left✝¹⁹ : ∀ i < n_A, e_A i < e_A (i + 1);  left✝¹⁸ : ∀ i < n_A, sh_A i < J_A
  --> left✝¹⁷ : nk_A ≤ n_A;  left✝¹⁶ : ∀ t < nt_A, pe_A t ≤ 48;  left✝¹⁵ : 0 < n_A
  --> left✝¹⁴ : ∀ j < J_A, 0 < pm_A j ∧ ∀ k < 4000, pm_A j ≤ plo_A j (↑k / 4000) (↑(k + 1) / 4000)
  --> left✝¹³ : 3 ≤ NL_A;  left✝¹² : ∀ L < NL_A, psd na_A fun a b => (if a = b then 2 else 0) - D_A L a b
  --> left✝¹¹ : NL_A ≤ 20
  --> left✝¹⁰ : ∀ L < NL_A, psd na_A fun a b => (if a = b then 1 else 0) - D_A L a b / 2 - ∑ z ∈ range nz_A, 2 * rho_A z * (g_A L a z * g_A L b z)
  --> left✝⁹ : 0 ≤ ZZ_A;  left✝⁸ : 0 ≤ eta_A / 8 - ZZ_A * e_A 1 + e_A 1 ^ 2 * min 0 (rlo_A 0 - 1)
  --> left✝⁷ : 0 ≤ TT_A;  left✝⁶ : 0 ≤ cs_A (sh_A n_A) - ZZ_A / e_A n_A - Ph 0 (s_A n_A + s_A n_A) 0 / 2
  --> left✝⁵ : 0 < eps_A;  left✝⁴ : ∀ i < n_A, i = 0 ∨ 0 ≤ vlo_A NL_A i ∧ ∀ l < NL_A, 0 < wp_A l i
  --> left✝³ : 0 ≤ eta_A;  right✝¹ : eta_A ≤ 1
  --> left✝² : ∀ m < NL_A, psd ((NL_A - m) * nb_A) fun x y => M2_A m (x / nb_A) (x % nb_A) (y / nb_A) (y % nb_A)
  --> left✝¹ : ∀ l < NL_A, psd n_A fun i j => M1_A l i j;  left✝ : ∀ i < n_A, s_A i ≤ smax_A (sh_A i)
  --> right✝ : True
  constructor <;> with_reducible assumption
lemma s_lo_A (i) : 0.0000001 ≤ s_A i := le_add_of_nonneg_left (abs_nonneg _)
lemma s_p_A (i) : 0 < s_A i := by unfold s_A; /-> ⊢ 0 < |sd_A i| + 1e-7 -/ positivity
lemma v_p_A (i) : 0 < v_A i := by unfold v_A; /-> ⊢ 0 < |vd_A i| + 1e-7 -/ positivity
lemma vq_p_A (i) : 0 < vq_A i := by unfold vq_A; /-> ⊢ 0 < |vqd_A i| + 1e-7 -/ positivity
lemma q_p_A (i) : 0 ≤ q_A i := abs_nonneg _
lemma be_p_A (i) : 0 ≤ be_A i := sum_nonneg fun k _ => mul_nonneg (q_p_A k) (Ph_nn _ (add_pos (s_p_A _) (vq_p_A _)) _)
def own_A (i : ℕ) (r : ℝ) := ∑ k ∈ range nq_A, q_A k * Ph 0 (s_A i + vq_A k) r - Ph 0 (s_A i + s_A i) 0 / 2
lemma own_s_A (i) : Slow (own_A i) := (Slow.sum _ fun k _ => (slow_Ph 0 measurable_const measurable_id (add_pos (s_p_A i) (vq_p_A k)) fun _ => le_rfl).const_mul _).sub (.const _)
def Wp_A (l i : ℕ) (r : ℝ) := c0_A l - ZZ_A * r + r^2 * (al_A i - be_A i * r^2 - cq_A i * (r - mid_A i)^2)
def pol_A (j : ℕ) (ω : Space) := ∑ t ∈ range nt_A, pc_A j t * uu 0 ω ^ pe_A t
@[fun_prop] lemma pol_c_A (j) : Continuous (pol_A j) := by unfold pol_A; /-> ⊢ Continuous fun ω => ∑ t ∈ range nt_A, pc_A j t * uu 0 ω ^ pe_A t -/ fun_prop
def Bs_A (l a i : ℕ) : ℝ := if a < J_A then (if sh_A i = a then 1 else 0) else ext_A l (a - J_A) i
def ff_A (L a : ℕ) (s r : ℝ) := ∑ k ∈ range na_A, CC_A L a k * Pb L TT_A (s + v_A k) r
namespace Hy_A
variable (h : Hy_A) {l i : ℕ} {r : ℝ} {R : ℝ → ℝ} {u : Space → ℝ}
include h
abbrev m : Msh := ⟨e_A, n_A, h.z, h.lt⟩
def Vs (r : ℝ) := own_A (h.m.ix r) r + cs_A (sh_A (h.m.ix r)) - cq_A (h.m.ix r) * (r - mid_A (h.m.ix r))^2
def Vr (r : ℝ) := eta_A/8/r^2 - ZZ_A/r + h.Vs r
lemma Vs_s : Slow h.Vs := h.m.slow measurable_id (fun i r => own_A i r + cs_A (sh_A i) - cq_A i * (r - mid_A i)^2) fun i _ => by have := own_s_A i; /-> this : Slow (own_A i)  ⊢ Slow fun r => own_A i r + cs_A (sh_A i) - cq_A i * (r - mid_A i) ^ 2 -/ fun_prop
lemma Vr_s : Slow fun r => r^2 * h.Vr r := by
  have a : Slow fun r : ℝ => r^2/r^2 := .of_bounded (by fun_prop) 1 fun r => by by_cases h : r = 0 <;> simp [h]
  convert ((a.const_mul (eta_A/8)).sub (Slow.id.const_mul ZZ_A)).add ((Slow.id.pow 2).mul h.Vs_s) using 2 with r
  --> r : ℝ  ⊢ r ^ 2 * h.Vr r = eta_A / 8 * (r ^ 2 / r ^ 2) - ZZ_A * r + r ^ 2 * h.Vs r
  by_cases k : r = 0; simp [k]; unfold Vr; /-> k : ¬r = 0  ⊢ r ^ 2 * (eta_A / 8 / r ^ 2 - ZZ_A / r + h.Vs r) = eta_A / 8 * (r ^ 2 / r ^ 2) - ZZ_A * r + r ^ 2 * h.Vs r -/ field_simp
lemma cq_p (i) : 0 ≤ cq_A i := by
  unfold cq_A; split_ifs; /-> h✝ : i < nk_A  ⊢ 0 ≤ Ph 1 (s_A i + s_A i) 0 / eps_A -/ exacts [div_nonneg (Ph_nn _ (add_pos (s_p_A _) (s_p_A _)) _) h.ep.le, le_rfl]
lemma c0_p (l) : eta_A/8 ≤ c0_A l := by have := sub_nonneg.2 h.e1; /-> this : 0 ≤ 1 - eta_A -/ exact le_add_of_nonneg_left (by positivity)
lemma e_p (a : i ≠ 0) (b : i ≤ n_A) : 0 < e_A i := (h.z ▸ h.lt 0 h.n0).trans_le (h.m.mono (i := 1) (by omega) b)
lemma vol_p (a : i < n_A) : 0 < vol_A i := div_pos (sub_pos.2 (pow_lt_pow_left₀ (h.lt i a) (h.m.nn a.le) (by simp))) (by simp)
def EC (_ : Hy_A) (l i) (R : ℝ → ℝ) := ∫ r in e_A i..e_A (i+1), (1-eta_A)/2 * (r^2 * deriv R r^2) + Wp_A l i r * R r^2
lemma cells (hR : Test R) (l) : ∑ i ∈ range n_A, h.EC l i R ≤ radialEnergy (fun _ => 1-eta_A) h.Vr l R := by
  have d : Test (deriv R) := hR.pd 1
  have w := sub_nonneg.2 h.e1
  --> w : 0 ≤ 1 - eta_A
  have I := ((((((d.rapid.pow 2).slow_mul (Slow.id.pow 2)).add ((hR.rapid.pow 2).const_mul (l*(l+1)))).div_const 2).const_mul (1-eta_A)).add ((hR.rapid.pow 2).slow_mul h.Vr_s)).integrable
  --> I : Integrable (fun x => (1 - eta_A) * ((x ^ 2 * deriv R x ^ 2 + ↑l * (↑l + 1) * R x ^ 2) / 2) + x ^ 2 * h.Vr x * R x ^ 2) volume
  rw [radialEnergy, h.m.split I.integrableOn]
  --> ⊢ ∑ i ∈ range n_A, h.EC l i R ≤ (∑ i ∈ range h.m.n, ∫ (r : ℝ) in h.m.e i..h.m.e (i + 1), (1 - eta_A) * ((r ^ 2 * deriv R r ^ 2 + ↑l * (↑l + 1) * R r ^ 2) / 2) + r ^ 2 * h.Vr r * R r ^ 2) + ∫ (r : ℝ) in Set.Ioi (h.m.e h.m.n), (1 - eta_A) * ((r ^ 2 * deriv R r ^ 2 + ↑l * (↑l + 1) * R r ^ 2) / 2) + r ^ 2 * h.Vr r * R r ^ 2
  refine le_add_of_le_of_nonneg (sum_le_sum fun i hi => ?_) (setIntegral_nonneg measurableSet_Ioi fun r hr => ?_)
  --> i : ℕ;  hi : i ∈ range n_A  ⊢ h.EC l i R ≤ …
  · rw [mem_range] at hi
    --> hi : i < n_A
    have c1 := d.continuous; have c2 := hR.continuous
    --> c1 : Continuous (deriv R);  c2 : Continuous R
    refine intervalIntegral.integral_mono_on_of_le_Ioo (h.lt i hi).le (Continuous.intervalIntegrable (by unfold Wp_A; fun_prop) _ _) I.intervalIntegrable fun r hr => ?_
    --> r : ℝ;  hr : r ∈ Set.Ioo (e_A i) (e_A (i + 1))
    --> ⊢ (1 - eta_A) / 2 * (r ^ 2 * deriv R r ^ 2) + Wp_A l i r * R r ^ 2 ≤ …
    have p : 0 < r := (h.m.nn hi.le).trans_lt hr.1
    have t := sum_le_sum fun k (_ : k ∈ range nq_A) => mul_le_mul_of_nonneg_left (Ph_tan (add_pos (s_p_A i) (vq_p_A k)) r (mid_A i)) (q_p_A k)
    --> t : ∑ i_1 ∈ range nq_A, q_A i_1 * (Ph 0 (s_A i + vq_A i_1) (mid_A i) - (r ^ 2 - mid_A i ^ 2) * Ph 1 (s_A i + vq_A i_1) (mid_A i)) ≤ ∑ i_1 ∈ range nq_A, q_A i_1 * Ph 0 (s_A i + vq_A i_1) r
    simp only [mul_sub (q_A _), mul_left_comm (q_A _), sum_sub_distrib, ← mul_sum] at t
    --> t : ∑ x ∈ range nq_A, q_A x * Ph 0 (s_A i + vq_A x) (mid_A i) - (r ^ 2 - mid_A i ^ 2) * ∑ i_1 ∈ range nq_A, q_A i_1 * Ph 1 (s_A i + vq_A i_1) (mid_A i) ≤ …
    simp only [Vr, Vs, h.m.ix_eq hi ⟨hr.1, hr.2.le⟩, own_A, Wp_A, al_A, be_A, c0_A]
    grw [← t]; apply le_of_eq; field_simp; ring
  --> r : ℝ;  hr : r ∈ Set.Ioi (h.m.e h.m.n)
  --> ⊢ 0 ≤ (1 - eta_A) * ((r ^ 2 * deriv R r ^ 2 + ↑l * (↑l + 1) * R r ^ 2) / 2) + r ^ 2 * h.Vr r * R r ^ 2
  · have p := h.e_p h.n0.ne' le_rfl
    --> p : 0 < e_A n_A
    have a : 0 ≤ h.Vr r := by
      simp only [Vr, Vs, h.m.ix_out hr, cq_A, if_neg (not_lt.2 h.nk), own_A]
      --> ⊢ 0 ≤ eta_A / 8 / r ^ 2 - ZZ_A / r + (∑ x ∈ range nq_A, q_A x * Ph 0 (s_A n_A + vq_A x) r - Ph 0 (s_A n_A + s_A n_A) 0 / 2 + cs_A (sh_A n_A) - 0 * (r - mid_A n_A) ^ 2)
      have := h.e0
      --> this : 0 ≤ eta_A
      linarith [h.out, div_le_div_of_nonneg_left h.Z p (le_of_lt hr), show 0 ≤ eta_A/8/r^2 by positivity,
        sum_nonneg fun k (_ : k ∈ range nq_A) => mul_nonneg (q_p_A k) (Ph_nn 0 (add_pos (s_p_A n_A) (vq_p_A k)) r)]
    positivity
lemma rlo (hi : i < n_A) (hr : r ∈ Set.Icc (e_A i) (e_A (i+1))) : rlo_A i ≤ al_A i - be_A i * r^2 - cq_A i * (r - mid_A i)^2 := by
  unfold rlo_A mid_A
  --> ⊢ al_A i - be_A i * e_A (i + 1) ^ 2 - cq_A i * (e_A (i + 1) - e_A i) ^ 2 / 4 ≤ al_A i - be_A i * r ^ 2 - cq_A i * (r - (e_A i + e_A (i + 1)) / 2) ^ 2
  linarith [mul_le_mul_of_nonneg_left (pow_le_pow_left₀ ((h.m.nn hi.le).trans hr.1) hr.2 2) (be_p_A i), mul_nonneg (h.cq_p i) (mul_nonneg (sub_nonneg.2 hr.1) (sub_nonneg.2 hr.2))]
lemma Wb (l) (i0 : i ≠ 0) (hi : i < n_A) (hr : r ∈ Set.Icc (e_A i) (e_A (i+1))) : vlo_A l i * r^2 ≤ Wp_A l i r ∧ Wp_A l i r ≤ vhi_A l i * r^2 := by
  have a := h.e_p i0 hi.le
  --> a : 0 < e_A i
  have p := a.trans_le hr.1
  --> p : 0 < r
  have c : 0 ≤ c0_A l := by linarith [h.c0_p l, h.e0]
  have e : Wp_A l i r = (c0_A l/r^2 - ZZ_A/r + (al_A i - be_A i * r^2 - cq_A i * (r - mid_A i)^2)) * r^2 := by unfold Wp_A; /-> ⊢ c0_A l - ZZ_A * r + r ^ 2 * … = (c0_A l / r ^ 2 - ZZ_A / r + (al_A i - be_A i * r ^ 2 - cq_A i * (r - mid_A i) ^ 2)) * r ^ 2 -/ field_simp
  have k := h.rlo hi hr
  --> k : rlo_A i ≤ al_A i - be_A i * r ^ 2 - cq_A i * (r - mid_A i) ^ 2
  have := h.Z; have := be_p_A i
  --> this✝ : 0 ≤ ZZ_A;  this : 0 ≤ be_A i
  obtain ⟨r1, r2⟩ := hr
  --> r1 : e_A i ≤ r;  r2 : r ≤ e_A (i + 1)
  rw [e]; constructor
  --> ⊢ vlo_A l i * r ^ 2 ≤ (c0_A l / r ^ 2 - ZZ_A / r + (al_A i - be_A i * r ^ 2 - cq_A i * (r - mid_A i) ^ 2)) * r ^ 2
  · unfold vlo_A; /-> ⊢ (c0_A l / e_A (i + 1) ^ 2 - ZZ_A / e_A i + rlo_A i) * r ^ 2 ≤ … -/ gcongr
  --> ⊢ (c0_A l / r ^ 2 - ZZ_A / r + (al_A i - be_A i * r ^ 2 - cq_A i * (r - mid_A i) ^ 2)) * r ^ 2 ≤ vhi_A l i * r ^ 2
  · gcongr ?_ * _
    --> ⊢ c0_A l / r ^ 2 - ZZ_A / r + (al_A i - be_A i * r ^ 2 - cq_A i * (r - mid_A i) ^ 2) ≤ vhi_A l i
    rw [vhi_A, add_sub_assoc]; gcongr ?_ + ?_; /-> ⊢ c0_A l / r ^ 2 - ZZ_A / r ≤ c0_A l / e_A i ^ 2 - ZZ_A / e_A (i + 1) -/ gcongr
    --> ⊢ al_A i - be_A i * r ^ 2 - cq_A i * (r - mid_A i) ^ 2 ≤ al_A i - be_A i * e_A i ^ 2
    exact (sub_le_self _ (mul_nonneg (h.cq_p i) (sq_nonneg _))).trans (by gcongr)
lemma W0 (l) (hr : r ∈ Set.Icc (e_A 0) (e_A (0+1))) : r^2 ≤ Wp_A l 0 r := by
  have a := mul_le_mul_of_nonneg_left (h.rlo h.n0 hr) (sq_nonneg r)
  --> a : r ^ 2 * rlo_A 0 ≤ r ^ 2 * (al_A 0 - be_A 0 * r ^ 2 - cq_A 0 * (r - mid_A 0) ^ 2)
  rw [h.z, zero_add] at hr
  --> hr : r ∈ Set.Icc 0 (e_A 1)
  unfold Wp_A
  --> ⊢ r ^ 2 ≤ c0_A l - ZZ_A * r + r ^ 2 * (al_A 0 - be_A 0 * r ^ 2 - cq_A 0 * (r - mid_A 0) ^ 2)
  linarith [h.inn, h.c0_p l, mul_le_mul_of_nonneg_left hr.2 h.Z, mul_le_mul_of_nonpos_right (pow_le_pow_left₀ hr.1 hr.2 2) (min_le_left 0 (rlo_A 0 - 1)), mul_le_mul_of_nonneg_left (min_le_right 0 (rlo_A 0 - 1)) (sq_nonneg r)]
lemma tail (hR : Test R) : 0 ≤ radialEnergy (fun _ => 1-eta_A) h.Vr NL_A R := by
  refine (sum_nonneg fun i hi => ?_).trans (h.cells hR _)
  --> i : ℕ;  hi : i ∈ range n_A  ⊢ 0 ≤ h.EC NL_A i R
  rw [mem_range] at hi
  --> hi : i < n_A
  refine intervalIntegral.integral_nonneg (h.lt i hi).le fun r hr => ?_
  --> r : ℝ;  hr : r ∈ Set.Icc (e_A i) (e_A (i + 1))
  --> ⊢ 0 ≤ (1 - eta_A) / 2 * (r ^ 2 * deriv R r ^ 2) + Wp_A NL_A i r * R r ^ 2
  have w := sub_nonneg.2 h.e1
  --> w : 0 ≤ 1 - eta_A
  have : 0 ≤ Wp_A NL_A i r := by
    by_cases k : i = 0
    --> k : i = 0
    · subst k; /-> hi : 0 < n_A;  hr : r ∈ Set.Icc (e_A 0) (e_A (0 + 1))  ⊢ 0 ≤ Wp_A NL_A 0 r -/ exact (sq_nonneg _).trans (h.W0 _ hr)
    --> k : ¬i = 0
    · exact (mul_nonneg ((h.ce i hi).resolve_left k).1 (sq_nonneg _)).trans (h.Wb _ k hi hr).1
  positivity
lemma rad (hR : Test R) (hl : l < NL_A) : quad n_A (tri_A l) (fun i => ∫ r in e_A i..e_A (i+1), r^2 * R r) ≤ radialEnergy (fun _ => 1-eta_A) h.Vr l R := by
  refine le_trans ?_ (h.cells hR l)
  --> ⊢ (quad n_A (tri_A l) fun i => ∫ (r : ℝ) in e_A i..e_A (i + 1), r ^ 2 * R r) ≤ ∑ i ∈ range n_A, h.EC l i R
  obtain ⟨t, ht⟩ : ∃ t : ℕ → ℝ, ∀ i, t i = (∫ r in e_A i..e_A (i+1), r^2 * R r) / vol_A i := ⟨_, fun _ => rfl⟩
  have T := ctel n_A h.n0 (fun i => cA (e_A i) (e_A (i+1)) / wp_A l i) (fun i => cB (e_A i) (e_A (i+1)) / wp_A l i) (ka_A l) t (fun i => R (e_A i)) (by simp [ka_A]) (by simp [ka_A])
    (fun i => by unfold ka_A; split_ifs; exacts [.inr rfl, .inl rfl]) _ fun _ => rfl
  --> T : ∑ i ∈ range n_A, (2 * (ka_A l (i + 1) * (t (i + 1) - t (i + 1 - 1))) * (R (e_A (i + 1)) - t i) - 2 * (ka_A l i * (t i - t (i - 1))) * (R (e_A i) - t i) - cA (e_A i) (e_A (i + 1)) / wp_A l i * (ka_A l i * (t i - t (i - 1))) ^ 2 - cB (e_A i) (e_A (i + 1)) / wp_A l i * (ka_A l (i + 1) * (t (i + 1) - t (i + 1 - 1))) ^ 2) = ∑ i ∈ range n_A, ((ka_A l i + ka_A l (i + 1)) * t i ^ 2 - 2 * ka_A l i * t i * t (i - 1))
  have c1 : Continuous (deriv R) := (hR.pd 1).continuous
  have c2 := hR.continuous
  --> c2 : Continuous R
  have cw (i) : Continuous (Wp_A l i) := by unfold Wp_A; /-> ⊢ Continuous fun r => c0_A l - ZZ_A * r + r ^ 2 * (al_A i - be_A i * r ^ 2 - cq_A i * (r - mid_A i) ^ 2) -/ fun_prop
  refine Eq.trans_le ((congrArg ((∑ i ∈ range n_A, vp_A l i * vol_A i * t i^2) + ·) T).trans ?_).symm ?_
  --> ⊢ ∑ i ∈ range n_A, vp_A l i * vol_A i * t i ^ 2 + ∑ i ∈ range n_A, ((ka_A l i + ka_A l (i + 1)) * t i ^ 2 - 2 * ka_A l i * t i * t (i - 1)) = quad n_A (tri_A l) …
  · rw [← sum_add_distrib]; refine sum_congr rfl fun i hi => ?_
    --> i : ℕ;  hi : i ∈ range n_A
    --> ⊢ vp_A l i * vol_A i * t i ^ 2 + … = ∑ j ∈ range n_A, (fun i => …) i * tri_A l i j * (fun i => ∫ (r : ℝ) in e_A i..e_A (i + 1), r ^ 2 * R r) j
    have : i-1 ∈ range n_A := by grind
    simp only [tri_A, mul_sub, sub_mul, sum_sub_distrib, mul_ite, ite_mul, mul_zero, zero_mul, sum_ite_eq, sum_ite_eq', hi, this, if_true, ht]; ring
  --> ⊢ ∑ i ∈ range n_A, vp_A l i * vol_A i * t i ^ 2 + ∑ i ∈ range n_A, (2 * (ka_A l (i + 1) * (t (i + 1) - t (i + 1 - 1))) * (R (e_A (i + 1)) - t i) - 2 * (ka_A l i * (t i - t (i - 1))) * (R (e_A i) - t i) - cA (e_A i) (e_A (i + 1)) / wp_A l i * (ka_A l i * (t i - t (i - 1))) ^ 2 - cB (e_A i) (e_A (i + 1)) / wp_A l i * (ka_A l (i + 1) * (t (i + 1) - t (i + 1 - 1))) ^ 2) ≤ ∑ i ∈ range n_A, h.EC l i R
  rw [← sum_add_distrib]; refine sum_le_sum fun i hi => ?_
  --> i : ℕ;  hi : i ∈ range n_A  ⊢ vp_A l i * vol_A i * t i ^ 2 + … ≤ h.EC l i R
  rw [mem_range] at hi
  --> hi : i < n_A
  have x := ((eq_div_iff (h.vol_p hi).ne').1 (ht i)).symm
  --> x : ∫ (r : ℝ) in e_A i..e_A (i + 1), r ^ 2 * R r = t i * vol_A i
  by_cases k : i = 0
  --> k : i = 0
  · subst k
    --> hi : 0 < n_A;  x : ∫ (r : ℝ) in e_A 0..e_A (0 + 1), r ^ 2 * R r = t 0 * vol_A 0
    --> ⊢ vp_A l 0 * vol_A 0 * t 0 ^ 2 + (2 * (ka_A l (0 + 1) * (t (0 + 1) - t (0 + 1 - 1))) * (R (e_A (0 + 1)) - t 0) - 2 * (ka_A l 0 * (t 0 - t (0 - 1))) * (R (e_A 0) - t 0) - cA (e_A 0) (e_A (0 + 1)) / wp_A l 0 * (ka_A l 0 * (t 0 - t (0 - 1))) ^ 2 - cB (e_A 0) (e_A (0 + 1)) / wp_A l 0 * (ka_A l (0 + 1) * (t (0 + 1) - t (0 + 1 - 1))) ^ 2) ≤ h.EC l 0 R
    have a := (ccs (h.lt 0 hi).le c2 (t 0)).trans (c := h.EC l 0 R) (intervalIntegral.integral_mono_on (h.lt 0 hi).le (Continuous.intervalIntegrable (by fun_prop) _ _) (Continuous.intervalIntegrable (by fun_prop) _ _) fun r hr => by
      --> r : ℝ;  hr : r ∈ Set.Icc (e_A 0) (e_A (0 + 1))
      --> ⊢ r ^ 2 * R r ^ 2 ≤ (1 - eta_A) / 2 * (r ^ 2 * deriv R r ^ 2) + Wp_A l 0 r * R r ^ 2
      have w := sub_nonneg.2 h.e1
      --> w : 0 ≤ 1 - eta_A
      exact le_add_of_nonneg_of_le (by positivity) (mul_le_mul_of_nonneg_right (h.W0 l hr) (sq_nonneg _)))
    --> a : (2 * t 0 * ∫ (r : ℝ) in e_A 0..e_A (0 + 1), r ^ 2 * R r) - t 0 ^ 2 * ((e_A (0 + 1) ^ 3 - e_A 0 ^ 3) / 3) ≤ h.EC l 0 R
    rw [x] at a; simp [ka_A, vp_A, vol_A] at a ⊢; /-> a : 2 * t 0 * (t 0 * ((e_A 1 ^ 3 - e_A 0 ^ 3) / 3)) ≤ h.EC l 0 R + t 0 ^ 2 * ((e_A 1 ^ 3 - e_A 0 ^ 3) / 3)  ⊢ (e_A 1 ^ 3 - e_A 0 ^ 3) / 3 * t 0 ^ 2 ≤ h.EC l 0 R -/ linarith
  --> k : ¬i = 0
  refine ccell (h.e_p k hi.le) (h.lt i hi) (fun r => hR.differentiableAt.hasDerivAt) c1 (cw i) (v := vav_A l i) (D := dev_A l i) (k := kk_A l i) (by unfold kk_A; positivity) ?_ ?_ (if_neg k) rfl (((h.ce i hi).resolve_left k).2 l hl) x _ _
  --> ⊢ ∫ (r : ℝ) in e_A i..e_A (i + 1), Wp_A l i r = vav_A l i * ((e_A (i + 1) ^ 3 - e_A i ^ 3) / 3)
  · refine (intervalIntegral.integral_eq_sub_of_hasDerivAt (f := prim_A l i) (fun r _ => ?_) ((cw i).intervalIntegrable _ _)).trans (div_mul_cancel₀ _ (h.vol_p hi).ne').symm
    --> r : ℝ;  x✝ : r ∈ Set.uIcc (e_A i) (e_A (i + 1))  ⊢ HasDerivAt (prim_A l i) (Wp_A l i r) r
    have d (n) (c : ℝ) := (hasDerivAt_pow n r).const_mul c
    --> d : ∀ (n : ℕ) (c : ℝ), HasDerivAt (fun y => c * y ^ n) (c * (↑n * r ^ (n - 1))) r
    refine (((((d 1 _).fun_add (d 2 _)).fun_add (d 3 _)).fun_add (d 4 _)).fun_add (d 5 _)).congr_deriv ?_
    --> ⊢ c0_A l * (↑1 * r ^ (1 - 1)) + -ZZ_A / 2 * (↑2 * r ^ (2 - 1)) + (al_A i - cq_A i * mid_A i ^ 2) / 3 * (↑3 * r ^ (3 - 1)) + cq_A i * mid_A i / 2 * (↑4 * r ^ (4 - 1)) + -(be_A i + cq_A i) / 5 * (↑5 * r ^ (5 - 1)) = Wp_A l i r
    norm_num [Wp_A]; /-> ⊢ c0_A l + -ZZ_A / 2 * (2 * r) + (al_A i - cq_A i * mid_A i ^ 2) / 3 * (3 * r ^ 2) + cq_A i * mid_A i / 2 * (4 * r ^ 3) + (-cq_A i + -be_A i) / 5 * (5 * r ^ 4) = c0_A l - ZZ_A * r + r ^ 2 * (al_A i - be_A i * r ^ 2 - cq_A i * (r - mid_A i) ^ 2) -/ ring
  --> ⊢ ∀ r ∈ Set.Icc (e_A i) (e_A (i + 1)), |Wp_A l i r - vav_A l i * r ^ 2| ≤ dev_A l i * r ^ 2
  · intro r hr
    --> r : ℝ;  hr : r ∈ Set.Icc (e_A i) (e_A (i + 1))
    obtain ⟨a, b⟩ := h.Wb l k hi hr
    --> a : vlo_A l i * r ^ 2 ≤ Wp_A l i r;  b : Wp_A l i r ≤ vhi_A l i * r ^ 2
    have p : _ ≤ dev_A l i * r^2 := mul_le_mul_of_nonneg_right (le_max_left _ _) (sq_nonneg r)
    --> p : (vhi_A l i - vav_A l i) * r ^ 2 ≤ dev_A l i * r ^ 2
    have q : _ ≤ dev_A l i * r^2 := mul_le_mul_of_nonneg_right (le_max_right _ _) (sq_nonneg r)
    --> q : (vav_A l i - vlo_A l i) * r ^ 2 ≤ dev_A l i * r ^ 2
    rw [abs_le]; /-> ⊢ -(dev_A l i * r ^ 2) ≤ Wp_A l i r - vav_A l i * r ^ 2 ∧ Wp_A l i r - vav_A l i * r ^ 2 ≤ dev_A l i * r ^ 2 -/ constructor <;> linarith
lemma pol_lo {j} (hj : j < J_A) {ω : Space} (k : ‖ω‖ ≤ 1) : pm_A j ≤ pol_A j ω := by
  obtain ⟨i, hi, a, b⟩ := exists_mesh_cell (m := 4000) (x := uu 0 ω) (fun k => k/4000) (by simp) (by simpa using uu_mem (s := 0) (by simp) k)
  --> i : ℕ;  hi : i < 4000;  a : ↑i / 4000 ≤ uu 0 ω;  b : uu 0 ω ≤ ↑(i + 1) / 4000
  exact ((h.pm j hj).2 i hi).trans (poly_lo _ _ _ (by positivity) a b)
lemma pol_p (i) (hi : i < n_A) (ω : Space) (k : ‖ω‖ ≤ 1) : 0 < pol_A (sh_A i) ω := (h.pm _ (h.sh i hi)).1.trans_le (h.pol_lo (h.sh i hi) k)
def Wn (y : Space) := h.m.stp (fun i => (pol_A (sh_A i) (hat y))⁻¹) ‖y‖
def W (y : Space) := cs_A (sh_A (h.m.ix ‖y‖)) + h.Wn y
def V (y : Space) := -ZZ_A/‖y‖ + own_A (h.m.ix ‖y‖) ‖y‖ + h.W y
lemma Wn_s : Slow h.Wn := (h.m.baz .zero 0 _ (fun i => pol_c_A (sh_A i)) h.pol_p).1
lemma W_s : Slow h.W := (h.m.slow measurable_norm (fun i _ => cs_A (sh_A i)) fun _ _ => .const _).add h.Wn_s
lemma V_w : Weight h.V := (Weight.add (by fun_prop) (h.m.slow (E := Space) measurable_norm (fun i y => own_A i ‖y‖) fun i _ => (own_s_A i).comp Tempered.id.norm).weight).add h.W_s.weight
lemma loc (hu : Test u) : ∑ A ∈ LM NL_A, quad n_A (tri_A A.1) (h.m.X u A) + (∫ y, h.Wn y * u y^2) + (∫ y, cq_A (h.m.ix ‖y‖) * (‖y‖ - h.m.mid (h.m.ix ‖y‖))^2 * u y^2) ≤ (∫ y, gradSq u y)/2 + ∫ y, h.V y * u y^2 := by
  have a := sum_radialEnergy_le (w := fun _ => 1-eta_A) (v := h.Vr) 0 NL_A hu (fun _ _ => sub_nonneg.2 h.e1) (locallyIntegrable_const _) h.Vr_s.loc measurable_const (.add (by fun_prop) h.Vs_s.measurable) fun R => h.tail
  --> a : ∑ l ∈ range NL_A, ∑ m ∈ Icc (-↑l) ↑l, radialEnergy (fun x => 1 - eta_A) h.Vr l (partialWave 0 l m u) ≤ ∫ (x : Space), (1 - eta_A) * (gradSq u x / 2) + h.Vr ‖x - 0‖ * u x ^ 2
  rw [← sumLM _ fun A => radialEnergy _ _ A.1 (partialWave 0 A.1 A.2 u)] at a
  --> a : ∑ A ∈ LM NL_A, radialEnergy (fun x => 1 - eta_A) h.Vr A.fst (partialWave 0 A.fst A.snd u) ≤ …
  have b : ∑ A ∈ LM NL_A, quad n_A (tri_A A.1) (h.m.X u A) ≤ _ := (sum_le_sum fun A hA => h.rad (test_partialWave hu 0 A.1 A.2) (ltn hA)).trans a
  --> b : ∑ A ∈ LM NL_A, quad n_A (tri_A A.fst) (h.m.X u A) ≤ ∫ (x : Space), (1 - eta_A) * (gradSq u x / 2) + h.Vr ‖x - 0‖ * u x ^ 2
  have H := mul_le_mul_of_nonneg_left (hardy hu 0) h.e0
  --> H : eta_A * ∫ (x : Space), 1 / ‖x - 0‖ ^ 2 * u x ^ 2 ≤ eta_A * (4 * ∫ (x : Space), gradSq u x)
  have I {f} (hf : Weight f) := (hf.mul_rapid (hu.rapid.pow 2)).integrable
  --> I : ∀ {f : Space → ℝ}, Weight f → Integrable (fun x => f x * u x ^ 2) volume
  have i1 := hu.gradSq.integrable.const_mul ((1-eta_A)/2)
  --> i1 : Integrable (fun x => (1 - eta_A) / 2 * gradSq u x) volume
  have i2 := (I (f := fun x => 1/‖x - 0‖^2) (by fun_prop)).const_mul (eta_A/8)
  --> i2 : Integrable (fun x => eta_A / 8 * (1 / ‖x - 0‖ ^ 2 * u x ^ 2)) volume
  have i3 := I (h.m.slow measurable_norm (fun i (y : Space) => cq_A i * (‖y‖ - h.m.mid i)^2) fun _ _ => by fun_prop).weight
  --> i3 : Integrable (fun x => cq_A (h.m.ix ‖x‖) * (‖x‖ - h.m.mid (h.m.ix ‖x‖)) ^ 2 * u x ^ 2) volume
  have e := integral_sub' (i1.add i2) (((I h.Wn_s.weight).add i3).sub (I h.V_w))
  rw [integral_add' i1 i2, integral_sub' ((I h.Wn_s.weight).add i3) (I h.V_w), integral_add' (I h.Wn_s.weight) i3, integral_const_mul, integral_const_mul] at e
  have := b.trans_eq ((integral_congr_ae (.of_forall fun y => by simp only [Pi.add_apply, Pi.sub_apply, sub_zero, V, W, Vr, Vs, Msh.mid, mid_A]; ring)).trans e)
  --> this : ∑ A ∈ LM NL_A, quad n_A (tri_A A.fst) (h.m.X u A) ≤ (((1 - eta_A) / 2 * ∫ (a : Space), gradSq u a) + eta_A / 8 * ∫ (a : Space), 1 / ‖a - 0‖ ^ 2 * u a ^ 2) - (((∫ (a : Space), h.Wn a * u a ^ 2) + ∫ (a : Space), cq_A (h.m.ix ‖a‖) * (‖a‖ - h.m.mid (h.m.ix ‖a‖)) ^ 2 * u a ^ 2) - ∫ (a : Space), h.V a * u a ^ 2)
  linarith
lemma sumB (hi : i < n_A) (l) (f : ℕ → ℝ) : ∑ a ∈ range nb_A, Bs_A l a i * f a = f (sh_A i) + ∑ k ∈ range 4, ext_A l k i * f (J_A+k) := by
  rw [nb_A, sum_range_add, sum_congr rfl fun a ha => by rw [Bs_A, if_pos (mem_range.1 ha)]]; /-> ⊢ ∑ a ∈ range J_A, (if sh_A i = a then 1 else 0) * f a + ∑ x ∈ range 4, Bs_A l (J_A + x) i * f (J_A + x) = … -/ simp [Bs_A, h.sh i hi]
def b (u : Space → ℝ) (A : Ix) (a : ℕ) := ∑ i ∈ range n_A, Bs_A A.1 a i * h.m.X u A i
lemma st1 (u) {A : Ix} (hl : A.1 < NL_A) : quad nb_A (H_A A.1) (h.b u A) ≤ quad n_A (tri_A A.1) (h.m.X u A) + ((if A.1 < 3 then quad n_A (fun i j => ∑ z ∈ range nz_A, u_A A.1 z i * Yu_A A.1 z j) (h.m.X u A) else 0) + quad n_A (fun i j => ∑ z ∈ range nz_A, w_A A.1 z i * Yw_A A.1 z j) (h.m.X u A)) := by
  have a := quad_nonneg (h.M1 _ hl) (h.m.X u A)
  --> a : 0 ≤ quad n_A (fun i j => M1_A A.fst i j) (h.m.X u A)
  unfold M1_A at a
  --> a : 0 ≤ quad n_A (fun i j => tri_A A.fst i j + ∑ t ∈ range 4, P_A i t * Y2_A A.fst (off_A i + t) j - (HB_A A.fst (sh_A i) j + ∑ k ∈ range 4, ext_A A.fst k i * HB_A A.fst (J_A + k) j)) (h.m.X u A)
  rw [quad_sub, quad_add, sub_nonneg] at a
  --> a : quad n_A (fun i j => HB_A A.fst (sh_A i) j + …) (h.m.X u A) ≤ quad n_A (tri_A A.fst) (h.m.X u A) + quad n_A (fun i j => ∑ t ∈ range 4, P_A i t * Y2_A A.fst (off_A i + t) j) (h.m.X u A)
  refine le_trans (le_of_eq ?_) (a.trans_eq (congrArg _ ?_))
  --> ⊢ quad nb_A (H_A A.fst) (h.b u A) = quad n_A (fun i j => HB_A A.fst (sh_A i) j + ∑ k ∈ range 4, ext_A A.fst k i * HB_A A.fst (J_A + k) j) (h.m.X u A)
  · exact (quadvar _ _ _ _ _).symm.trans (quad_congr (fun i hi j hj => by simp only [h.sumB hi, h.sumB hj, HB_A]) _)
  --> ⊢ quad n_A (fun i j => ∑ t ∈ range 4, P_A i t * Y2_A A.fst (off_A i + t) j) (h.m.X u A) = … + …
  · by_cases k : A.1 < 3 <;> simp only [Y2_A, k, if_true, if_false, zero_add, ← quad_add, u_A, w_A, mul_add, sum_add_distrib, mul_sum, sum_mul, mul_assoc, sum_comm (s := range 4)]
lemma fib (f x : ℕ → ℝ) : ∑ i ∈ range n_A, x i * f (sh_A i) = ∑ a ∈ range J_A, (∑ i ∈ range n_A, if sh_A i = a then x i else 0) * f a := by
  simp only [sum_mul]; rw [sum_comm]; /-> ⊢ ∑ i ∈ range n_A, x i * f (sh_A i) = ∑ y ∈ range n_A, ∑ x_1 ∈ range J_A, (if sh_A y = x_1 then x y else 0) * f x_1 -/ exact sum_congr rfl fun i hi => by simp [h.sh i (mem_range.1 hi)]
lemma PM (a m n j k) (hj : j ≤ NL_A) : ∫ ω, pol_A a ω * (Yh (mj m j) ω * Yh (mj n k) ω) ∂solidAngle = if m = n then PM_A m.natAbs a j k else 0 := by
  simp (disch := sint) only [pol_A, sum_mul, mul_assoc, integral_finsetSum, integral_const_mul]
  --> ⊢ ∑ x ∈ range nt_A, pc_A a x * ∫ (a : Space), uu 0 a ^ pe_A x * (Yh (mj m j) a * Yh (mj n k) a) ∂solidAngle = …
  rw [sum_congr rfl fun t ht => by rw [upw_eq _ _ _ _ _ _ (by linarith [h.pe t (mem_range.1 ht), h.l20])]]
  --> ⊢ (∑ t ∈ range nt_A, pc_A a t * if m = n then ysc m.natAbs j * upw (pe_A t) 0 m.natAbs j k else 0) = …
  split_ifs; rfl; /-> h✝ : ¬m = n  ⊢ ∑ x ∈ range nt_A, pc_A a x * 0 = 0 -/ simp
lemma bz (hu : Test u) : ∑ m ∈ Ioo (-NL_A:ℤ) NL_A, ∑ a ∈ range J_A, quad (NL_A - m.natAbs) (Wm_A m.natAbs a) (fun j => h.b u (mj m j) a) ≤ ∫ y, h.Wn y * u y^2 := by
  obtain ⟨c, hc⟩ : ∃ c : Ix → ℕ → ℝ, ∀ m j a, c (mj m j) a = ∑ k ∈ range (NL_A - m.natAbs), h.b u (mj m k) a * Am_A m.natAbs a k j :=
    ⟨fun A a => ∑ k ∈ range (NL_A - A.2.natAbs), h.b u (mj A.2 k) a * Am_A A.2.natAbs a k (A.1 - A.2.natAbs), by simp [mj]⟩
  refine Eq.trans_le ?_ ((h.m.baz hu NL_A _ (fun i => pol_c_A (sh_A i)) h.pol_p).2 fun A i => c A (sh_A i))
  --> ⊢ … = 2 * ∑ A ∈ LM NL_A, ∑ i ∈ range h.m.n, c A (sh_A i) * h.m.X u A i - ∑ i ∈ range h.m.n, h.m.vol i * ∑ A ∈ LM NL_A, ∑ B ∈ LM NL_A, (c A (sh_A i) * ∫ (ω : Space), pol_A (sh_A i) ω * (Yh A ω * Yh B ω) ∂solidAngle) * c B (sh_A i)
  unfold Wm_A
  --> ⊢ (∑ m ∈ Ioo (-↑NL_A) ↑NL_A, ∑ a ∈ range J_A, quad (NL_A - m.natAbs) (fun j k => 2 * Am_A m.natAbs a j k - sv_A a * ∑ x ∈ range (NL_A - m.natAbs), ∑ y ∈ range (NL_A - m.natAbs), Am_A m.natAbs a j x * PM_A m.natAbs a x y * Am_A m.natAbs a k y) fun j => h.b u (mj m j) a) = …
  simp only [quad_sub, quad_mul, sum_sub_distrib, ← mul_sum _ _ (2:ℝ)]
  congr 1
  --> ⊢ (2 * ∑ i ∈ Ioo (-↑NL_A) ↑NL_A, ∑ i_1 ∈ range J_A, quad (NL_A - i.natAbs) (Am_A i.natAbs i_1) fun j => h.b u (mj i j) i_1) = 2 * ∑ x ∈ LM NL_A, ∑ i ∈ range n_A, c x (sh_A i) * h.m.X u x i
  · rw [sum_mj]; congr! 2 with m
    --> m : ℤ;  a✝ : m ∈ Ioo (-↑NL_A) ↑NL_A
    --> ⊢ (∑ i ∈ range J_A, quad (NL_A - m.natAbs) (Am_A m.natAbs i) fun j => h.b u (mj m j) i) = ∑ j ∈ range (NL_A - m.natAbs), ∑ i ∈ range n_A, c (mj m j) (sh_A i) * h.m.X u (mj m j) i
    simp only [mul_comm (c _ _), h.fib (c _)]; rw [sum_comm]
    --> ⊢ … = ∑ y ∈ range J_A, ∑ x ∈ range (NL_A - m.natAbs), (∑ i ∈ range n_A, if sh_A i = y then h.m.X u (mj m x) i else 0) * c (mj m x) y
    refine sum_congr rfl fun a ha => ?_
    --> a : ℕ;  ha : a ∈ range J_A
    --> ⊢ (quad (NL_A - m.natAbs) (Am_A m.natAbs a) fun j => h.b u (mj m j) a) = ∑ x ∈ range (NL_A - m.natAbs), (∑ i ∈ range n_A, if sh_A i = a then h.m.X u (mj m x) i else 0) * c (mj m x) a
    rw [quad, sum_comm]; congr! 1
    --> a✝ : x✝ ∈ range (NL_A - m.natAbs)
    --> ⊢ ∑ x ∈ range (NL_A - m.natAbs), h.b u (mj m x) a * Am_A m.natAbs a x x✝ * h.b u (mj m x✝) a = (∑ i ∈ range n_A, if sh_A i = a then h.m.X u (mj m x✝) i else 0) * c (mj m x✝) a
    rw [← sum_mul, hc, mul_comm]; congr 1; /-> ⊢ h.b u (mj m x✝) a = ∑ i ∈ range n_A, if sh_A i = a then h.m.X u (mj m x✝) i else 0 -/ simp [b, Bs_A, mem_range.1 ha]
  --> ⊢ (∑ x ∈ Ioo (-↑NL_A) ↑NL_A, ∑ x_1 ∈ range J_A, sv_A x_1 * quad (NL_A - x.natAbs) (fun i j => ∑ x_2 ∈ range (NL_A - x.natAbs), ∑ y ∈ range (NL_A - x.natAbs), Am_A x.natAbs x_1 i x_2 * PM_A x.natAbs x_1 x_2 y * Am_A x.natAbs x_1 j y) fun j => h.b u (mj x j) x_1) = ∑ i ∈ range n_A, …
  · refine Eq.trans ?_ (h.fib (fun a => ∑ A ∈ LM NL_A, ∑ B ∈ LM NL_A, c A a * (∫ ω, pol_A a ω * (Yh A ω * Yh B ω) ∂solidAngle) * c B a) vol_A).symm
    --> ⊢ … = ∑ a ∈ range J_A, (∑ i ∈ range n_A, if sh_A i = a then vol_A i else 0) * ∑ A ∈ LM NL_A, ∑ B ∈ LM NL_A, (c A a * ∫ (ω : Space), pol_A a ω * (Yh A ω * Yh B ω) ∂solidAngle) * c B a
    rw [sum_comm]; congr! 1 with a
    --> a : ℕ;  a✝ : a ∈ range J_A
    --> ⊢ (∑ x ∈ Ioo (-↑NL_A) ↑NL_A, sv_A a * quad (NL_A - x.natAbs) (fun i j => ∑ x_1 ∈ range (NL_A - x.natAbs), ∑ y ∈ range (NL_A - x.natAbs), Am_A x.natAbs a i x_1 * PM_A x.natAbs a x_1 y * Am_A x.natAbs a j y) fun j => h.b u (mj x j) a) = …
    rw [← mul_sum, sum_mj]; refine congrArg _ (sum_congr rfl fun m hm => ?_)
    --> m : ℤ;  hm : m ∈ Ioo (-↑NL_A) ↑NL_A
    --> ⊢ (quad (NL_A - m.natAbs) (fun i j => ∑ x ∈ range (NL_A - m.natAbs), ∑ y ∈ range (NL_A - m.natAbs), Am_A m.natAbs a i x * PM_A m.natAbs a x y * Am_A m.natAbs a j y) fun j => h.b u (mj m j) a) = ∑ j ∈ range (NL_A - m.natAbs), ∑ B ∈ LM NL_A, (c (mj m j) a * ∫ (ω : Space), pol_A a ω * (Yh (mj m j) ω * Yh B ω) ∂solidAngle) * c B a
    refine (quad_conj _ _ _).symm.trans (sum_congr rfl fun j hj => ?_)
    --> j : ℕ;  hj : j ∈ range (NL_A - m.natAbs)
    --> ⊢ ∑ j_1 ∈ range (NL_A - m.natAbs), (fun i => ∑ a_1 ∈ range (NL_A - m.natAbs), h.b u (mj m a_1) a * Am_A m.natAbs a a_1 i) j * PM_A m.natAbs a j j_1 * (fun i => ∑ a_1 ∈ range (NL_A - m.natAbs), h.b u (mj m a_1) a * Am_A m.natAbs a a_1 i) j_1 = …
    simp only [sum_mj, h.PM _ _ _ j _ (by rw [mem_range] at hj; omega), mul_ite, ite_mul, mul_zero, zero_mul, sum_ite_irrel, sum_const_zero, sum_ite_eq, hm, if_true, hc]
def Fi (m : ℤ) (x : ℕ) (y : Space) := ∑ j ∈ range (NL_A - m.natAbs), h.m.SY (FF_A m.natAbs x j) (mj m j) y
lemma Fi_r (m x) : Rapid (h.Fi m x) := .sum _ fun _ _ => h.m.SY_r _ _
lemma Fi_u (hu : Test u) (m x) : ov (h.Fi m x) u = ∑ j ∈ range (NL_A - m.natAbs), ∑ a ∈ range nb_A, Fl_A m.natAbs x j a * h.b u (mj m j) a := by
  have := Msh.ov_sum (range (NL_A - m.natAbs)) _ (fun j => h.m.SY_r (FF_A m.natAbs x j) (mj m j)) hu.slow 1
  --> this : ∫ (y : Space), (∑ i ∈ range (NL_A - m.natAbs), 1 i * h.m.SY (FF_A m.natAbs x i) (mj m i) y) * u y = ∑ i ∈ range (NL_A - m.natAbs), 1 i * ov (h.m.SY (FF_A m.natAbs x i) (mj m i)) u
  simp only [Pi.one_apply, one_mul, h.m.SY_u hu] at this
  --> this : ∫ (y : Space), (∑ x_1 ∈ range (NL_A - m.natAbs), h.m.SY (FF_A m.natAbs x x_1) (mj m x_1) y) * u y = ∑ x_1 ∈ range (NL_A - m.natAbs), ∑ i ∈ range n_A, FF_A m.natAbs x x_1 i * h.m.X u (mj m x_1) i
  refine this.trans (sum_congr rfl fun j _ => ?_)
  --> j : ℕ;  x✝ : j ∈ range (NL_A - m.natAbs)
  --> ⊢ ∑ i ∈ range n_A, FF_A m.natAbs x j i * h.m.X u (mj m j) i = …
  simp only [b, mul_sum]; rw [sum_comm]; refine sum_congr rfl fun i hi => ?_
  --> i : ℕ;  hi : i ∈ range n_A
  --> ⊢ … = ∑ x_1 ∈ range nb_A, Fl_A m.natAbs x j x_1 * (Bs_A (mj m j).fst x_1 i * h.m.X u (mj m j) i)
  rw [FF_A, ← h.sumB (mem_range.1 hi), sum_mul]; congr! 1; simp only [mj]; /-> a✝ : x✝ ∈ range nb_A  ⊢ Bs_A (m.natAbs + j) x✝ i * Fl_A m.natAbs x j x✝ * h.m.X u ⟨m.natAbs + j, m⟩ i = Fl_A m.natAbs x j x✝ * (Bs_A (m.natAbs + j) x✝ i * h.m.X u ⟨m.natAbs + j, m⟩ i) -/ ring
lemma st2 (hu : Test u) (m : ℤ) (hm : m ∈ Ioo (-NL_A:ℤ) NL_A) : 0 ≤ ∑ j ∈ range (NL_A - m.natAbs), quad nb_A (H_A (mj m j).1) (h.b u (mj m j)) +
    ∑ a ∈ range J_A, quad (NL_A - m.natAbs) (Wm_A m.natAbs a) (fun j => h.b u (mj m j) a) + ∑ x ∈ range (nf_A m.natAbs), ov (h.Fi m x) u * ov (h.Fi m x) u := by
  refine (psd_pair (h.M2 m.natAbs (by rw [mem_Ioo] at hm; omega)) fun j a => h.b u (mj m j) a).trans_eq ?_
  --> ⊢ ∑ j ∈ range (NL_A - m.natAbs), ∑ a ∈ range nb_A, ∑ k ∈ range (NL_A - m.natAbs), ∑ c ∈ range nb_A, h.b u (mj m j) a * M2_A m.natAbs j a k c * h.b u (mj m k) c = …
  simp only [M2_A, mul_add, add_mul, sum_add_distrib]
  congr 1; congr 1
  --> ⊢ ∑ x ∈ range (NL_A - m.natAbs), ∑ x_1 ∈ range nb_A, ∑ x_2 ∈ range (NL_A - m.natAbs), ∑ x_3 ∈ range nb_A, (h.b u (mj m x) x_1 * if x = x_2 then H_A (m.natAbs + x) x_1 x_3 else 0) * h.b u (mj m x_2) x_3 = …
  · exact sum_congr rfl fun j hj => by simp [quad, mj, mem_range.1 hj]
  --> ⊢ ∑ x ∈ range (NL_A - m.natAbs), ∑ x_1 ∈ range nb_A, ∑ x_2 ∈ range (NL_A - m.natAbs), ∑ x_3 ∈ range nb_A, (h.b u (mj m x) x_1 * if x_1 = x_3 then if x_1 < J_A then Wm_A m.natAbs x_1 x x_2 else 0 else 0) * h.b u (mj m x_2) x_3 = …
  · rw [sum_comm, nb_A, sum_range_add]; simp only [show ∀ k, ¬ J_A+k < J_A by omega, if_false, ite_self, mul_zero, zero_mul, sum_const_zero, add_zero]
    --> ⊢ ∑ x ∈ range J_A, ∑ x_1 ∈ range (NL_A - m.natAbs), ∑ x_2 ∈ range (NL_A - m.natAbs), ∑ x_3 ∈ range (J_A + 4), (h.b u (mj m x_1) x * if x = x_3 then if x < J_A then Wm_A m.natAbs x x_1 x_2 else 0 else 0) * h.b u (mj m x_2) x_3 = …
    exact sum_congr rfl fun a ha => by simp [quad, mem_range.1 ha, show a < J_A+4 by rw [mem_range] at ha; /-> a : ℕ;  ha : a < J_A -/ omega]
  --> ⊢ ∑ x ∈ range (NL_A - m.natAbs), ∑ x_1 ∈ range nb_A, ∑ x_2 ∈ range (NL_A - m.natAbs), ∑ x_3 ∈ range nb_A, (h.b u (mj m x) x_1 * ∑ x_4 ∈ range (nf_A m.natAbs), Fl_A m.natAbs x_4 x x_1 * Fl_A m.natAbs x_4 x_2 x_3) * h.b u (mj m x_2) x_3 = …
  · simp only [h.Fi_u hu, sum_mul]; simp only [mul_sum]; symm
    rw [Msh.c3]; congr! 2; rw [Msh.c3]; congr! 2; rw [sum_mul]; congr! 1; /-> x✝⁴ : ℕ;  a✝⁴ : x✝⁴ ∈ range (NL_A - m.natAbs);  x✝³ : ℕ;  a✝³ : x✝³ ∈ range nb_A;  x✝² : ℕ;  a✝² : x✝² ∈ range (NL_A - m.natAbs);  x✝¹ : ℕ;  a✝¹ : x✝¹ ∈ range nb_A;  x✝ : ℕ;  a✝ : x✝ ∈ range (nf_A m.natAbs)  ⊢ Fl_A m.natAbs x✝ x✝⁴ x✝³ * h.b u (mj m x✝⁴) x✝³ * (Fl_A m.natAbs x✝ x✝² x✝¹ * h.b u (mj m x✝²) x✝¹) = h.b u (mj m x✝⁴) x✝³ * (Fl_A m.natAbs x✝ x✝⁴ x✝³ * Fl_A m.natAbs x✝ x✝² x✝¹) * h.b u (mj m x✝²) x✝¹ -/ ring
def F (M : Ix) (a : ℕ) (y : Space) := Yh M y * ff_A M.1 a (s_A (h.m.ix ‖y‖)) ‖y‖
lemma ff_s (M a) (s : ℝ) (hs : 0 < s) : Slow (fun y => Yh M y * ff_A M.1 a s ‖y‖) := (Yh_s M).mul (.sum _ fun k _ =>
  ((slow_Ph _ measurable_const measurable_norm (add_pos hs (v_p_A k)) fun _ => le_rfl).sub (slow_Ph _ measurable_const measurable_norm (add_pos_of_pos_of_nonneg (add_pos hs (v_p_A k)) h.T) fun _ => le_rfl)).const_mul _)
lemma F_s (M a) : Slow (h.F M a) := h.m.slow measurable_norm _ fun i _ => h.ff_s M a _ (s_p_A i)
lemma bes : Bes TT_A NL_A na_A ff_A D_A := QM.bes _ _ _ _ v_p_A h.T _
lemma one (hu : Test u) : 0 ≤ ((∫ y, gradSq u y)/2 + ∫ y, h.V y * u y^2) + qO NL_A na_A nz_A 3 ty_A g_A (h.m.UU u_A) (h.m.UU w_A) h.F u + ∑ m ∈ Ioo (-NL_A:ℤ) NL_A, ∑ x ∈ range (nf_A m.natAbs), ov (h.Fi m x) u * ov (h.Fi m x) u := by
  have o : ∑ A ∈ LM 3, quad n_A (fun i j => ∑ z ∈ range nz_A, u_A A.1 z i * Yu_A A.1 z j) (h.m.X u A) + ∑ A ∈ LM NL_A, quad n_A (fun i j => ∑ z ∈ range nz_A, w_A A.1 z i * Yw_A A.1 z j) (h.m.X u A) ≤ qO NL_A na_A nz_A 3 ty_A g_A (h.m.UU u_A) (h.m.UU w_A) h.F u + _ :=
    h.m.oform h.bes h.T h.ep h.D1 s_A s_p_A h.F_s nk_A nz_A 3 h.nk ty_A g_A u_A w_A (fun i hi => by simp [u_A, w_A, P_A, hi]) cq_A (fun _ => rfl) fb_A (fun _ _ _ => rfl) hu
  --> o : ∑ A ∈ LM 3, quad n_A (fun i j => ∑ z ∈ range nz_A, u_A A.fst z i * Yu_A A.fst z j) (h.m.X u A) + ∑ A ∈ LM NL_A, quad n_A (fun i j => ∑ z ∈ range nz_A, w_A A.fst z i * Yw_A A.fst z j) (h.m.X u A) ≤ qO NL_A na_A nz_A 3 ty_A g_A (h.m.UU u_A) (h.m.UU w_A) h.F u + ∫ (y : Space), cq_A (h.m.ix ‖y‖) * (‖y‖ - h.m.mid (h.m.ix ‖y‖)) ^ 2 * u y ^ 2
  have a := sum_le_sum fun A (hA : A ∈ LM NL_A) => h.st1 u (ltn hA)
  --> a : ∑ i ∈ LM NL_A, quad nb_A (H_A i.fst) (h.b u i) ≤ ∑ i ∈ LM NL_A, (quad n_A (tri_A i.fst) (h.m.X u i) + ((if i.fst < 3 then quad n_A (fun i_1 j => ∑ z ∈ range nz_A, u_A i.fst z i_1 * Yu_A i.fst z j) (h.m.X u i) else 0) + quad n_A (fun i_1 j => ∑ z ∈ range nz_A, w_A i.fst z i_1 * Yw_A i.fst z j) (h.m.X u i)))
  rw [sum_mj, sum_add_distrib, sum_add_distrib, sum_LM3 h.l3] at a
  --> a : ∑ m ∈ Ioo (-↑NL_A) ↑NL_A, ∑ j ∈ range (NL_A - m.natAbs), quad nb_A (H_A (mj m j).fst) (h.b u (mj m j)) ≤ ∑ x ∈ LM NL_A, quad n_A (tri_A x.fst) (h.m.X u x) + (∑ A ∈ LM 3, quad n_A (fun i j => ∑ z ∈ range nz_A, u_A A.fst z i * Yu_A A.fst z j) (h.m.X u A) + ∑ x ∈ LM NL_A, quad n_A (fun i j => ∑ z ∈ range nz_A, w_A x.fst z i * Yw_A x.fst z j) (h.m.X u x))
  have b := sum_nonneg (h.st2 hu)
  --> b : 0 ≤ ∑ i ∈ Ioo (-↑NL_A) ↑NL_A, ((∑ j ∈ range (NL_A - i.natAbs), quad nb_A (H_A (mj i j).fst) (h.b u (mj i j)) + ∑ a ∈ range J_A, quad (NL_A - i.natAbs) (Wm_A i.natAbs a) fun j => h.b u (mj i j) a) + ∑ x ∈ range (nf_A i.natAbs), ov (h.Fi i x) u * ov (h.Fi i x) u)
  simp only [sum_add_distrib] at b
  --> b : 0 ≤ (∑ x ∈ Ioo (-↑NL_A) ↑NL_A, ∑ j ∈ range (NL_A - x.natAbs), quad nb_A (H_A (mj x j).fst) (h.b u (mj x j)) + ∑ x ∈ Ioo (-↑NL_A) ↑NL_A, ∑ a ∈ range J_A, quad (NL_A - x.natAbs) (Wm_A x.natAbs a) fun j => h.b u (mj x j) a) + ∑ x ∈ Ioo (-↑NL_A) ↑NL_A, ∑ x_1 ∈ range (nf_A x.natAbs), ov (h.Fi x x_1) u * ov (h.Fi x x_1) u
  linarith [h.loc hu, h.bz hu]
theorem atom (c) : AtomB h.V NL_A na_A h.F D_A (En_A 0) c := by
  refine AtomB.shift ?_ c
  --> N✝ : ℕ;  up✝ : Fin N✝ → ℕ;  ψ✝ : Config N✝ → ℝ;  S✝ : Finset ℕ
  --> ⊢ AtomB h.V NL_A na_A h.F D_A (En_A 0) 0
  intro N up ψ S hψ hP hS G X hG hX hk ons
  --> N : ℕ;  up : Fin N → ℕ;  ψ : Config N → ℝ;  S : Finset ℕ;  hψ : Test ψ;  hP : LPauli up ψ
  --> hS : #S = 2;  G : Ix → ℕ → Config N → ℝ;  X : Config N → ℝ;  hG : ∀ (M : Ix) (a : ℕ), Slow (G M a)
  --> hX : Slow X
  --> hk : ∀ (M : Ix) (a : ℕ), ∀ j ∈ II up S, ∀ (x : Fin N → Space), ∃ k, ∀ (y : Space), G M a (Function.update x j y) = h.F M a (y - 0) + k
  --> ons : ∀ (x : Config N) (t : ℝ) (d : Ix → ℕ → ℝ), 0 ≤ X x * t ^ 2 + 2 * ∑ M ∈ LM NL_A, ∑ a ∈ range na_A, G M a x * t * d M a + ∑ M ∈ LM NL_A, quad na_A (D_A M.fst) (d M)
  --> ⊢ 0 ≤ (En_A 0 * ∫ (x : Config N), ψ x ^ 2) + ∑ j ∈ II up S, ((∫ (x : Config N), gradSqOf j ψ x) / 2 + ∫ (x : Config N), h.V (x j - 0) * ψ x ^ 2) + (∫ (x : Config N), X x * ψ x ^ 2) / 2
  simp only [sub_zero] at hk ⊢
  --> hk : ∀ (M : Ix) (a : ℕ), ∀ j ∈ II up S, ∀ (x : Fin N → Space), ∃ k, ∀ (y : Space), G M a (Function.update x j y) = h.F M a y + k
  --> ⊢ 0 ≤ … + ∑ x ∈ II up S, ((∫ (x_1 : Config N), gradSqOf x ψ x_1) / 2 + ∫ (x_1 : Config N), h.V (x_1 x) * ψ x_1 ^ 2) + …
  obtain ⟨Q, L, a⟩ := many hψ hP hS (nz := nz_A) ty_A g_A D_A (h.m.fam 3 u_A) (h.m.fam NL_A w_A) h.F_s hG hX hk ons rho_A (fun _ => rfl) h.D2
  --> Q : ℝ;  L : Lf (II up S) ψ (qO NL_A na_A nz_A 3 ty_A g_A (h.m.UU u_A) (h.m.UU w_A) h.F) Q
  --> a : Q - (∑ z ∈ range nz_A, if ty_A z = 0 then 0 else 2 * ∑ A ∈ LM 3, h.m.ip (u_A A.fst z) (u_A A.fst z)) * ∫ (x : Config N), ψ x ^ 2 ≤ (∫ (x : Config N), X x * ψ x ^ 2) / 2
  have b := (((lfH hψ h.V_w _).add L).add (Lf.sum (Ioo (-NL_A:ℤ) NL_A) fun m => Lf.sum (range (nf_A m.natAbs)) fun x => lfE hψ.rapid hP (h.Fi_r m x) (h.Fi_r m x))).nn hψ fun u => h.one
  --> b : 0 ≤ ∑ j ∈ II up S, ((∫ (x : Config N), gradSqOf j ψ x) / 2 + ∫ (x : Config N), h.V (x j) * ψ x ^ 2) + Q + ∑ i ∈ Ioo (-↑NL_A) ↑NL_A, ∑ i_1 ∈ range (nf_A i.natAbs), ⟪EE S (h.Fi i i_1) (h.Fi i i_1) (Fock.embed up ψ), Fock.embed up ψ⟫
  have c := sum_le_sum fun m (_ : m ∈ Ioo (-NL_A:ℤ) NL_A) => sum_le_sum fun x (_ : x ∈ range (nf_A m.natAbs)) => fill hψ hP hS (h.Fi_r m x)
  --> c : ∑ i ∈ Ioo (-↑NL_A) ↑NL_A, ∑ i_1 ∈ range (nf_A i.natAbs), ⟪EE S (h.Fi i i_1) (h.Fi i i_1) (Fock.embed up ψ), Fock.embed up ψ⟫ ≤ ∑ i ∈ Ioo (-↑NL_A) ↑NL_A, ∑ i_1 ∈ range (nf_A i.natAbs), 2 * ov (h.Fi i i_1) (h.Fi i i_1) * ∫ (x : Config N), ψ x ^ 2
  have e (m : ℤ) : ∑ x ∈ range (nf_A m.natAbs), 2 * ov (h.Fi m x) (h.Fi m x) = trf_A m.natAbs :=
    sum_congr rfl fun x _ => congrArg _ (h.m.SYsq _ (mj m) (fun j _ => okmj m j) (fun _ _ k => (mj_inj.1 k).2) _)
  simp only [← sum_mul, e] at c
  --> c : … ≤ (∑ i ∈ Ioo (-↑NL_A) ↑NL_A, trf_A i.natAbs) * ∫ (x : Config N), ψ x ^ 2
  rw [sum_abs _ (by linarith [h.l3])] at c
  --> c : … ≤ (2 * ∑ m ∈ range NL_A, trf_A m - trf_A 0) * ∫ (x : Config N), ψ x ^ 2
  have d (z) : ∑ A ∈ LM 3, h.m.ip (u_A A.1 z) (u_A A.1 z) = _ := sum_deg 3 fun l => uu_A l z z
  --> d : ∀ (z : ℕ), ∑ A ∈ LM 3, h.m.ip (u_A A.fst z) (u_A A.fst z) = ∑ l ∈ range 3, (2 * ↑l + 1) * uu_A l z z
  simp only [d] at a
  --> a : Q - (∑ x ∈ range nz_A, if ty_A x = 0 then 0 else 2 * ∑ l ∈ range 3, (2 * ↑l + 1) * uu_A l x x) * ∫ (x : Config N), ψ x ^ 2 ≤ …
  unfold En_A; /-> ⊢ 0 ≤ (((∑ z ∈ range nz_A, if ty_A z = 0 then 0 else 2 * ∑ l ∈ range 3, (2 * ↑l + 1) * uu_A l z z) + (2 * ∑ m ∈ range NL_A, trf_A m - trf_A 0)) * ∫ (x : Config N), ψ x ^ 2) + … + … -/ linarith
end Hy_A
end QM
end
end

-- Module At_B
def At_B.Facts : Prop :=
  ((Numerics.«e_B» (0 : ℕ)) = (0 : ℝ)) ∧
  (∀ «i» : ℕ, «i» < (Numerics.«n_B») → ((Numerics.«e_B» «i») < (Numerics.«e_B» («i» + (1 : ℕ))))) ∧
  (∀ «i» : ℕ, «i» < (Numerics.«n_B») → ((Numerics.«sh_B» «i») < (Numerics.«J_B»))) ∧
  (((Numerics.«nk_B») ≤ (Numerics.«n_B»)) ∧ (((0 … (the rest restates the numerics in Lean)
section
noncomputable section
namespace QM
open Real Finset Numerics
open scoped RealInnerProductSpace
set_option maxHeartbeats 1000000
structure Hy_B : Prop where
  z : e_B 0 = 0
  lt : ∀ i < n_B, e_B i < e_B (i+1)
  sh : ∀ i < n_B, sh_B i < J_B
  nk : nk_B ≤ n_B
  n0 : 0 < n_B
  l3 : 3 ≤ NL_B
  l20 : NL_B ≤ 20
  Z : 0 ≤ ZZ_B
  T : 0 ≤ TT_B
  ep : 0 < eps_B
  e0 : 0 ≤ eta_B
  e1 : eta_B ≤ 1
  pe : ∀ t < nt_B, pe_B t ≤ 48
  pm : ∀ j < J_B, 0 < pm_B j ∧ ∀ k : ℕ, k < 4000 → pm_B j ≤ plo_B j (k/4000) ((k+1:ℕ)/4000)
  D1 : ∀ L < NL_B, psd na_B fun a b => (if a = b then 2 else 0) - D_B L a b
  D2 : ∀ L < NL_B, psd na_B fun a b => (if a = b then 1 else 0) - D_B L a b / 2 - ∑ z ∈ range nz_B, 2 * rho_B z * (g_B L a z * g_B L b z)
  inn : 0 ≤ eta_B/8 - ZZ_B * e_B 1 + e_B 1^2 * min 0 (rlo_B 0 - 1)
  out : 0 ≤ cs_B (sh_B n_B) - ZZ_B / e_B n_B - Ph 0 (s_B n_B + s_B n_B) 0 / 2
  ce : ∀ i < n_B, i = 0 ∨ 0 ≤ vlo_B NL_B i ∧ ∀ l < NL_B, 0 < wp_B l i
  M2 : ∀ m < NL_B, psd ((NL_B-m)*nb_B) fun x y => M2_B m (x/nb_B) (x%nb_B) (y/nb_B) (y%nb_B)
  M1 : ∀ l < NL_B, psd n_B fun i j => M1_B l i j
  sm : ∀ i < n_B, s_B i ≤ smax_B (sh_B i)
lemma hy_B (h : At_B.Facts) : Hy_B := by
  unfold At_B.Facts at h
  casesm* _ ∧ _
  --> left✝²⁰ : e_B 0 = 0;  left✝¹⁹ : ∀ i < n_B, e_B i < e_B (i + 1);  left✝¹⁸ : ∀ i < n_B, sh_B i < J_B
  --> left✝¹⁷ : nk_B ≤ n_B;  left✝¹⁶ : ∀ t < nt_B, pe_B t ≤ 48;  left✝¹⁵ : 0 < n_B
  --> left✝¹⁴ : ∀ j < J_B, 0 < pm_B j ∧ ∀ k < 4000, pm_B j ≤ plo_B j (↑k / 4000) (↑(k + 1) / 4000)
  --> left✝¹³ : 3 ≤ NL_B;  left✝¹² : ∀ L < NL_B, psd na_B fun a b => (if a = b then 2 else 0) - D_B L a b
  --> left✝¹¹ : NL_B ≤ 20
  --> left✝¹⁰ : ∀ L < NL_B, psd na_B fun a b => (if a = b then 1 else 0) - D_B L a b / 2 - ∑ z ∈ range nz_B, 2 * rho_B z * (g_B L a z * g_B L b z)
  --> left✝⁹ : 0 ≤ ZZ_B;  left✝⁸ : 0 ≤ eta_B / 8 - ZZ_B * e_B 1 + e_B 1 ^ 2 * min 0 (rlo_B 0 - 1)
  --> left✝⁷ : 0 ≤ TT_B;  left✝⁶ : 0 ≤ cs_B (sh_B n_B) - ZZ_B / e_B n_B - Ph 0 (s_B n_B + s_B n_B) 0 / 2
  --> left✝⁵ : 0 < eps_B;  left✝⁴ : ∀ i < n_B, i = 0 ∨ 0 ≤ vlo_B NL_B i ∧ ∀ l < NL_B, 0 < wp_B l i
  --> left✝³ : 0 ≤ eta_B;  right✝¹ : eta_B ≤ 1
  --> left✝² : ∀ m < NL_B, psd ((NL_B - m) * nb_B) fun x y => M2_B m (x / nb_B) (x % nb_B) (y / nb_B) (y % nb_B)
  --> left✝¹ : ∀ l < NL_B, psd n_B fun i j => M1_B l i j;  left✝ : ∀ i < n_B, s_B i ≤ smax_B (sh_B i)
  --> right✝ : True
  constructor <;> with_reducible assumption
lemma s_lo_B (i) : 0.0000001 ≤ s_B i := le_add_of_nonneg_left (abs_nonneg _)
lemma s_p_B (i) : 0 < s_B i := by unfold s_B; /-> ⊢ 0 < |sd_B i| + 1e-7 -/ positivity
lemma v_p_B (i) : 0 < v_B i := by unfold v_B; /-> ⊢ 0 < |vd_B i| + 1e-7 -/ positivity
lemma vq_p_B (i) : 0 < vq_B i := by unfold vq_B; /-> ⊢ 0 < |vqd_B i| + 1e-7 -/ positivity
lemma q_p_B (i) : 0 ≤ q_B i := abs_nonneg _
lemma be_p_B (i) : 0 ≤ be_B i := sum_nonneg fun k _ => mul_nonneg (q_p_B k) (Ph_nn _ (add_pos (s_p_B _) (vq_p_B _)) _)
def own_B (i : ℕ) (r : ℝ) := ∑ k ∈ range nq_B, q_B k * Ph 0 (s_B i + vq_B k) r - Ph 0 (s_B i + s_B i) 0 / 2
lemma own_s_B (i) : Slow (own_B i) := (Slow.sum _ fun k _ => (slow_Ph 0 measurable_const measurable_id (add_pos (s_p_B i) (vq_p_B k)) fun _ => le_rfl).const_mul _).sub (.const _)
def Wp_B (l i : ℕ) (r : ℝ) := c0_B l - ZZ_B * r + r^2 * (al_B i - be_B i * r^2 - cq_B i * (r - mid_B i)^2)
def pol_B (j : ℕ) (ω : Space) := ∑ t ∈ range nt_B, pc_B j t * uu 1 ω ^ pe_B t
@[fun_prop] lemma pol_c_B (j) : Continuous (pol_B j) := by unfold pol_B; /-> ⊢ Continuous fun ω => ∑ t ∈ range nt_B, pc_B j t * uu 1 ω ^ pe_B t -/ fun_prop
def Bs_B (l a i : ℕ) : ℝ := if a < J_B then (if sh_B i = a then 1 else 0) else ext_B l (a - J_B) i
def ff_B (L a : ℕ) (s r : ℝ) := ∑ k ∈ range na_B, CC_B L a k * Pb L TT_B (s + v_B k) r
namespace Hy_B
variable (h : Hy_B) {l i : ℕ} {r : ℝ} {R : ℝ → ℝ} {u : Space → ℝ}
include h
abbrev m : Msh := ⟨e_B, n_B, h.z, h.lt⟩
def Vs (r : ℝ) := own_B (h.m.ix r) r + cs_B (sh_B (h.m.ix r)) - cq_B (h.m.ix r) * (r - mid_B (h.m.ix r))^2
def Vr (r : ℝ) := eta_B/8/r^2 - ZZ_B/r + h.Vs r
lemma Vs_s : Slow h.Vs := h.m.slow measurable_id (fun i r => own_B i r + cs_B (sh_B i) - cq_B i * (r - mid_B i)^2) fun i _ => by have := own_s_B i; /-> this : Slow (own_B i)  ⊢ Slow fun r => own_B i r + cs_B (sh_B i) - cq_B i * (r - mid_B i) ^ 2 -/ fun_prop
lemma Vr_s : Slow fun r => r^2 * h.Vr r := by
  have a : Slow fun r : ℝ => r^2/r^2 := .of_bounded (by fun_prop) 1 fun r => by by_cases h : r = 0 <;> simp [h]
  convert ((a.const_mul (eta_B/8)).sub (Slow.id.const_mul ZZ_B)).add ((Slow.id.pow 2).mul h.Vs_s) using 2 with r
  --> r : ℝ  ⊢ r ^ 2 * h.Vr r = eta_B / 8 * (r ^ 2 / r ^ 2) - ZZ_B * r + r ^ 2 * h.Vs r
  by_cases k : r = 0; simp [k]; unfold Vr; /-> k : ¬r = 0  ⊢ r ^ 2 * (eta_B / 8 / r ^ 2 - ZZ_B / r + h.Vs r) = eta_B / 8 * (r ^ 2 / r ^ 2) - ZZ_B * r + r ^ 2 * h.Vs r -/ field_simp
lemma cq_p (i) : 0 ≤ cq_B i := by
  unfold cq_B; split_ifs; /-> h✝ : i < nk_B  ⊢ 0 ≤ Ph 1 (s_B i + s_B i) 0 / eps_B -/ exacts [div_nonneg (Ph_nn _ (add_pos (s_p_B _) (s_p_B _)) _) h.ep.le, le_rfl]
lemma c0_p (l) : eta_B/8 ≤ c0_B l := by have := sub_nonneg.2 h.e1; /-> this : 0 ≤ 1 - eta_B -/ exact le_add_of_nonneg_left (by positivity)
lemma e_p (a : i ≠ 0) (b : i ≤ n_B) : 0 < e_B i := (h.z ▸ h.lt 0 h.n0).trans_le (h.m.mono (i := 1) (by omega) b)
lemma vol_p (a : i < n_B) : 0 < vol_B i := div_pos (sub_pos.2 (pow_lt_pow_left₀ (h.lt i a) (h.m.nn a.le) (by simp))) (by simp)
def EC (_ : Hy_B) (l i) (R : ℝ → ℝ) := ∫ r in e_B i..e_B (i+1), (1-eta_B)/2 * (r^2 * deriv R r^2) + Wp_B l i r * R r^2
lemma cells (hR : Test R) (l) : ∑ i ∈ range n_B, h.EC l i R ≤ radialEnergy (fun _ => 1-eta_B) h.Vr l R := by
  have d : Test (deriv R) := hR.pd 1
  have w := sub_nonneg.2 h.e1
  --> w : 0 ≤ 1 - eta_B
  have I := ((((((d.rapid.pow 2).slow_mul (Slow.id.pow 2)).add ((hR.rapid.pow 2).const_mul (l*(l+1)))).div_const 2).const_mul (1-eta_B)).add ((hR.rapid.pow 2).slow_mul h.Vr_s)).integrable
  --> I : Integrable (fun x => (1 - eta_B) * ((x ^ 2 * deriv R x ^ 2 + ↑l * (↑l + 1) * R x ^ 2) / 2) + x ^ 2 * h.Vr x * R x ^ 2) volume
  rw [radialEnergy, h.m.split I.integrableOn]
  --> ⊢ ∑ i ∈ range n_B, h.EC l i R ≤ (∑ i ∈ range h.m.n, ∫ (r : ℝ) in h.m.e i..h.m.e (i + 1), (1 - eta_B) * ((r ^ 2 * deriv R r ^ 2 + ↑l * (↑l + 1) * R r ^ 2) / 2) + r ^ 2 * h.Vr r * R r ^ 2) + ∫ (r : ℝ) in Set.Ioi (h.m.e h.m.n), (1 - eta_B) * ((r ^ 2 * deriv R r ^ 2 + ↑l * (↑l + 1) * R r ^ 2) / 2) + r ^ 2 * h.Vr r * R r ^ 2
  refine le_add_of_le_of_nonneg (sum_le_sum fun i hi => ?_) (setIntegral_nonneg measurableSet_Ioi fun r hr => ?_)
  --> i : ℕ;  hi : i ∈ range n_B  ⊢ h.EC l i R ≤ …
  · rw [mem_range] at hi
    --> hi : i < n_B
    have c1 := d.continuous; have c2 := hR.continuous
    --> c1 : Continuous (deriv R);  c2 : Continuous R
    refine intervalIntegral.integral_mono_on_of_le_Ioo (h.lt i hi).le (Continuous.intervalIntegrable (by unfold Wp_B; fun_prop) _ _) I.intervalIntegrable fun r hr => ?_
    --> r : ℝ;  hr : r ∈ Set.Ioo (e_B i) (e_B (i + 1))
    --> ⊢ (1 - eta_B) / 2 * (r ^ 2 * deriv R r ^ 2) + Wp_B l i r * R r ^ 2 ≤ …
    have p : 0 < r := (h.m.nn hi.le).trans_lt hr.1
    have t := sum_le_sum fun k (_ : k ∈ range nq_B) => mul_le_mul_of_nonneg_left (Ph_tan (add_pos (s_p_B i) (vq_p_B k)) r (mid_B i)) (q_p_B k)
    --> t : ∑ i_1 ∈ range nq_B, q_B i_1 * (Ph 0 (s_B i + vq_B i_1) (mid_B i) - (r ^ 2 - mid_B i ^ 2) * Ph 1 (s_B i + vq_B i_1) (mid_B i)) ≤ ∑ i_1 ∈ range nq_B, q_B i_1 * Ph 0 (s_B i + vq_B i_1) r
    simp only [mul_sub (q_B _), mul_left_comm (q_B _), sum_sub_distrib, ← mul_sum] at t
    --> t : ∑ x ∈ range nq_B, q_B x * Ph 0 (s_B i + vq_B x) (mid_B i) - (r ^ 2 - mid_B i ^ 2) * ∑ i_1 ∈ range nq_B, q_B i_1 * Ph 1 (s_B i + vq_B i_1) (mid_B i) ≤ …
    simp only [Vr, Vs, h.m.ix_eq hi ⟨hr.1, hr.2.le⟩, own_B, Wp_B, al_B, be_B, c0_B]
    grw [← t]; apply le_of_eq; field_simp; ring
  --> r : ℝ;  hr : r ∈ Set.Ioi (h.m.e h.m.n)
  --> ⊢ 0 ≤ (1 - eta_B) * ((r ^ 2 * deriv R r ^ 2 + ↑l * (↑l + 1) * R r ^ 2) / 2) + r ^ 2 * h.Vr r * R r ^ 2
  · have p := h.e_p h.n0.ne' le_rfl
    --> p : 0 < e_B n_B
    have a : 0 ≤ h.Vr r := by
      simp only [Vr, Vs, h.m.ix_out hr, cq_B, if_neg (not_lt.2 h.nk), own_B]
      --> ⊢ 0 ≤ eta_B / 8 / r ^ 2 - ZZ_B / r + (∑ x ∈ range nq_B, q_B x * Ph 0 (s_B n_B + vq_B x) r - Ph 0 (s_B n_B + s_B n_B) 0 / 2 + cs_B (sh_B n_B) - 0 * (r - mid_B n_B) ^ 2)
      have := h.e0
      --> this : 0 ≤ eta_B
      linarith [h.out, div_le_div_of_nonneg_left h.Z p (le_of_lt hr), show 0 ≤ eta_B/8/r^2 by positivity,
        sum_nonneg fun k (_ : k ∈ range nq_B) => mul_nonneg (q_p_B k) (Ph_nn 0 (add_pos (s_p_B n_B) (vq_p_B k)) r)]
    positivity
lemma rlo (hi : i < n_B) (hr : r ∈ Set.Icc (e_B i) (e_B (i+1))) : rlo_B i ≤ al_B i - be_B i * r^2 - cq_B i * (r - mid_B i)^2 := by
  unfold rlo_B mid_B
  --> ⊢ al_B i - be_B i * e_B (i + 1) ^ 2 - cq_B i * (e_B (i + 1) - e_B i) ^ 2 / 4 ≤ al_B i - be_B i * r ^ 2 - cq_B i * (r - (e_B i + e_B (i + 1)) / 2) ^ 2
  linarith [mul_le_mul_of_nonneg_left (pow_le_pow_left₀ ((h.m.nn hi.le).trans hr.1) hr.2 2) (be_p_B i), mul_nonneg (h.cq_p i) (mul_nonneg (sub_nonneg.2 hr.1) (sub_nonneg.2 hr.2))]
lemma Wb (l) (i0 : i ≠ 0) (hi : i < n_B) (hr : r ∈ Set.Icc (e_B i) (e_B (i+1))) : vlo_B l i * r^2 ≤ Wp_B l i r ∧ Wp_B l i r ≤ vhi_B l i * r^2 := by
  have a := h.e_p i0 hi.le
  --> a : 0 < e_B i
  have p := a.trans_le hr.1
  --> p : 0 < r
  have c : 0 ≤ c0_B l := by linarith [h.c0_p l, h.e0]
  have e : Wp_B l i r = (c0_B l/r^2 - ZZ_B/r + (al_B i - be_B i * r^2 - cq_B i * (r - mid_B i)^2)) * r^2 := by unfold Wp_B; /-> ⊢ c0_B l - ZZ_B * r + r ^ 2 * … = (c0_B l / r ^ 2 - ZZ_B / r + (al_B i - be_B i * r ^ 2 - cq_B i * (r - mid_B i) ^ 2)) * r ^ 2 -/ field_simp
  have k := h.rlo hi hr
  --> k : rlo_B i ≤ al_B i - be_B i * r ^ 2 - cq_B i * (r - mid_B i) ^ 2
  have := h.Z; have := be_p_B i
  --> this✝ : 0 ≤ ZZ_B;  this : 0 ≤ be_B i
  obtain ⟨r1, r2⟩ := hr
  --> r1 : e_B i ≤ r;  r2 : r ≤ e_B (i + 1)
  rw [e]; constructor
  --> ⊢ vlo_B l i * r ^ 2 ≤ (c0_B l / r ^ 2 - ZZ_B / r + (al_B i - be_B i * r ^ 2 - cq_B i * (r - mid_B i) ^ 2)) * r ^ 2
  · unfold vlo_B; /-> ⊢ (c0_B l / e_B (i + 1) ^ 2 - ZZ_B / e_B i + rlo_B i) * r ^ 2 ≤ … -/ gcongr
  --> ⊢ (c0_B l / r ^ 2 - ZZ_B / r + (al_B i - be_B i * r ^ 2 - cq_B i * (r - mid_B i) ^ 2)) * r ^ 2 ≤ vhi_B l i * r ^ 2
  · gcongr ?_ * _
    --> ⊢ c0_B l / r ^ 2 - ZZ_B / r + (al_B i - be_B i * r ^ 2 - cq_B i * (r - mid_B i) ^ 2) ≤ vhi_B l i
    rw [vhi_B, add_sub_assoc]; gcongr ?_ + ?_; /-> ⊢ c0_B l / r ^ 2 - ZZ_B / r ≤ c0_B l / e_B i ^ 2 - ZZ_B / e_B (i + 1) -/ gcongr
    --> ⊢ al_B i - be_B i * r ^ 2 - cq_B i * (r - mid_B i) ^ 2 ≤ al_B i - be_B i * e_B i ^ 2
    exact (sub_le_self _ (mul_nonneg (h.cq_p i) (sq_nonneg _))).trans (by gcongr)
lemma W0 (l) (hr : r ∈ Set.Icc (e_B 0) (e_B (0+1))) : r^2 ≤ Wp_B l 0 r := by
  have a := mul_le_mul_of_nonneg_left (h.rlo h.n0 hr) (sq_nonneg r)
  --> a : r ^ 2 * rlo_B 0 ≤ r ^ 2 * (al_B 0 - be_B 0 * r ^ 2 - cq_B 0 * (r - mid_B 0) ^ 2)
  rw [h.z, zero_add] at hr
  --> hr : r ∈ Set.Icc 0 (e_B 1)
  unfold Wp_B
  --> ⊢ r ^ 2 ≤ c0_B l - ZZ_B * r + r ^ 2 * (al_B 0 - be_B 0 * r ^ 2 - cq_B 0 * (r - mid_B 0) ^ 2)
  linarith [h.inn, h.c0_p l, mul_le_mul_of_nonneg_left hr.2 h.Z, mul_le_mul_of_nonpos_right (pow_le_pow_left₀ hr.1 hr.2 2) (min_le_left 0 (rlo_B 0 - 1)), mul_le_mul_of_nonneg_left (min_le_right 0 (rlo_B 0 - 1)) (sq_nonneg r)]
lemma tail (hR : Test R) : 0 ≤ radialEnergy (fun _ => 1-eta_B) h.Vr NL_B R := by
  refine (sum_nonneg fun i hi => ?_).trans (h.cells hR _)
  --> i : ℕ;  hi : i ∈ range n_B  ⊢ 0 ≤ h.EC NL_B i R
  rw [mem_range] at hi
  --> hi : i < n_B
  refine intervalIntegral.integral_nonneg (h.lt i hi).le fun r hr => ?_
  --> r : ℝ;  hr : r ∈ Set.Icc (e_B i) (e_B (i + 1))
  --> ⊢ 0 ≤ (1 - eta_B) / 2 * (r ^ 2 * deriv R r ^ 2) + Wp_B NL_B i r * R r ^ 2
  have w := sub_nonneg.2 h.e1
  --> w : 0 ≤ 1 - eta_B
  have : 0 ≤ Wp_B NL_B i r := by
    by_cases k : i = 0
    --> k : i = 0
    · subst k; /-> hi : 0 < n_B;  hr : r ∈ Set.Icc (e_B 0) (e_B (0 + 1))  ⊢ 0 ≤ Wp_B NL_B 0 r -/ exact (sq_nonneg _).trans (h.W0 _ hr)
    --> k : ¬i = 0
    · exact (mul_nonneg ((h.ce i hi).resolve_left k).1 (sq_nonneg _)).trans (h.Wb _ k hi hr).1
  positivity
lemma rad (hR : Test R) (hl : l < NL_B) : quad n_B (tri_B l) (fun i => ∫ r in e_B i..e_B (i+1), r^2 * R r) ≤ radialEnergy (fun _ => 1-eta_B) h.Vr l R := by
  refine le_trans ?_ (h.cells hR l)
  --> ⊢ (quad n_B (tri_B l) fun i => ∫ (r : ℝ) in e_B i..e_B (i + 1), r ^ 2 * R r) ≤ ∑ i ∈ range n_B, h.EC l i R
  obtain ⟨t, ht⟩ : ∃ t : ℕ → ℝ, ∀ i, t i = (∫ r in e_B i..e_B (i+1), r^2 * R r) / vol_B i := ⟨_, fun _ => rfl⟩
  have T := ctel n_B h.n0 (fun i => cA (e_B i) (e_B (i+1)) / wp_B l i) (fun i => cB (e_B i) (e_B (i+1)) / wp_B l i) (ka_B l) t (fun i => R (e_B i)) (by simp [ka_B]) (by simp [ka_B])
    (fun i => by unfold ka_B; split_ifs; exacts [.inr rfl, .inl rfl]) _ fun _ => rfl
  --> T : ∑ i ∈ range n_B, (2 * (ka_B l (i + 1) * (t (i + 1) - t (i + 1 - 1))) * (R (e_B (i + 1)) - t i) - 2 * (ka_B l i * (t i - t (i - 1))) * (R (e_B i) - t i) - cA (e_B i) (e_B (i + 1)) / wp_B l i * (ka_B l i * (t i - t (i - 1))) ^ 2 - cB (e_B i) (e_B (i + 1)) / wp_B l i * (ka_B l (i + 1) * (t (i + 1) - t (i + 1 - 1))) ^ 2) = ∑ i ∈ range n_B, ((ka_B l i + ka_B l (i + 1)) * t i ^ 2 - 2 * ka_B l i * t i * t (i - 1))
  have c1 : Continuous (deriv R) := (hR.pd 1).continuous
  have c2 := hR.continuous
  --> c2 : Continuous R
  have cw (i) : Continuous (Wp_B l i) := by unfold Wp_B; /-> ⊢ Continuous fun r => c0_B l - ZZ_B * r + r ^ 2 * (al_B i - be_B i * r ^ 2 - cq_B i * (r - mid_B i) ^ 2) -/ fun_prop
  refine Eq.trans_le ((congrArg ((∑ i ∈ range n_B, vp_B l i * vol_B i * t i^2) + ·) T).trans ?_).symm ?_
  --> ⊢ ∑ i ∈ range n_B, vp_B l i * vol_B i * t i ^ 2 + ∑ i ∈ range n_B, ((ka_B l i + ka_B l (i + 1)) * t i ^ 2 - 2 * ka_B l i * t i * t (i - 1)) = quad n_B (tri_B l) …
  · rw [← sum_add_distrib]; refine sum_congr rfl fun i hi => ?_
    --> i : ℕ;  hi : i ∈ range n_B
    --> ⊢ vp_B l i * vol_B i * t i ^ 2 + … = ∑ j ∈ range n_B, (fun i => …) i * tri_B l i j * (fun i => ∫ (r : ℝ) in e_B i..e_B (i + 1), r ^ 2 * R r) j
    have : i-1 ∈ range n_B := by grind
    simp only [tri_B, mul_sub, sub_mul, sum_sub_distrib, mul_ite, ite_mul, mul_zero, zero_mul, sum_ite_eq, sum_ite_eq', hi, this, if_true, ht]; ring
  --> ⊢ ∑ i ∈ range n_B, vp_B l i * vol_B i * t i ^ 2 + ∑ i ∈ range n_B, (2 * (ka_B l (i + 1) * (t (i + 1) - t (i + 1 - 1))) * (R (e_B (i + 1)) - t i) - 2 * (ka_B l i * (t i - t (i - 1))) * (R (e_B i) - t i) - cA (e_B i) (e_B (i + 1)) / wp_B l i * (ka_B l i * (t i - t (i - 1))) ^ 2 - cB (e_B i) (e_B (i + 1)) / wp_B l i * (ka_B l (i + 1) * (t (i + 1) - t (i + 1 - 1))) ^ 2) ≤ ∑ i ∈ range n_B, h.EC l i R
  rw [← sum_add_distrib]; refine sum_le_sum fun i hi => ?_
  --> i : ℕ;  hi : i ∈ range n_B  ⊢ vp_B l i * vol_B i * t i ^ 2 + … ≤ h.EC l i R
  rw [mem_range] at hi
  --> hi : i < n_B
  have x := ((eq_div_iff (h.vol_p hi).ne').1 (ht i)).symm
  --> x : ∫ (r : ℝ) in e_B i..e_B (i + 1), r ^ 2 * R r = t i * vol_B i
  by_cases k : i = 0
  --> k : i = 0
  · subst k
    --> hi : 0 < n_B;  x : ∫ (r : ℝ) in e_B 0..e_B (0 + 1), r ^ 2 * R r = t 0 * vol_B 0
    --> ⊢ vp_B l 0 * vol_B 0 * t 0 ^ 2 + (2 * (ka_B l (0 + 1) * (t (0 + 1) - t (0 + 1 - 1))) * (R (e_B (0 + 1)) - t 0) - 2 * (ka_B l 0 * (t 0 - t (0 - 1))) * (R (e_B 0) - t 0) - cA (e_B 0) (e_B (0 + 1)) / wp_B l 0 * (ka_B l 0 * (t 0 - t (0 - 1))) ^ 2 - cB (e_B 0) (e_B (0 + 1)) / wp_B l 0 * (ka_B l (0 + 1) * (t (0 + 1) - t (0 + 1 - 1))) ^ 2) ≤ h.EC l 0 R
    have a := (ccs (h.lt 0 hi).le c2 (t 0)).trans (c := h.EC l 0 R) (intervalIntegral.integral_mono_on (h.lt 0 hi).le (Continuous.intervalIntegrable (by fun_prop) _ _) (Continuous.intervalIntegrable (by fun_prop) _ _) fun r hr => by
      --> r : ℝ;  hr : r ∈ Set.Icc (e_B 0) (e_B (0 + 1))
      --> ⊢ r ^ 2 * R r ^ 2 ≤ (1 - eta_B) / 2 * (r ^ 2 * deriv R r ^ 2) + Wp_B l 0 r * R r ^ 2
      have w := sub_nonneg.2 h.e1
      --> w : 0 ≤ 1 - eta_B
      exact le_add_of_nonneg_of_le (by positivity) (mul_le_mul_of_nonneg_right (h.W0 l hr) (sq_nonneg _)))
    --> a : (2 * t 0 * ∫ (r : ℝ) in e_B 0..e_B (0 + 1), r ^ 2 * R r) - t 0 ^ 2 * ((e_B (0 + 1) ^ 3 - e_B 0 ^ 3) / 3) ≤ h.EC l 0 R
    rw [x] at a; simp [ka_B, vp_B, vol_B] at a ⊢; /-> a : 2 * t 0 * (t 0 * ((e_B 1 ^ 3 - e_B 0 ^ 3) / 3)) ≤ h.EC l 0 R + t 0 ^ 2 * ((e_B 1 ^ 3 - e_B 0 ^ 3) / 3)  ⊢ (e_B 1 ^ 3 - e_B 0 ^ 3) / 3 * t 0 ^ 2 ≤ h.EC l 0 R -/ linarith
  --> k : ¬i = 0
  refine ccell (h.e_p k hi.le) (h.lt i hi) (fun r => hR.differentiableAt.hasDerivAt) c1 (cw i) (v := vav_B l i) (D := dev_B l i) (k := kk_B l i) (by unfold kk_B; positivity) ?_ ?_ (if_neg k) rfl (((h.ce i hi).resolve_left k).2 l hl) x _ _
  --> ⊢ ∫ (r : ℝ) in e_B i..e_B (i + 1), Wp_B l i r = vav_B l i * ((e_B (i + 1) ^ 3 - e_B i ^ 3) / 3)
  · refine (intervalIntegral.integral_eq_sub_of_hasDerivAt (f := prim_B l i) (fun r _ => ?_) ((cw i).intervalIntegrable _ _)).trans (div_mul_cancel₀ _ (h.vol_p hi).ne').symm
    --> r : ℝ;  x✝ : r ∈ Set.uIcc (e_B i) (e_B (i + 1))  ⊢ HasDerivAt (prim_B l i) (Wp_B l i r) r
    have d (n) (c : ℝ) := (hasDerivAt_pow n r).const_mul c
    --> d : ∀ (n : ℕ) (c : ℝ), HasDerivAt (fun y => c * y ^ n) (c * (↑n * r ^ (n - 1))) r
    refine (((((d 1 _).fun_add (d 2 _)).fun_add (d 3 _)).fun_add (d 4 _)).fun_add (d 5 _)).congr_deriv ?_
    --> ⊢ c0_B l * (↑1 * r ^ (1 - 1)) + -ZZ_B / 2 * (↑2 * r ^ (2 - 1)) + (al_B i - cq_B i * mid_B i ^ 2) / 3 * (↑3 * r ^ (3 - 1)) + cq_B i * mid_B i / 2 * (↑4 * r ^ (4 - 1)) + -(be_B i + cq_B i) / 5 * (↑5 * r ^ (5 - 1)) = Wp_B l i r
    norm_num [Wp_B]; /-> ⊢ c0_B l + -ZZ_B / 2 * (2 * r) + (al_B i - cq_B i * mid_B i ^ 2) / 3 * (3 * r ^ 2) + cq_B i * mid_B i / 2 * (4 * r ^ 3) + (-cq_B i + -be_B i) / 5 * (5 * r ^ 4) = c0_B l - ZZ_B * r + r ^ 2 * (al_B i - be_B i * r ^ 2 - cq_B i * (r - mid_B i) ^ 2) -/ ring
  --> ⊢ ∀ r ∈ Set.Icc (e_B i) (e_B (i + 1)), |Wp_B l i r - vav_B l i * r ^ 2| ≤ dev_B l i * r ^ 2
  · intro r hr
    --> r : ℝ;  hr : r ∈ Set.Icc (e_B i) (e_B (i + 1))
    obtain ⟨a, b⟩ := h.Wb l k hi hr
    --> a : vlo_B l i * r ^ 2 ≤ Wp_B l i r;  b : Wp_B l i r ≤ vhi_B l i * r ^ 2
    have p : _ ≤ dev_B l i * r^2 := mul_le_mul_of_nonneg_right (le_max_left _ _) (sq_nonneg r)
    --> p : (vhi_B l i - vav_B l i) * r ^ 2 ≤ dev_B l i * r ^ 2
    have q : _ ≤ dev_B l i * r^2 := mul_le_mul_of_nonneg_right (le_max_right _ _) (sq_nonneg r)
    --> q : (vav_B l i - vlo_B l i) * r ^ 2 ≤ dev_B l i * r ^ 2
    rw [abs_le]; /-> ⊢ -(dev_B l i * r ^ 2) ≤ Wp_B l i r - vav_B l i * r ^ 2 ∧ Wp_B l i r - vav_B l i * r ^ 2 ≤ dev_B l i * r ^ 2 -/ constructor <;> linarith
lemma pol_lo {j} (hj : j < J_B) {ω : Space} (k : ‖ω‖ ≤ 1) : pm_B j ≤ pol_B j ω := by
  obtain ⟨i, hi, a, b⟩ := exists_mesh_cell (m := 4000) (x := uu 1 ω) (fun k => k/4000) (by simp) (by simpa using uu_mem (s := 1) (by simp) k)
  --> i : ℕ;  hi : i < 4000;  a : ↑i / 4000 ≤ uu 1 ω;  b : uu 1 ω ≤ ↑(i + 1) / 4000
  exact ((h.pm j hj).2 i hi).trans (poly_lo _ _ _ (by positivity) a b)
lemma pol_p (i) (hi : i < n_B) (ω : Space) (k : ‖ω‖ ≤ 1) : 0 < pol_B (sh_B i) ω := (h.pm _ (h.sh i hi)).1.trans_le (h.pol_lo (h.sh i hi) k)
def Wn (y : Space) := h.m.stp (fun i => (pol_B (sh_B i) (hat y))⁻¹) ‖y‖
def W (y : Space) := cs_B (sh_B (h.m.ix ‖y‖)) + h.Wn y
def V (y : Space) := -ZZ_B/‖y‖ + own_B (h.m.ix ‖y‖) ‖y‖ + h.W y
lemma Wn_s : Slow h.Wn := (h.m.baz .zero 0 _ (fun i => pol_c_B (sh_B i)) h.pol_p).1
lemma W_s : Slow h.W := (h.m.slow measurable_norm (fun i _ => cs_B (sh_B i)) fun _ _ => .const _).add h.Wn_s
lemma V_w : Weight h.V := (Weight.add (by fun_prop) (h.m.slow (E := Space) measurable_norm (fun i y => own_B i ‖y‖) fun i _ => (own_s_B i).comp Tempered.id.norm).weight).add h.W_s.weight
lemma loc (hu : Test u) : ∑ A ∈ LM NL_B, quad n_B (tri_B A.1) (h.m.X u A) + (∫ y, h.Wn y * u y^2) + (∫ y, cq_B (h.m.ix ‖y‖) * (‖y‖ - h.m.mid (h.m.ix ‖y‖))^2 * u y^2) ≤ (∫ y, gradSq u y)/2 + ∫ y, h.V y * u y^2 := by
  have a := sum_radialEnergy_le (w := fun _ => 1-eta_B) (v := h.Vr) 0 NL_B hu (fun _ _ => sub_nonneg.2 h.e1) (locallyIntegrable_const _) h.Vr_s.loc measurable_const (.add (by fun_prop) h.Vs_s.measurable) fun R => h.tail
  --> a : ∑ l ∈ range NL_B, ∑ m ∈ Icc (-↑l) ↑l, radialEnergy (fun x => 1 - eta_B) h.Vr l (partialWave 0 l m u) ≤ ∫ (x : Space), (1 - eta_B) * (gradSq u x / 2) + h.Vr ‖x - 0‖ * u x ^ 2
  rw [← sumLM _ fun A => radialEnergy _ _ A.1 (partialWave 0 A.1 A.2 u)] at a
  --> a : ∑ A ∈ LM NL_B, radialEnergy (fun x => 1 - eta_B) h.Vr A.fst (partialWave 0 A.fst A.snd u) ≤ …
  have b : ∑ A ∈ LM NL_B, quad n_B (tri_B A.1) (h.m.X u A) ≤ _ := (sum_le_sum fun A hA => h.rad (test_partialWave hu 0 A.1 A.2) (ltn hA)).trans a
  --> b : ∑ A ∈ LM NL_B, quad n_B (tri_B A.fst) (h.m.X u A) ≤ ∫ (x : Space), (1 - eta_B) * (gradSq u x / 2) + h.Vr ‖x - 0‖ * u x ^ 2
  have H := mul_le_mul_of_nonneg_left (hardy hu 0) h.e0
  --> H : eta_B * ∫ (x : Space), 1 / ‖x - 0‖ ^ 2 * u x ^ 2 ≤ eta_B * (4 * ∫ (x : Space), gradSq u x)
  have I {f} (hf : Weight f) := (hf.mul_rapid (hu.rapid.pow 2)).integrable
  --> I : ∀ {f : Space → ℝ}, Weight f → Integrable (fun x => f x * u x ^ 2) volume
  have i1 := hu.gradSq.integrable.const_mul ((1-eta_B)/2)
  --> i1 : Integrable (fun x => (1 - eta_B) / 2 * gradSq u x) volume
  have i2 := (I (f := fun x => 1/‖x - 0‖^2) (by fun_prop)).const_mul (eta_B/8)
  --> i2 : Integrable (fun x => eta_B / 8 * (1 / ‖x - 0‖ ^ 2 * u x ^ 2)) volume
  have i3 := I (h.m.slow measurable_norm (fun i (y : Space) => cq_B i * (‖y‖ - h.m.mid i)^2) fun _ _ => by fun_prop).weight
  --> i3 : Integrable (fun x => cq_B (h.m.ix ‖x‖) * (‖x‖ - h.m.mid (h.m.ix ‖x‖)) ^ 2 * u x ^ 2) volume
  have e := integral_sub' (i1.add i2) (((I h.Wn_s.weight).add i3).sub (I h.V_w))
  rw [integral_add' i1 i2, integral_sub' ((I h.Wn_s.weight).add i3) (I h.V_w), integral_add' (I h.Wn_s.weight) i3, integral_const_mul, integral_const_mul] at e
  have := b.trans_eq ((integral_congr_ae (.of_forall fun y => by simp only [Pi.add_apply, Pi.sub_apply, sub_zero, V, W, Vr, Vs, Msh.mid, mid_B]; ring)).trans e)
  --> this : ∑ A ∈ LM NL_B, quad n_B (tri_B A.fst) (h.m.X u A) ≤ (((1 - eta_B) / 2 * ∫ (a : Space), gradSq u a) + eta_B / 8 * ∫ (a : Space), 1 / ‖a - 0‖ ^ 2 * u a ^ 2) - (((∫ (a : Space), h.Wn a * u a ^ 2) + ∫ (a : Space), cq_B (h.m.ix ‖a‖) * (‖a‖ - h.m.mid (h.m.ix ‖a‖)) ^ 2 * u a ^ 2) - ∫ (a : Space), h.V a * u a ^ 2)
  linarith
lemma sumB (hi : i < n_B) (l) (f : ℕ → ℝ) : ∑ a ∈ range nb_B, Bs_B l a i * f a = f (sh_B i) + ∑ k ∈ range 4, ext_B l k i * f (J_B+k) := by
  rw [nb_B, sum_range_add, sum_congr rfl fun a ha => by rw [Bs_B, if_pos (mem_range.1 ha)]]; /-> ⊢ ∑ a ∈ range J_B, (if sh_B i = a then 1 else 0) * f a + ∑ x ∈ range 4, Bs_B l (J_B + x) i * f (J_B + x) = … -/ simp [Bs_B, h.sh i hi]
def b (u : Space → ℝ) (A : Ix) (a : ℕ) := ∑ i ∈ range n_B, Bs_B A.1 a i * h.m.X u A i
lemma st1 (u) {A : Ix} (hl : A.1 < NL_B) : quad nb_B (H_B A.1) (h.b u A) ≤ quad n_B (tri_B A.1) (h.m.X u A) + ((if A.1 < 3 then quad n_B (fun i j => ∑ z ∈ range nz_B, u_B A.1 z i * Yu_B A.1 z j) (h.m.X u A) else 0) + quad n_B (fun i j => ∑ z ∈ range nz_B, w_B A.1 z i * Yw_B A.1 z j) (h.m.X u A)) := by
  have a := quad_nonneg (h.M1 _ hl) (h.m.X u A)
  --> a : 0 ≤ quad n_B (fun i j => M1_B A.fst i j) (h.m.X u A)
  unfold M1_B at a
  --> a : 0 ≤ quad n_B (fun i j => tri_B A.fst i j + ∑ t ∈ range 4, P_B i t * Y2_B A.fst (off_B i + t) j - (HB_B A.fst (sh_B i) j + ∑ k ∈ range 4, ext_B A.fst k i * HB_B A.fst (J_B + k) j)) (h.m.X u A)
  rw [quad_sub, quad_add, sub_nonneg] at a
  --> a : quad n_B (fun i j => HB_B A.fst (sh_B i) j + …) (h.m.X u A) ≤ quad n_B (tri_B A.fst) (h.m.X u A) + quad n_B (fun i j => ∑ t ∈ range 4, P_B i t * Y2_B A.fst (off_B i + t) j) (h.m.X u A)
  refine le_trans (le_of_eq ?_) (a.trans_eq (congrArg _ ?_))
  --> ⊢ quad nb_B (H_B A.fst) (h.b u A) = quad n_B (fun i j => HB_B A.fst (sh_B i) j + ∑ k ∈ range 4, ext_B A.fst k i * HB_B A.fst (J_B + k) j) (h.m.X u A)
  · exact (quadvar _ _ _ _ _).symm.trans (quad_congr (fun i hi j hj => by simp only [h.sumB hi, h.sumB hj, HB_B]) _)
  --> ⊢ quad n_B (fun i j => ∑ t ∈ range 4, P_B i t * Y2_B A.fst (off_B i + t) j) (h.m.X u A) = … + …
  · by_cases k : A.1 < 3 <;> simp only [Y2_B, k, if_true, if_false, zero_add, ← quad_add, u_B, w_B, mul_add, sum_add_distrib, mul_sum, sum_mul, mul_assoc, sum_comm (s := range 4)]
lemma fib (f x : ℕ → ℝ) : ∑ i ∈ range n_B, x i * f (sh_B i) = ∑ a ∈ range J_B, (∑ i ∈ range n_B, if sh_B i = a then x i else 0) * f a := by
  simp only [sum_mul]; rw [sum_comm]; /-> ⊢ ∑ i ∈ range n_B, x i * f (sh_B i) = ∑ y ∈ range n_B, ∑ x_1 ∈ range J_B, (if sh_B y = x_1 then x y else 0) * f x_1 -/ exact sum_congr rfl fun i hi => by simp [h.sh i (mem_range.1 hi)]
lemma PM (a m n j k) (hj : j ≤ NL_B) : ∫ ω, pol_B a ω * (Yh (mj m j) ω * Yh (mj n k) ω) ∂solidAngle = if m = n then PM_B m.natAbs a j k else 0 := by
  simp (disch := sint) only [pol_B, sum_mul, mul_assoc, integral_finsetSum, integral_const_mul]
  --> ⊢ ∑ x ∈ range nt_B, pc_B a x * ∫ (a : Space), uu 1 a ^ pe_B x * (Yh (mj m j) a * Yh (mj n k) a) ∂solidAngle = …
  rw [sum_congr rfl fun t ht => by rw [upw_eq _ _ _ _ _ _ (by linarith [h.pe t (mem_range.1 ht), h.l20])]]
  --> ⊢ (∑ t ∈ range nt_B, pc_B a t * if m = n then ysc m.natAbs j * upw (pe_B t) 1 m.natAbs j k else 0) = …
  split_ifs; rfl; /-> h✝ : ¬m = n  ⊢ ∑ x ∈ range nt_B, pc_B a x * 0 = 0 -/ simp
lemma bz (hu : Test u) : ∑ m ∈ Ioo (-NL_B:ℤ) NL_B, ∑ a ∈ range J_B, quad (NL_B - m.natAbs) (Wm_B m.natAbs a) (fun j => h.b u (mj m j) a) ≤ ∫ y, h.Wn y * u y^2 := by
  obtain ⟨c, hc⟩ : ∃ c : Ix → ℕ → ℝ, ∀ m j a, c (mj m j) a = ∑ k ∈ range (NL_B - m.natAbs), h.b u (mj m k) a * Am_B m.natAbs a k j :=
    ⟨fun A a => ∑ k ∈ range (NL_B - A.2.natAbs), h.b u (mj A.2 k) a * Am_B A.2.natAbs a k (A.1 - A.2.natAbs), by simp [mj]⟩
  refine Eq.trans_le ?_ ((h.m.baz hu NL_B _ (fun i => pol_c_B (sh_B i)) h.pol_p).2 fun A i => c A (sh_B i))
  --> ⊢ … = 2 * ∑ A ∈ LM NL_B, ∑ i ∈ range h.m.n, c A (sh_B i) * h.m.X u A i - ∑ i ∈ range h.m.n, h.m.vol i * ∑ A ∈ LM NL_B, ∑ B ∈ LM NL_B, (c A (sh_B i) * ∫ (ω : Space), pol_B (sh_B i) ω * (Yh A ω * Yh B ω) ∂solidAngle) * c B (sh_B i)
  unfold Wm_B
  --> ⊢ (∑ m ∈ Ioo (-↑NL_B) ↑NL_B, ∑ a ∈ range J_B, quad (NL_B - m.natAbs) (fun j k => 2 * Am_B m.natAbs a j k - sv_B a * ∑ x ∈ range (NL_B - m.natAbs), ∑ y ∈ range (NL_B - m.natAbs), Am_B m.natAbs a j x * PM_B m.natAbs a x y * Am_B m.natAbs a k y) fun j => h.b u (mj m j) a) = …
  simp only [quad_sub, quad_mul, sum_sub_distrib, ← mul_sum _ _ (2:ℝ)]
  congr 1
  --> ⊢ (2 * ∑ i ∈ Ioo (-↑NL_B) ↑NL_B, ∑ i_1 ∈ range J_B, quad (NL_B - i.natAbs) (Am_B i.natAbs i_1) fun j => h.b u (mj i j) i_1) = 2 * ∑ x ∈ LM NL_B, ∑ i ∈ range n_B, c x (sh_B i) * h.m.X u x i
  · rw [sum_mj]; congr! 2 with m
    --> m : ℤ;  a✝ : m ∈ Ioo (-↑NL_B) ↑NL_B
    --> ⊢ (∑ i ∈ range J_B, quad (NL_B - m.natAbs) (Am_B m.natAbs i) fun j => h.b u (mj m j) i) = ∑ j ∈ range (NL_B - m.natAbs), ∑ i ∈ range n_B, c (mj m j) (sh_B i) * h.m.X u (mj m j) i
    simp only [mul_comm (c _ _), h.fib (c _)]; rw [sum_comm]
    --> ⊢ … = ∑ y ∈ range J_B, ∑ x ∈ range (NL_B - m.natAbs), (∑ i ∈ range n_B, if sh_B i = y then h.m.X u (mj m x) i else 0) * c (mj m x) y
    refine sum_congr rfl fun a ha => ?_
    --> a : ℕ;  ha : a ∈ range J_B
    --> ⊢ (quad (NL_B - m.natAbs) (Am_B m.natAbs a) fun j => h.b u (mj m j) a) = ∑ x ∈ range (NL_B - m.natAbs), (∑ i ∈ range n_B, if sh_B i = a then h.m.X u (mj m x) i else 0) * c (mj m x) a
    rw [quad, sum_comm]; congr! 1
    --> a✝ : x✝ ∈ range (NL_B - m.natAbs)
    --> ⊢ ∑ x ∈ range (NL_B - m.natAbs), h.b u (mj m x) a * Am_B m.natAbs a x x✝ * h.b u (mj m x✝) a = (∑ i ∈ range n_B, if sh_B i = a then h.m.X u (mj m x✝) i else 0) * c (mj m x✝) a
    rw [← sum_mul, hc, mul_comm]; congr 1; /-> ⊢ h.b u (mj m x✝) a = ∑ i ∈ range n_B, if sh_B i = a then h.m.X u (mj m x✝) i else 0 -/ simp [b, Bs_B, mem_range.1 ha]
  --> ⊢ (∑ x ∈ Ioo (-↑NL_B) ↑NL_B, ∑ x_1 ∈ range J_B, sv_B x_1 * quad (NL_B - x.natAbs) (fun i j => ∑ x_2 ∈ range (NL_B - x.natAbs), ∑ y ∈ range (NL_B - x.natAbs), Am_B x.natAbs x_1 i x_2 * PM_B x.natAbs x_1 x_2 y * Am_B x.natAbs x_1 j y) fun j => h.b u (mj x j) x_1) = ∑ i ∈ range n_B, …
  · refine Eq.trans ?_ (h.fib (fun a => ∑ A ∈ LM NL_B, ∑ B ∈ LM NL_B, c A a * (∫ ω, pol_B a ω * (Yh A ω * Yh B ω) ∂solidAngle) * c B a) vol_B).symm
    --> ⊢ … = ∑ a ∈ range J_B, (∑ i ∈ range n_B, if sh_B i = a then vol_B i else 0) * ∑ A ∈ LM NL_B, ∑ B ∈ LM NL_B, (c A a * ∫ (ω : Space), pol_B a ω * (Yh A ω * Yh B ω) ∂solidAngle) * c B a
    rw [sum_comm]; congr! 1 with a
    --> a : ℕ;  a✝ : a ∈ range J_B
    --> ⊢ (∑ x ∈ Ioo (-↑NL_B) ↑NL_B, sv_B a * quad (NL_B - x.natAbs) (fun i j => ∑ x_1 ∈ range (NL_B - x.natAbs), ∑ y ∈ range (NL_B - x.natAbs), Am_B x.natAbs a i x_1 * PM_B x.natAbs a x_1 y * Am_B x.natAbs a j y) fun j => h.b u (mj x j) a) = …
    rw [← mul_sum, sum_mj]; refine congrArg _ (sum_congr rfl fun m hm => ?_)
    --> m : ℤ;  hm : m ∈ Ioo (-↑NL_B) ↑NL_B
    --> ⊢ (quad (NL_B - m.natAbs) (fun i j => ∑ x ∈ range (NL_B - m.natAbs), ∑ y ∈ range (NL_B - m.natAbs), Am_B m.natAbs a i x * PM_B m.natAbs a x y * Am_B m.natAbs a j y) fun j => h.b u (mj m j) a) = ∑ j ∈ range (NL_B - m.natAbs), ∑ B ∈ LM NL_B, (c (mj m j) a * ∫ (ω : Space), pol_B a ω * (Yh (mj m j) ω * Yh B ω) ∂solidAngle) * c B a
    refine (quad_conj _ _ _).symm.trans (sum_congr rfl fun j hj => ?_)
    --> j : ℕ;  hj : j ∈ range (NL_B - m.natAbs)
    --> ⊢ ∑ j_1 ∈ range (NL_B - m.natAbs), (fun i => ∑ a_1 ∈ range (NL_B - m.natAbs), h.b u (mj m a_1) a * Am_B m.natAbs a a_1 i) j * PM_B m.natAbs a j j_1 * (fun i => ∑ a_1 ∈ range (NL_B - m.natAbs), h.b u (mj m a_1) a * Am_B m.natAbs a a_1 i) j_1 = …
    simp only [sum_mj, h.PM _ _ _ j _ (by rw [mem_range] at hj; omega), mul_ite, ite_mul, mul_zero, zero_mul, sum_ite_irrel, sum_const_zero, sum_ite_eq, hm, if_true, hc]
def Fi (m : ℤ) (x : ℕ) (y : Space) := ∑ j ∈ range (NL_B - m.natAbs), h.m.SY (FF_B m.natAbs x j) (mj m j) y
lemma Fi_r (m x) : Rapid (h.Fi m x) := .sum _ fun _ _ => h.m.SY_r _ _
lemma Fi_u (hu : Test u) (m x) : ov (h.Fi m x) u = ∑ j ∈ range (NL_B - m.natAbs), ∑ a ∈ range nb_B, Fl_B m.natAbs x j a * h.b u (mj m j) a := by
  have := Msh.ov_sum (range (NL_B - m.natAbs)) _ (fun j => h.m.SY_r (FF_B m.natAbs x j) (mj m j)) hu.slow 1
  --> this : ∫ (y : Space), (∑ i ∈ range (NL_B - m.natAbs), 1 i * h.m.SY (FF_B m.natAbs x i) (mj m i) y) * u y = ∑ i ∈ range (NL_B - m.natAbs), 1 i * ov (h.m.SY (FF_B m.natAbs x i) (mj m i)) u
  simp only [Pi.one_apply, one_mul, h.m.SY_u hu] at this
  --> this : ∫ (y : Space), (∑ x_1 ∈ range (NL_B - m.natAbs), h.m.SY (FF_B m.natAbs x x_1) (mj m x_1) y) * u y = ∑ x_1 ∈ range (NL_B - m.natAbs), ∑ i ∈ range n_B, FF_B m.natAbs x x_1 i * h.m.X u (mj m x_1) i
  refine this.trans (sum_congr rfl fun j _ => ?_)
  --> j : ℕ;  x✝ : j ∈ range (NL_B - m.natAbs)
  --> ⊢ ∑ i ∈ range n_B, FF_B m.natAbs x j i * h.m.X u (mj m j) i = …
  simp only [b, mul_sum]; rw [sum_comm]; refine sum_congr rfl fun i hi => ?_
  --> i : ℕ;  hi : i ∈ range n_B
  --> ⊢ … = ∑ x_1 ∈ range nb_B, Fl_B m.natAbs x j x_1 * (Bs_B (mj m j).fst x_1 i * h.m.X u (mj m j) i)
  rw [FF_B, ← h.sumB (mem_range.1 hi), sum_mul]; congr! 1; simp only [mj]; /-> a✝ : x✝ ∈ range nb_B  ⊢ Bs_B (m.natAbs + j) x✝ i * Fl_B m.natAbs x j x✝ * h.m.X u ⟨m.natAbs + j, m⟩ i = Fl_B m.natAbs x j x✝ * (Bs_B (m.natAbs + j) x✝ i * h.m.X u ⟨m.natAbs + j, m⟩ i) -/ ring
lemma st2 (hu : Test u) (m : ℤ) (hm : m ∈ Ioo (-NL_B:ℤ) NL_B) : 0 ≤ ∑ j ∈ range (NL_B - m.natAbs), quad nb_B (H_B (mj m j).1) (h.b u (mj m j)) +
    ∑ a ∈ range J_B, quad (NL_B - m.natAbs) (Wm_B m.natAbs a) (fun j => h.b u (mj m j) a) + ∑ x ∈ range (nf_B m.natAbs), ov (h.Fi m x) u * ov (h.Fi m x) u := by
  refine (psd_pair (h.M2 m.natAbs (by rw [mem_Ioo] at hm; omega)) fun j a => h.b u (mj m j) a).trans_eq ?_
  --> ⊢ ∑ j ∈ range (NL_B - m.natAbs), ∑ a ∈ range nb_B, ∑ k ∈ range (NL_B - m.natAbs), ∑ c ∈ range nb_B, h.b u (mj m j) a * M2_B m.natAbs j a k c * h.b u (mj m k) c = …
  simp only [M2_B, mul_add, add_mul, sum_add_distrib]
  congr 1; congr 1
  --> ⊢ ∑ x ∈ range (NL_B - m.natAbs), ∑ x_1 ∈ range nb_B, ∑ x_2 ∈ range (NL_B - m.natAbs), ∑ x_3 ∈ range nb_B, (h.b u (mj m x) x_1 * if x = x_2 then H_B (m.natAbs + x) x_1 x_3 else 0) * h.b u (mj m x_2) x_3 = …
  · exact sum_congr rfl fun j hj => by simp [quad, mj, mem_range.1 hj]
  --> ⊢ ∑ x ∈ range (NL_B - m.natAbs), ∑ x_1 ∈ range nb_B, ∑ x_2 ∈ range (NL_B - m.natAbs), ∑ x_3 ∈ range nb_B, (h.b u (mj m x) x_1 * if x_1 = x_3 then if x_1 < J_B then Wm_B m.natAbs x_1 x x_2 else 0 else 0) * h.b u (mj m x_2) x_3 = …
  · rw [sum_comm, nb_B, sum_range_add]; simp only [show ∀ k, ¬ J_B+k < J_B by omega, if_false, ite_self, mul_zero, zero_mul, sum_const_zero, add_zero]
    --> ⊢ ∑ x ∈ range J_B, ∑ x_1 ∈ range (NL_B - m.natAbs), ∑ x_2 ∈ range (NL_B - m.natAbs), ∑ x_3 ∈ range (J_B + 4), (h.b u (mj m x_1) x * if x = x_3 then if x < J_B then Wm_B m.natAbs x x_1 x_2 else 0 else 0) * h.b u (mj m x_2) x_3 = …
    exact sum_congr rfl fun a ha => by simp [quad, mem_range.1 ha, show a < J_B+4 by rw [mem_range] at ha; /-> a : ℕ;  ha : a < J_B -/ omega]
  --> ⊢ ∑ x ∈ range (NL_B - m.natAbs), ∑ x_1 ∈ range nb_B, ∑ x_2 ∈ range (NL_B - m.natAbs), ∑ x_3 ∈ range nb_B, (h.b u (mj m x) x_1 * ∑ x_4 ∈ range (nf_B m.natAbs), Fl_B m.natAbs x_4 x x_1 * Fl_B m.natAbs x_4 x_2 x_3) * h.b u (mj m x_2) x_3 = …
  · simp only [h.Fi_u hu, sum_mul]; simp only [mul_sum]; symm
    rw [Msh.c3]; congr! 2; rw [Msh.c3]; congr! 2; rw [sum_mul]; congr! 1; /-> x✝⁴ : ℕ;  a✝⁴ : x✝⁴ ∈ range (NL_B - m.natAbs);  x✝³ : ℕ;  a✝³ : x✝³ ∈ range nb_B;  x✝² : ℕ;  a✝² : x✝² ∈ range (NL_B - m.natAbs);  x✝¹ : ℕ;  a✝¹ : x✝¹ ∈ range nb_B;  x✝ : ℕ;  a✝ : x✝ ∈ range (nf_B m.natAbs)  ⊢ Fl_B m.natAbs x✝ x✝⁴ x✝³ * h.b u (mj m x✝⁴) x✝³ * (Fl_B m.natAbs x✝ x✝² x✝¹ * h.b u (mj m x✝²) x✝¹) = h.b u (mj m x✝⁴) x✝³ * (Fl_B m.natAbs x✝ x✝⁴ x✝³ * Fl_B m.natAbs x✝ x✝² x✝¹) * h.b u (mj m x✝²) x✝¹ -/ ring
def F (M : Ix) (a : ℕ) (y : Space) := Yh M y * ff_B M.1 a (s_B (h.m.ix ‖y‖)) ‖y‖
lemma ff_s (M a) (s : ℝ) (hs : 0 < s) : Slow (fun y => Yh M y * ff_B M.1 a s ‖y‖) := (Yh_s M).mul (.sum _ fun k _ =>
  ((slow_Ph _ measurable_const measurable_norm (add_pos hs (v_p_B k)) fun _ => le_rfl).sub (slow_Ph _ measurable_const measurable_norm (add_pos_of_pos_of_nonneg (add_pos hs (v_p_B k)) h.T) fun _ => le_rfl)).const_mul _)
lemma F_s (M a) : Slow (h.F M a) := h.m.slow measurable_norm _ fun i _ => h.ff_s M a _ (s_p_B i)
lemma bes : Bes TT_B NL_B na_B ff_B D_B := QM.bes _ _ _ _ v_p_B h.T _
lemma one (hu : Test u) : 0 ≤ ((∫ y, gradSq u y)/2 + ∫ y, h.V y * u y^2) + qO NL_B na_B nz_B 3 ty_B g_B (h.m.UU u_B) (h.m.UU w_B) h.F u + ∑ m ∈ Ioo (-NL_B:ℤ) NL_B, ∑ x ∈ range (nf_B m.natAbs), ov (h.Fi m x) u * ov (h.Fi m x) u := by
  have o : ∑ A ∈ LM 3, quad n_B (fun i j => ∑ z ∈ range nz_B, u_B A.1 z i * Yu_B A.1 z j) (h.m.X u A) + ∑ A ∈ LM NL_B, quad n_B (fun i j => ∑ z ∈ range nz_B, w_B A.1 z i * Yw_B A.1 z j) (h.m.X u A) ≤ qO NL_B na_B nz_B 3 ty_B g_B (h.m.UU u_B) (h.m.UU w_B) h.F u + _ :=
    h.m.oform h.bes h.T h.ep h.D1 s_B s_p_B h.F_s nk_B nz_B 3 h.nk ty_B g_B u_B w_B (fun i hi => by simp [u_B, w_B, P_B, hi]) cq_B (fun _ => rfl) fb_B (fun _ _ _ => rfl) hu
  --> o : ∑ A ∈ LM 3, quad n_B (fun i j => ∑ z ∈ range nz_B, u_B A.fst z i * Yu_B A.fst z j) (h.m.X u A) + ∑ A ∈ LM NL_B, quad n_B (fun i j => ∑ z ∈ range nz_B, w_B A.fst z i * Yw_B A.fst z j) (h.m.X u A) ≤ qO NL_B na_B nz_B 3 ty_B g_B (h.m.UU u_B) (h.m.UU w_B) h.F u + ∫ (y : Space), cq_B (h.m.ix ‖y‖) * (‖y‖ - h.m.mid (h.m.ix ‖y‖)) ^ 2 * u y ^ 2
  have a := sum_le_sum fun A (hA : A ∈ LM NL_B) => h.st1 u (ltn hA)
  --> a : ∑ i ∈ LM NL_B, quad nb_B (H_B i.fst) (h.b u i) ≤ ∑ i ∈ LM NL_B, (quad n_B (tri_B i.fst) (h.m.X u i) + ((if i.fst < 3 then quad n_B (fun i_1 j => ∑ z ∈ range nz_B, u_B i.fst z i_1 * Yu_B i.fst z j) (h.m.X u i) else 0) + quad n_B (fun i_1 j => ∑ z ∈ range nz_B, w_B i.fst z i_1 * Yw_B i.fst z j) (h.m.X u i)))
  rw [sum_mj, sum_add_distrib, sum_add_distrib, sum_LM3 h.l3] at a
  --> a : ∑ m ∈ Ioo (-↑NL_B) ↑NL_B, ∑ j ∈ range (NL_B - m.natAbs), quad nb_B (H_B (mj m j).fst) (h.b u (mj m j)) ≤ ∑ x ∈ LM NL_B, quad n_B (tri_B x.fst) (h.m.X u x) + (∑ A ∈ LM 3, quad n_B (fun i j => ∑ z ∈ range nz_B, u_B A.fst z i * Yu_B A.fst z j) (h.m.X u A) + ∑ x ∈ LM NL_B, quad n_B (fun i j => ∑ z ∈ range nz_B, w_B x.fst z i * Yw_B x.fst z j) (h.m.X u x))
  have b := sum_nonneg (h.st2 hu)
  --> b : 0 ≤ ∑ i ∈ Ioo (-↑NL_B) ↑NL_B, ((∑ j ∈ range (NL_B - i.natAbs), quad nb_B (H_B (mj i j).fst) (h.b u (mj i j)) + ∑ a ∈ range J_B, quad (NL_B - i.natAbs) (Wm_B i.natAbs a) fun j => h.b u (mj i j) a) + ∑ x ∈ range (nf_B i.natAbs), ov (h.Fi i x) u * ov (h.Fi i x) u)
  simp only [sum_add_distrib] at b
  --> b : 0 ≤ (∑ x ∈ Ioo (-↑NL_B) ↑NL_B, ∑ j ∈ range (NL_B - x.natAbs), quad nb_B (H_B (mj x j).fst) (h.b u (mj x j)) + ∑ x ∈ Ioo (-↑NL_B) ↑NL_B, ∑ a ∈ range J_B, quad (NL_B - x.natAbs) (Wm_B x.natAbs a) fun j => h.b u (mj x j) a) + ∑ x ∈ Ioo (-↑NL_B) ↑NL_B, ∑ x_1 ∈ range (nf_B x.natAbs), ov (h.Fi x x_1) u * ov (h.Fi x x_1) u
  linarith [h.loc hu, h.bz hu]
theorem atom (c) : AtomB h.V NL_B na_B h.F D_B (En_B 0) c := by
  refine AtomB.shift ?_ c
  --> N✝ : ℕ;  up✝ : Fin N✝ → ℕ;  ψ✝ : Config N✝ → ℝ;  S✝ : Finset ℕ
  --> ⊢ AtomB h.V NL_B na_B h.F D_B (En_B 0) 0
  intro N up ψ S hψ hP hS G X hG hX hk ons
  --> N : ℕ;  up : Fin N → ℕ;  ψ : Config N → ℝ;  S : Finset ℕ;  hψ : Test ψ;  hP : LPauli up ψ
  --> hS : #S = 2;  G : Ix → ℕ → Config N → ℝ;  X : Config N → ℝ;  hG : ∀ (M : Ix) (a : ℕ), Slow (G M a)
  --> hX : Slow X
  --> hk : ∀ (M : Ix) (a : ℕ), ∀ j ∈ II up S, ∀ (x : Fin N → Space), ∃ k, ∀ (y : Space), G M a (Function.update x j y) = h.F M a (y - 0) + k
  --> ons : ∀ (x : Config N) (t : ℝ) (d : Ix → ℕ → ℝ), 0 ≤ X x * t ^ 2 + 2 * ∑ M ∈ LM NL_B, ∑ a ∈ range na_B, G M a x * t * d M a + ∑ M ∈ LM NL_B, quad na_B (D_B M.fst) (d M)
  --> ⊢ 0 ≤ (En_B 0 * ∫ (x : Config N), ψ x ^ 2) + ∑ j ∈ II up S, ((∫ (x : Config N), gradSqOf j ψ x) / 2 + ∫ (x : Config N), h.V (x j - 0) * ψ x ^ 2) + (∫ (x : Config N), X x * ψ x ^ 2) / 2
  simp only [sub_zero] at hk ⊢
  --> hk : ∀ (M : Ix) (a : ℕ), ∀ j ∈ II up S, ∀ (x : Fin N → Space), ∃ k, ∀ (y : Space), G M a (Function.update x j y) = h.F M a y + k
  --> ⊢ 0 ≤ … + ∑ x ∈ II up S, ((∫ (x_1 : Config N), gradSqOf x ψ x_1) / 2 + ∫ (x_1 : Config N), h.V (x_1 x) * ψ x_1 ^ 2) + …
  obtain ⟨Q, L, a⟩ := many hψ hP hS (nz := nz_B) ty_B g_B D_B (h.m.fam 3 u_B) (h.m.fam NL_B w_B) h.F_s hG hX hk ons rho_B (fun _ => rfl) h.D2
  --> Q : ℝ;  L : Lf (II up S) ψ (qO NL_B na_B nz_B 3 ty_B g_B (h.m.UU u_B) (h.m.UU w_B) h.F) Q
  --> a : Q - (∑ z ∈ range nz_B, if ty_B z = 0 then 0 else 2 * ∑ A ∈ LM 3, h.m.ip (u_B A.fst z) (u_B A.fst z)) * ∫ (x : Config N), ψ x ^ 2 ≤ (∫ (x : Config N), X x * ψ x ^ 2) / 2
  have b := (((lfH hψ h.V_w _).add L).add (Lf.sum (Ioo (-NL_B:ℤ) NL_B) fun m => Lf.sum (range (nf_B m.natAbs)) fun x => lfE hψ.rapid hP (h.Fi_r m x) (h.Fi_r m x))).nn hψ fun u => h.one
  --> b : 0 ≤ ∑ j ∈ II up S, ((∫ (x : Config N), gradSqOf j ψ x) / 2 + ∫ (x : Config N), h.V (x j) * ψ x ^ 2) + Q + ∑ i ∈ Ioo (-↑NL_B) ↑NL_B, ∑ i_1 ∈ range (nf_B i.natAbs), ⟪EE S (h.Fi i i_1) (h.Fi i i_1) (Fock.embed up ψ), Fock.embed up ψ⟫
  have c := sum_le_sum fun m (_ : m ∈ Ioo (-NL_B:ℤ) NL_B) => sum_le_sum fun x (_ : x ∈ range (nf_B m.natAbs)) => fill hψ hP hS (h.Fi_r m x)
  --> c : ∑ i ∈ Ioo (-↑NL_B) ↑NL_B, ∑ i_1 ∈ range (nf_B i.natAbs), ⟪EE S (h.Fi i i_1) (h.Fi i i_1) (Fock.embed up ψ), Fock.embed up ψ⟫ ≤ ∑ i ∈ Ioo (-↑NL_B) ↑NL_B, ∑ i_1 ∈ range (nf_B i.natAbs), 2 * ov (h.Fi i i_1) (h.Fi i i_1) * ∫ (x : Config N), ψ x ^ 2
  have e (m : ℤ) : ∑ x ∈ range (nf_B m.natAbs), 2 * ov (h.Fi m x) (h.Fi m x) = trf_B m.natAbs :=
    sum_congr rfl fun x _ => congrArg _ (h.m.SYsq _ (mj m) (fun j _ => okmj m j) (fun _ _ k => (mj_inj.1 k).2) _)
  simp only [← sum_mul, e] at c
  --> c : … ≤ (∑ i ∈ Ioo (-↑NL_B) ↑NL_B, trf_B i.natAbs) * ∫ (x : Config N), ψ x ^ 2
  rw [sum_abs _ (by linarith [h.l3])] at c
  --> c : … ≤ (2 * ∑ m ∈ range NL_B, trf_B m - trf_B 0) * ∫ (x : Config N), ψ x ^ 2
  have d (z) : ∑ A ∈ LM 3, h.m.ip (u_B A.1 z) (u_B A.1 z) = _ := sum_deg 3 fun l => uu_B l z z
  --> d : ∀ (z : ℕ), ∑ A ∈ LM 3, h.m.ip (u_B A.fst z) (u_B A.fst z) = ∑ l ∈ range 3, (2 * ↑l + 1) * uu_B l z z
  simp only [d] at a
  --> a : Q - (∑ x ∈ range nz_B, if ty_B x = 0 then 0 else 2 * ∑ l ∈ range 3, (2 * ↑l + 1) * uu_B l x x) * ∫ (x : Config N), ψ x ^ 2 ≤ …
  unfold En_B; /-> ⊢ 0 ≤ (((∑ z ∈ range nz_B, if ty_B z = 0 then 0 else 2 * ∑ l ∈ range 3, (2 * ↑l + 1) * uu_B l z z) + (2 * ∑ m ∈ range NL_B, trf_B m - trf_B 0)) * ∫ (x : Config N), ψ x ^ 2) + … + … -/ linarith
end Hy_B
end QM
end
end

-- Module Ims
section
noncomputable section
namespace QM
open Real Finset Numerics
open scoped RealInnerProductSpace
set_option maxHeartbeats 1000000
variable {N : ℕ}
def Qd {ι : Type} [Fintype ι] (K : ℝ → ℝ → ℝ) (ch : Fin N ⊕ ι → ℝ) (w : Fin N ⊕ ι → Space → ℝ) (p : ι → Space) (x : Config N) :=
  ∑ i, ∑ j, ch i * K (w i (Sum.elim x p i) + w j (Sum.elim x p j)) ‖Sum.elim x p i - Sum.elim x p j‖ * ch j
lemma useAtom {ι : Type} [Fintype ι] {V n na F D E c T} {C : ℕ → ℕ → ℕ → ℝ} {v : ℕ → ℝ} {f} (h : AtomB V n na F D E c) (b : Bes T n na f D) (hf : ∀ L a s r, f L a s r = ∑ k ∈ range na, C L a k * Pb L T (s + v k) r) (hv : ∀ k, 0 < v k) (hT : 0 ≤ T)
    (ch : Fin N ⊕ ι → ℝ) (w : Fin N ⊕ ι → Space → ℝ) (p : ι → Space) (mw : ∀ i, Measurable (w i)) (hw : ∀ i y, 0.0000001 ≤ w i y)
    {up : Fin N → ℕ} {ψ} (S : Finset ℕ) (hψ : Test ψ) (hP : LPauli up ψ) (hS : S.card = 2)
    (hF : ∀ j ∈ II up S, ∀ M a y, ch (.inl j) * (Yh M (y-c) * f M.1 a (w (.inl j) y) ‖y-c‖) = F M a (y-c)) :
    Slow (Qd (Pb 0 T) ch w p) ∧ 0 ≤ E * (∫ x, ψ x^2) + ∑ j ∈ II up S, ((∫ x, gradSqOf j ψ x)/2 + ∫ x, V (x j - c) * ψ x^2) + (∫ x, Qd (Pb 0 T) ch w p x * ψ x^2)/2 := by
  have t (i) : Tempered fun x : Config N => Sum.elim x p i := by cases i <;> simp <;> fun_prop
  have m (i) := (t i).continuous.measurable
  --> m : ∀ (i : Fin N ⊕ ι), Measurable fun x => Sum.elim x p i
  have wp (i y) : 0 < w i y := by linarith [hw i y]
  have sl (L) {s r : Config N → ℝ} (hs : Measurable s) (hr : Measurable r) (k : ∀ x, 0.0000001 ≤ s x) : Slow fun x => Pb L T (s x) (r x) :=
    (slow_Ph L hs hr (by norm_num) k).sub (slow_Ph L (hs.add_const T) hr (by norm_num) fun x => le_add_of_le_of_nonneg (k x) hT)
  have s : Slow (Qd (Pb 0 T) ch w p) := .sum _ fun i _ => .sum _ fun j _ => ((sl 0 (((mw i).comp (m i)).add ((mw j).comp (m j))) ((m i).sub (m j)).norm fun x => le_add_of_le_of_nonneg (hw _ _) (wp _ _).le).const_mul _).mul (.const _)
  refine ⟨s, h hψ hP hS (fun M a x => ∑ i, ch i * (Yh M (Sum.elim x p i - c) * f M.1 a (w i (Sum.elim x p i)) ‖Sum.elim x p i - c‖)) _ (fun M a => ?_) s (fun M a j hj x => ?_) fun x t d => ?_⟩
  --> M : Ix;  a : ℕ
  --> ⊢ Slow fun x => ∑ i, ch i * (Yh M (Sum.elim x p i - c) * f M.fst a (w i (Sum.elim x p i)) ‖Sum.elim x p i - c‖)
  · simp only [hf]
    --> ⊢ Slow fun x => ∑ x_1, ch x_1 * (Yh M (Sum.elim x p x_1 - c) * ∑ k ∈ range na, C M.fst a k * Pb M.fst T (w x_1 (Sum.elim x p x_1) + v k) ‖Sum.elim x p x_1 - c‖)
    exact .sum _ fun i _ => (((Yh_s M).comp ((t i).sub (.const c))).mul (.sum _ fun k _ => (sl _ (((mw i).comp (m i)).add_const _) ((m i).sub_const c).norm fun x => le_add_of_le_of_nonneg (hw _ _) (hv _).le).const_mul _)).const_mul _
  --> M : Ix;  a : ℕ;  j : Fin N;  hj : j ∈ II up S;  x : Fin N → Space
  --> ⊢ ∃ k, ∀ (y : Space), ∑ i, ch i * (Yh M (Sum.elim (Function.update x j y) p i - c) * f M.fst a (w i (Sum.elim (Function.update x j y) p i)) ‖Sum.elim (Function.update x j y) p i - c‖) = F M a (y - c) + k
  · classical
    refine ⟨∑ i ∈ univ.erase (.inl j), ch i * (Yh M (Sum.elim x p i - c) * f M.1 a (w i (Sum.elim x p i)) ‖Sum.elim x p i - c‖), fun y => ?_⟩
    --> y : Space
    --> ⊢ … = F M a (y - c) + ∑ i ∈ univ.erase (Sum.inl j), ch i * (Yh M (Sum.elim x p i - c) * f M.fst a (w i (Sum.elim x p i)) ‖Sum.elim x p i - c‖)
    rw [← add_sum_erase _ _ (mem_univ (.inl j)), ← hF j hj]; congr 1
    --> ⊢ ch (Sum.inl j) * (Yh M (Sum.elim (Function.update x j y) p (Sum.inl j) - c) * f M.fst a (w (Sum.inl j) (Sum.elim (Function.update x j y) p (Sum.inl j))) ‖Sum.elim (Function.update x j y) p (Sum.inl j) - c‖) = ch (Sum.inl j) * (Yh M (y - c) * f M.fst a (w (Sum.inl j) y) ‖y - c‖)
    · simp
    --> ⊢ ∑ x_1 ∈ univ.erase (Sum.inl j), ch x_1 * (Yh M (Sum.elim (Function.update x j y) p x_1 - c) * f M.fst a (w x_1 (Sum.elim (Function.update x j y) p x_1)) ‖Sum.elim (Function.update x j y) p x_1 - c‖) = …
    · refine sum_congr rfl fun i hi => ?_
      --> i : Fin N ⊕ ι;  hi : i ∈ univ.erase (Sum.inl j)
      --> ⊢ ch i * (Yh M (Sum.elim (Function.update x j y) p i - c) * f M.fst a (w i (Sum.elim (Function.update x j y) p i)) ‖Sum.elim (Function.update x j y) p i - c‖) = …
      rcases i with i | i
      --> i : Fin N;  hi : Sum.inl i ∈ univ.erase (Sum.inl j)
      --> ⊢ ch (Sum.inl i) * (Yh M (Sum.elim (Function.update x j y) p (Sum.inl i) - c) * f M.fst a (w (Sum.inl i) (Sum.elim (Function.update x j y) p (Sum.inl i))) ‖Sum.elim (Function.update x j y) p (Sum.inl i) - c‖) = ch (Sum.inl i) * (Yh M (Sum.elim x p (Sum.inl i) - c) * f M.fst a (w (Sum.inl i) (Sum.elim x p (Sum.inl i))) ‖Sum.elim x p (Sum.inl i) - c‖)
      · simp [show i ≠ j by simpa using hi]
      --> i : ι;  hi : Sum.inr i ∈ univ.erase (Sum.inl j)
      --> ⊢ ch (Sum.inr i) * (Yh M (Sum.elim (Function.update x j y) p (Sum.inr i) - c) * f M.fst a (w (Sum.inr i) (Sum.elim (Function.update x j y) p (Sum.inr i))) ‖Sum.elim (Function.update x j y) p (Sum.inr i) - c‖) = ch (Sum.inr i) * (Yh M (Sum.elim x p (Sum.inr i) - c) * f M.fst a (w (Sum.inr i) (Sum.elim x p (Sum.inr i))) ‖Sum.elim x p (Sum.inr i) - c‖)
      · rfl
  --> x : Config N;  t : ℝ;  d : Ix → ℕ → ℝ
  --> ⊢ 0 ≤ Qd (Pb 0 T) ch w p x * t ^ 2 + 2 * ∑ M ∈ LM n, ∑ a ∈ range na, (∑ i, ch i * (Yh M (Sum.elim x p i - c) * f M.fst a (w i (Sum.elim x p i)) ‖Sum.elim x p i - c‖)) * t * d M a + ∑ M ∈ LM n, quad na (D M.fst) (d M)
  · refine (b univ (fun i => ch i * t) (fun i => Sum.elim x p i - c) (fun i => w i (Sum.elim x p i)) (fun _ _ => wp _ _) d).trans_eq ?_
    --> ⊢ ∑ i, ∑ j, ch i * t * Pb 0 T (w i (Sum.elim x p i) + w j (Sum.elim x p j)) ‖Sum.elim x p i - c - (Sum.elim x p j - c)‖ * (ch j * t) + 2 * ∑ i, ch i * t * ∑ A ∈ LM n, ∑ a ∈ range na, d A a * (Yh A (Sum.elim x p i - c) * f A.fst a (w i (Sum.elim x p i)) ‖Sum.elim x p i - c‖) + ∑ A ∈ LM n, quad na (D A.fst) (d A) = …
    congr 2
    --> ⊢ … = Qd (Pb 0 T) ch w p x * t ^ 2
    · simp only [Qd, sum_mul, sub_sub_sub_cancel_right]; congr! 2; /-> x✝¹ : Fin N ⊕ ι;  a✝¹ : x✝¹ ∈ univ;  x✝ : Fin N ⊕ ι;  a✝ : x✝ ∈ univ  ⊢ ch x✝¹ * t * Pb 0 T (w x✝¹ (Sum.elim x p x✝¹) + w x✝ (Sum.elim x p x✝)) ‖Sum.elim x p x✝¹ - Sum.elim x p x✝‖ * (ch x✝ * t) = ch x✝¹ * Pb 0 T (w x✝¹ (Sum.elim x p x✝¹) + w x✝ (Sum.elim x p x✝)) ‖Sum.elim x p x✝¹ - Sum.elim x p x✝‖ * ch x✝ * t ^ 2 -/ ring
    --> ⊢ 2 * ∑ i, ch i * t * ∑ A ∈ LM n, ∑ a ∈ range na, d A a * (Yh A (Sum.elim x p i - c) * f A.fst a (w i (Sum.elim x p i)) ‖Sum.elim x p i - c‖) = 2 * ∑ M ∈ LM n, ∑ a ∈ range na, (∑ i, ch i * (Yh M (Sum.elim x p i - c) * f M.fst a (w i (Sum.elim x p i)) ‖Sum.elim x p i - c‖)) * t * d M a
    · congr 1; simp only [sum_mul, mul_sum]; rw [Msh.c3]; congr! 3; /-> x✝² : Ix;  a✝² : x✝² ∈ LM n;  a✝¹ : x✝¹ ∈ range na;  x✝ : Fin N ⊕ ι;  a✝ : x✝ ∈ univ  ⊢ ch x✝ * t * (d x✝² x✝¹ * (Yh x✝² (Sum.elim x p x✝ - c) * f x✝².fst x✝¹ (w x✝ (Sum.elim x p x✝)) ‖Sum.elim x p x✝ - c‖)) = ch x✝ * (Yh x✝² (Sum.elim x p x✝ - c) * f x✝².fst x✝¹ (w x✝ (Sum.elim x p x✝)) ‖Sum.elim x p x✝ - c‖) * t * d x✝² x✝¹ -/ ring
lemma Qd_le {ι : Type} [Fintype ι] (ch : Fin N ⊕ ι → ℝ) (w : Fin N ⊕ ι → Space → ℝ) (p : ι → Space) (fl : Fin N ⊕ ι → Bool) (hw : ∀ i y, 0 < w i y) {T S : ℝ} (hT : 0 ≤ T) (hS : 0 ≤ S) (x) :
    Qd (Pb 0 T) ch (fun i y => w i y + if fl i then 0 else S/2) p x + Qd (Pb 0 S) (fun i => if fl i then 0 else ch i) w p x ≤
    ∑ i, ∑ j, ch i * Ph 0 (w i (Sum.elim x p i) + w j (Sum.elim x p j) + if fl i = fl j then 0 else S/2) ‖Sum.elim x p i - Sum.elim x p j‖ * ch j := by
  have P (i) : 0 < w i (Sum.elim x p i) + (if fl i then 0 else S/2) + T/2 := by have := hw i (Sum.elim x p i); /-> this : 0 < w i (Sum.elim x p i) -/ positivity
  refine sub_nonneg.1 (((posKernel_cloud_coulomb (Sum.elim x p) P).sum_nonneg univ ch id).trans_eq ?_)
  --> ⊢ ∑ i, ∑ j, ch i * softCoulomb (1 / √((w (id i) (Sum.elim x p (id i)) + if fl (id i) = true then 0 else S / 2) + T / 2 + ((w (id j) (Sum.elim x p (id j)) + if fl (id j) = true then 0 else S / 2) + T / 2))) ‖Sum.elim x p (id i) - Sum.elim x p (id j)‖ * ch j = … - (Qd (Pb 0 T) ch (fun i y => w i y + if fl i = true then 0 else S / 2) p x + Qd (Pb 0 S) (fun i => if fl i = true then 0 else ch i) w p x)
  simp only [Qd, ← sum_add_distrib, ← sum_sub_distrib, id]; congr! 2 with i _ j _
  --> i : Fin N ⊕ ι;  a✝¹ : i ∈ univ;  j : Fin N ⊕ ι;  a✝ : j ∈ univ  ⊢ (long)
  rw [← Ph_soft (add_pos (P i) (P j))]
  cases fl i <;> cases fl j <;> simp [Pb] <;> ring_nf
lemma ons_split {ι : Type} [Fintype ι] (K : Fin N ⊕ ι → Fin N ⊕ ι → ℝ) (s : ∀ i j, K i j = K j i) (q : ι → ℝ) :
    ∑ i, ∑ j, Sum.elim (fun _ => 1) (fun a => -q a) i * K i j * Sum.elim (fun _ => 1) (fun a => -q a) j =
    2 * ∑ i, (∑ j ∈ Iio i, K (.inl i) (.inl j) + K (.inl i) (.inl i)/2 - ∑ a, q a * K (.inl i) (.inr a)) + ∑ a, ∑ b, q a * K (.inr a) (.inr b) * q b := by
  simp only [Fintype.sum_sum_type, Sum.elim_inl, Sum.elim_inr, sum_add_distrib, sum_sub_distrib, one_mul, mul_one, neg_mul, mul_neg, neg_neg, sum_neg_distrib, ← sum_div, s (.inr _) (.inl _), mul_comm (K _ _)]
  --> ⊢ ∑ x, ∑ a₁, K (Sum.inl x) (Sum.inl a₁) + -∑ x, ∑ x_1, q x * K (Sum.inl x_1) (Sum.inr x) + -(∑ x, ∑ x_1, q x_1 * K (Sum.inl x) (Sum.inr x_1) + -∑ x, ∑ x_1, q x * K (Sum.inr x) (Sum.inr x_1) * q x_1) = 2 * (∑ x, ∑ j < x, K (Sum.inl x) (Sum.inl j) + (∑ i, K (Sum.inl i) (Sum.inl i)) / 2 - ∑ x, ∑ a, q a * K (Sum.inl x) (Sum.inr a)) + …
  rw [Kernel.sum_pairs _ fun _ _ => s _ _, sum_comm (f := fun a i => q a * K (.inl i) (.inr a))]; /-> ⊢ 2 * ∑ i, ∑ j < i, K (Sum.inl i) (Sum.inl j) + ∑ i, K (Sum.inl i) (Sum.inl i) + -∑ y, ∑ x, q x * K (Sum.inl y) (Sum.inr x) + … = … -/ ring
lemma ims_lab (χ : Bool → Space → ℝ) (sm : ∀ b, ContDiff ℝ (⊤:ℕ∞) (χ b)) (one : ∀ y, χ true y^2 + χ false y^2 = 1) (t : Bool → Space → ℝ) (wt : ∀ b, Weight (t b)) (κ E : ℝ)
    (hp : ∀ᵐ y, ∑ b, (gradSq (χ b) y/2 + t b y * χ b y^2) ≤ κ) {V : Config N → ℝ} (hV : Weight V) {ψ} (hψ : Test ψ)
    (h : ∀ (σ : Fin N → Bool) φ, φ = (fun x => (∏ i, χ (σ i) (x i)) * ψ x) → Test φ → 0 ≤ ∑ j, (∫ x, gradSqOf j φ x)/2 + ∫ x, (V x - E + ∑ j, t (σ j) (x j)) * φ x^2) :
    (E - N*κ) * ∫ x, ψ x^2 ≤ ∑ j, (∫ x, gradSqOf j ψ x)/2 + ∫ x, V x * ψ x^2 := by
  have S (σ : Fin N → Bool) : ContDiff ℝ (⊤:ℕ∞) fun x : Config N => ∏ i, χ (σ i) (x i) := contDiff_prod fun i _ => (sm _).comp (by fun_prop)
  have T (σ) := hψ.smooth_mul (S σ)
  --> T : ∀ (σ : Fin N → Bool), Test fun x => (∏ i, χ (σ i) (x i)) * ψ x
  have I {φ W : Config N → ℝ} (a : Test φ) (b : Weight W) : Integrable (fun x => ∑ j, gradSqOf j φ x/2 + W x * φ x^2) ∧ ∫ x, ∑ j, gradSqOf j φ x/2 + W x * φ x^2 = ∑ j, (∫ x, gradSqOf j φ x)/2 + ∫ x, W x * φ x^2 :=
    ⟨by fun_prop, by simp (disch := fun_prop) only [integral_add, integral_finsetSum, integral_div]⟩
  have W (σ : Fin N → Bool) : Weight fun x => V x - E + ∑ j, t (σ j) (x j) := (hV.sub (.const _)).add (.sum _ fun j _ => (wt _).comp (Slice.one j).onto)
  have a := sum_nonneg fun σ (_ : σ ∈ univ) => (h σ _ rfl (T σ)).trans_eq (I (T σ) (W σ)).2.symm
  --> a : 0 ≤ ∑ i, ∫ (x : Config N), ∑ j, gradSqOf j (fun x => (∏ i_1, χ (i i_1) (x i_1)) * ψ x) x / 2 + (V x - E + ∑ j, t (i j) (x j)) * ((∏ i_1, χ (i i_1) (x i_1)) * ψ x) ^ 2
  rw [← integral_finsetSum _ fun σ _ => (I (T σ) (W σ)).1] at a
  --> a : 0 ≤ ∫ (a : Config N), ∑ i, (∑ j, gradSqOf j … a / 2 + (V a - E + ∑ j, t (i j) (a j)) * ((∏ i_1, χ (i i_1) (a i_1)) * ψ a) ^ 2)
  rw [← sub_nonneg, ← (I hψ hV).2, ← integral_const_mul, ← integral_sub (I hψ hV).1 (by fun_prop)]
  --> ⊢ 0 ≤ ∫ (a : Config N), ∑ j, gradSqOf j ψ a / 2 + V a * ψ a ^ 2 - (E - ↑N * κ) * ψ a ^ 2
  refine a.trans (integral_mono_ae (integrable_finsetSum _ fun σ _ => (I (T σ) (W σ)).1) ((I hψ hV).1.sub (by fun_prop)) ?_)
  --> ⊢ (fun a => ∑ i, (∑ j, gradSqOf j (fun x => (∏ i_1, χ (i i_1) (x i_1)) * ψ x) a / 2 + (V a - E + ∑ j, t (i j) (a j)) * ((∏ i_1, χ (i i_1) (a i_1)) * ψ a) ^ 2)) ≤ᵐ[volume] fun a => …
  filter_upwards [ae_all_iff.2 (ae_particle (N := N) hp)] with x hx
  --> x : Config N;  hx : ∀ (i : Fin N), ∑ b, (gradSq (χ b) (x i) / 2 + t b (x i) * χ b (x i) ^ 2) ≤ κ
  --> ⊢ ∑ i, (∑ j, gradSqOf j … x / 2 + (V x - E + ∑ j, t (i j) (x j)) * ((∏ i_1, χ (i i_1) (x i_1)) * ψ x) ^ 2) ≤ ∑ j, gradSqOf j ψ x / 2 + V x * ψ x ^ 2 - (E - ↑N * κ) * ψ x ^ 2
  have o (x : Config N) : ∑ σ : Fin N → Bool, (∏ i, χ (σ i) (x i))^2 = 1 := by
    simp only [← prod_pow]; rw [← Fintype.prod_sum fun i b => χ b (x i)^2]; /-> ⊢ ∏ i, ∑ j, χ j (x i) ^ 2 = 1 -/ simp [one]
  have mg (j) (f : Bool → ℝ) : ∑ σ : Fin N → Bool, f (σ j) * (∏ i ∈ univ.erase j, χ (σ i) (x i))^2 = ∑ b, f b := by
    convert (Fintype.prod_sum fun i b => if i = j then f b else χ b (x i)^2).symm using 1
    --> ⊢ … = ∑ x_1, ∏ i, if i = j then f (x_1 i) else χ (x_1 i) (x i) ^ 2
    · congr! 1; rw [← mul_prod_erase _ _ (mem_univ j), if_pos rfl, ← prod_pow]; congr! 2 with i hi; /-> x✝ : Fin N → Bool;  a✝ : x✝ ∈ univ;  i : Fin N;  hi : i ∈ univ.erase j  ⊢ χ (x✝ i) (x i) ^ 2 = if i = j then f (x✝ i) else χ (x✝ i) (x i) ^ 2 -/ simp [ne_of_mem_erase hi]
    --> ⊢ ∑ b, f b = ∏ i, ∑ j_1, if i = j then f j_1 else χ j_1 (x i) ^ 2
    · simp [one, sum_ite_irrel]
  have df (b) := (sm b).differentiable (by simp)
  --> df : ∀ (b : Bool), Differentiable ℝ (χ b)
  have dd (b) (i : Fin N) : DifferentiableAt ℝ (fun x : Config N => χ b (x i)) x := (df b _).comp x (differentiableAt_apply i x)
  have D (σ : Fin N → Bool) (j k) : pd (unitOf j k) (fun x => ∏ i, χ (σ i) (x i)) x = pd (unit k) (χ (σ j)) (x j) * ∏ i ∈ univ.erase j, χ (σ i) (x i) := by
    rw [pd, fderiv_finsetProd fun i _ => dd _ i]
    --> ⊢ (∑ i, (∏ j ∈ univ.erase i, χ (σ j) (x j)) • fderiv ℝ (fun x => χ (σ i) (x i)) x) (unitOf j k) = …
    have pp (i) := pd_particle (x := x) j i k (df (σ i) _)
    --> pp : ∀ (i : Fin N), pd (unitOf j k) (fun y => χ (σ i) (y i)) x = if i = j then pd (unit k) (χ (σ i)) (x i) else 0
    simp only [pd] at pp; /-> pp : ∀ (i : Fin N), (fderiv ℝ (fun y => χ (σ i) (y i)) x) (unitOf j k) = if i = j then (fderiv ℝ (χ (σ i)) (x i)) (unit k) else 0 -/ simp [pp, pd, mul_comm]
  have J (j) : ∑ σ : Fin N → Bool, (gradSqOf j (fun x => (∏ i, χ (σ i) (x i)) * ψ x) x/2 + t (σ j) (x j) * (∏ i, χ (σ i) (x i))^2 * ψ x^2) ≤ gradSqOf j ψ x/2 + κ * ψ x^2 := by
    simp only [sum_add_distrib, ← sum_div, ← sum_mul, gradSqOf]
    --> ⊢ (∑ i, ∑ k, pd (unitOf j k) (fun x => (∏ i_1, χ (i i_1) (x i_1)) * ψ x) x ^ 2) / 2 + (∑ i, t (i j) (x j) * (∏ i_1, χ (i i_1) (x i_1)) ^ 2) * ψ x ^ 2 ≤ (∑ k, pd (unitOf j k) ψ x ^ 2) / 2 + κ * ψ x ^ 2
    rw [sum_comm]; simp only [ims univ (fun σ _ => (S σ).differentiable (by simp) x) o hψ.differentiableAt, D, mul_pow, fun k => mg j fun b => pd (unit k) (χ b) (x j)^2]
    --> ⊢ (∑ x_1, (pd (unitOf j x_1) ψ x ^ 2 + (∑ b, pd (unit x_1) (χ b) (x j) ^ 2) * ψ x ^ 2)) / 2 + … ≤ …
    simp only [← mul_prod_erase _ _ (mem_univ j), mul_pow, ← mul_assoc, mg j fun b => t b (x j) * χ b (x j)^2]
    --> ⊢ … + (∑ b, t b (x j) * χ b (x j) ^ 2) * ψ x ^ 2 ≤ …
    have := mul_le_mul_of_nonneg_right (hx j) (sq_nonneg (ψ x))
    --> this : (∑ b, (gradSq (χ b) (x j) / 2 + t b (x j) * χ b (x j) ^ 2)) * ψ x ^ 2 ≤ κ * ψ x ^ 2
    simp only [gradSq, Fin.sum_univ_three, Fintype.sum_bool] at this ⊢; /-> this : ((pd (unit 0) (χ true) (x j) ^ 2 + pd (unit 1) (χ true) (x j) ^ 2 + pd (unit 2) (χ true) (x j) ^ 2) / 2 + t true (x j) * χ true (x j) ^ 2 + ((pd (unit 0) (χ false) (x j) ^ 2 + pd (unit 1) (χ false) (x j) ^ 2 + pd (unit 2) (χ false) (x j) ^ 2) / 2 + t false (x j) * χ false (x j) ^ 2)) * ψ x ^ 2 ≤ κ * ψ x ^ 2  ⊢ (long) -/ linarith
  have := sum_le_sum fun j (_ : j ∈ univ) => J j
  --> this : ∑ i, ∑ σ, (gradSqOf i (fun x => (∏ i, χ (σ i) (x i)) * ψ x) x / 2 + t (σ i) (x i) * (∏ i, χ (σ i) (x i)) ^ 2 * ψ x ^ 2) ≤ ∑ i, (gradSqOf i ψ x / 2 + κ * ψ x ^ 2)
  rw [sum_comm] at this
  --> this : ∑ y, ∑ x_1, (gradSqOf x_1 (fun x => (∏ i, χ (y i) (x i)) * ψ x) x / 2 + t (y x_1) (x x_1) * (∏ i, χ (y i) (x i)) ^ 2 * ψ x ^ 2) ≤ …
  simp only [add_mul, sum_add_distrib, mul_pow, ← mul_assoc, ← sum_mul, ← mul_sum, o, sum_const, card_univ, Fintype.card_fin, nsmul_eq_mul] at this ⊢; /-> this : ∑ x_1, ∑ x_2, gradSqOf x_2 (fun x => (∏ i, χ (x_1 i) (x i)) * ψ x) x / 2 + (∑ i, (∑ i_1, t (i i_1) (x i_1)) * (∏ i_1, χ (i i_1) (x i_1)) ^ 2) * ψ x ^ 2 ≤ ∑ x_1, gradSqOf x_1 ψ x / 2 + ↑N * κ * ψ x ^ 2  ⊢ ∑ x_1, ∑ j, gradSqOf j (fun x => (∏ i, χ (x_1 i) (x i)) * ψ x) x / 2 + ((V x - E) * 1 * ψ x ^ 2 + (∑ i, (∑ j, t (i j) (x j)) * (∏ i_1, χ (i i_1) (x i_1)) ^ 2) * ψ x ^ 2) ≤ … -/ linarith
lemma cut (A B : Space) (hAB : A ≠ B) {c : ℝ} (hc : 0 < c) : ∃ χ : Bool → Space → ℝ, (∀ b, ContDiff ℝ (⊤:ℕ∞) (χ b)) ∧ (∀ y, χ true y^2 + χ false y^2 = 1) ∧ ∀ y (t : Bool → ℝ) (κ : ℝ),
    ‖y-B‖^4 * (t true - κ) + c^2 * (‖y-A‖^4 * (t false - κ)) + 2*c^2*‖A-B‖^2*‖y-A‖^2*‖y-B‖^2/(‖y-B‖^4 + c^2*‖y-A‖^4) ≤ 0 → ∑ b, (gradSq (χ b) y/2 + t b * χ b y^2) ≤ κ := by
  let p (y : Space) := ‖y-B‖^2
  let q (y : Space) := c * ‖y-A‖^2
  have sp : ContDiff ℝ (⊤:ℕ∞) p := (contDiff_id.sub contDiff_const).norm_sq ℝ
  have sq' : ContDiff ℝ (⊤:ℕ∞) q := contDiff_const.mul ((contDiff_id.sub contDiff_const).norm_sq ℝ)
  have pos (y) : 0 < p y^2 + q y^2 := by
    simp only [p, q]; by_cases h : y = A
    --> h : y = A  ⊢ 0 < (‖y - B‖ ^ 2) ^ 2 + (c * ‖y - A‖ ^ 2) ^ 2
    · subst h; have := norm_sub_pos_iff.2 hAB; /-> hAB : y ≠ B;  this : 0 < ‖y - B‖  ⊢ 0 < (‖y - B‖ ^ 2) ^ 2 + (c * ‖y - y‖ ^ 2) ^ 2 -/ positivity
    --> h : ¬y = A  ⊢ 0 < (‖y - B‖ ^ 2) ^ 2 + (c * ‖y - A‖ ^ 2) ^ 2
    · have := norm_sub_pos_iff.2 h; /-> this : 0 < ‖y - A‖ -/ positivity
  have sd := (sp.pow 2).add (sq'.pow 2)
  --> sd : ContDiff ℝ ↑⊤ fun x => p x ^ 2 + q x ^ 2
  let r (y) := (√(p y^2 + q y^2))⁻¹
  have sr : ContDiff ℝ (⊤:ℕ∞) r := (sd.sqrt fun y => (pos y).ne').inv fun y => (sqrt_pos.2 (pos y)).ne'
  have r2 (y) : r y^2 = (p y^2 + q y^2)⁻¹ := by simp [r, sq_sqrt (pos y).le]
  have df {f : Space → ℝ} (h : ContDiff ℝ (⊤:ℕ∞) f) (y) := h.differentiable (by simp) y
  --> df : ∀ {f : Space → ℝ}, ContDiff ℝ (↑⊤) f → ∀ (y : Space), DifferentiableAt ℝ f y
  refine ⟨fun b => bif b then fun y => p y * r y else fun y => q y * r y, fun b => by cases b; exacts [sq'.mul sr, sp.mul sr], fun y => by simp [mul_pow, r2, ← add_mul, (pos y).ne'], fun y t κ h => ?_⟩
  --> y : Space;  t : Bool → ℝ;  κ : ℝ
  --> h : ‖y - B‖ ^ 4 * (t true - κ) + c ^ 2 * (‖y - A‖ ^ 4 * (t false - κ)) + 2 * c ^ 2 * ‖A - B‖ ^ 2 * ‖y - A‖ ^ 2 * ‖y - B‖ ^ 2 / (‖y - B‖ ^ 4 + c ^ 2 * ‖y - A‖ ^ 4) ≤ 0
  --> ⊢ ∑ b, (gradSq ((fun b => bif b then fun y => p y * r y else fun y => q y * r y) b) y / 2 + t b * (fun b => bif b then fun y => p y * r y else fun y => q y * r y) b y ^ 2) ≤ κ
  have P := pos y
  --> P : 0 < p y ^ 2 + q y ^ 2
  have dr (v) : pd v r y = -(p y * pd v p y + q y * pd v q y) / (p y^2 + q y^2) * r y := by
    refine (pd_comp (p := fun t => (√t)⁻¹) (f := fun y => p y^2 + q y^2) ((hasDerivAt_sqrt P.ne').inv (by positivity)) (df sd y)).trans ?_
    --> ⊢ -(1 / (2 * √(p y ^ 2 + q y ^ 2))) / √(p y ^ 2 + q y ^ 2) ^ 2 * pd v (fun y => p y ^ 2 + q y ^ 2) y = …
    rw [pd_add (df (sp.pow 2) y) (df (sq'.pow 2) y), pd_pow (df sp y), pd_pow (df sq' y), sq_sqrt P.le]; simp only [r]; norm_num; /-> ⊢ -((√(p y ^ 2 + q y ^ 2))⁻¹ * (1 / 2)) / (p y ^ 2 + q y ^ 2) * (2 * p y * pd v p y + 2 * q y * pd v q y) = (-(q y * pd v q y) + -(p y * pd v p y)) / (p y ^ 2 + q y ^ 2) * (√(p y ^ 2 + q y ^ 2))⁻¹ -/ ring
  have g (v) : pd v (fun y => p y * r y) y^2 + pd v (fun y => q y * r y) y^2 = (p y * pd v q y - q y * pd v p y)^2/(p y^2 + q y^2)^2 := by
    rw [pd_mul (df sp y) (df sr y), pd_mul (df sq' y) (df sr y), dr]
    --> ⊢ (pd v p y * r y + p y * (-(p y * pd v p y + q y * pd v q y) / (p y ^ 2 + q y ^ 2) * r y)) ^ 2 + (pd v q y * r y + q y * (-(p y * pd v p y + q y * pd v q y) / (p y ^ 2 + q y ^ 2) * r y)) ^ 2 = …
    simp only [← mul_assoc, ← add_mul, mul_pow, r2]; field_simp; /-> ⊢ (pd v p y * (p y ^ 2 + q y ^ 2) + -(p y * (pd v p y * p y + q y * pd v q y))) ^ 2 + (pd v q y * (p y ^ 2 + q y ^ 2) + -(q y * (pd v p y * p y + q y * pd v q y))) ^ 2 = (p y ^ 2 + q y ^ 2) * (p y * pd v q y - pd v p y * q y) ^ 2 -/ ring
  have G : ∑ k, (p y * pd (unit k) q y - q y * pd (unit k) p y)^2 = 4*c^2*‖A-B‖^2*‖y-A‖^2*‖y-B‖^2 := by
    simp only [p, q, pd_const_mul, pd_norm_sq]; simp only [Fin.sum_univ_three, Sphere.norm_sq, PiLp.sub_apply]; ring
  simp only [Fintype.sum_bool, cond_true, cond_false, gradSq]
  --> ⊢ (∑ x, pd (unit x) (fun y => p y * r y) y ^ 2) / 2 + t true * (p y * r y) ^ 2 + ((∑ x, pd (unit x) (fun y => q y * r y) y ^ 2) / 2 + t false * (q y * r y) ^ 2) ≤ κ
  rw [add_add_add_comm, ← add_div, ← sum_add_distrib]; simp only [g, ← sum_div, G, mul_pow, r2]
  --> ⊢ 4 * c ^ 2 * ‖A - B‖ ^ 2 * ‖y - A‖ ^ 2 * ‖y - B‖ ^ 2 / (p y ^ 2 + q y ^ 2) ^ 2 / 2 + (t true * (p y ^ 2 * (p y ^ 2 + q y ^ 2)⁻¹) + t false * (q y ^ 2 * (p y ^ 2 + q y ^ 2)⁻¹)) ≤ κ
  have e : ‖y-B‖^4 + c^2*‖y-A‖^4 = p y^2 + q y^2 := by simp only [p, q]; /-> ⊢ ‖y - B‖ ^ 4 + c ^ 2 * ‖y - A‖ ^ 4 = (‖y - B‖ ^ 2) ^ 2 + (c * ‖y - A‖ ^ 2) ^ 2 -/ ring
  rw [e] at h
  --> h : … + … / (p y ^ 2 + q y ^ 2) ≤ 0
  refine sub_nonpos.1 (Eq.trans_le ?_ (div_nonpos_of_nonpos_of_nonneg h P.le))
  --> ⊢ … - κ = (‖y - B‖ ^ 4 * (t true - κ) + c ^ 2 * (‖y - A‖ ^ 4 * (t false - κ)) + 2 * c ^ 2 * ‖A - B‖ ^ 2 * ‖y - A‖ ^ 2 * ‖y - B‖ ^ 2 / (p y ^ 2 + q y ^ 2)) / (p y ^ 2 + q y ^ 2)
  field_simp; simp only [p, q]; /-> ⊢ … + ((‖y - B‖ ^ 2) ^ 2 + (c * ‖y - A‖ ^ 2) ^ 2) * 2 * ((‖y - B‖ ^ 2) ^ 2 * t true + (c * ‖y - A‖ ^ 2) ^ 2 * t false) - ((‖y - B‖ ^ 2) ^ 2 + (c * ‖y - A‖ ^ 2) ^ 2) ^ 2 * 2 * κ = 2 * (((‖y - B‖ ^ 2) ^ 2 + (c * ‖y - A‖ ^ 2) ^ 2) * (‖y - B‖ ^ 4 * (t true - κ) + c ^ 2 * ‖y - A‖ ^ 4 * (t false - κ)) + c ^ 2 * ‖A - B‖ ^ 2 * ‖y - A‖ ^ 2 * ‖y - B‖ ^ 2 * 2) -/ ring
lemma erf_Ph {s t a b : ℝ} (hs : 0 < s) (ht : s ≤ t) (hb : 0 < b) (h : a ≤ b) : Numerics.erf (1/√t * a) ≤ b * Ph 0 s b := by
  grw [← Ph_anti hs ht]
  --> ⊢ erf (1 / √t * a) ≤ b * Ph 0 t b
  rw [Ph_soft (hs.trans_le ht), softCoulomb_eq_erf _ hb.ne', mul_div_cancel₀ _ hb.ne']
  --> ⊢ erf (1 / √t * a) ≤ erf (1 / √t * b)
  have : 1/√t * a ≤ 1/√t * b := by gcongr
  exact mul_le_mul_of_nonneg_left (monotone_of_hasDerivAt_nonneg (ftc (f := fun t => exp (-t^2)) (by fun_prop) 0) (fun _ => (exp_pos _).le) this) (by positivity)
def c_A : Space := !₂[0, 0, 0.538]
def c_B : Space := !₂[0, 0, -2.614]
lemma cAB : ‖c_A - c_B‖ = 3.152 := by
  rw [← sq_eq_sq₀ (norm_nonneg _) (by norm_num), Sphere.norm_sq]; simp [c_A, c_B]; /-> ⊢ (0.538 + 2.614) ^ 2 = 3.152 ^ 2 -/ norm_num
lemma nuc_eq : nuclei = [(34, c_A), (7, c_B)] := rfl
lemma nucrep : nuclearRepulsion nuclei = 238/3.152 := by simp [nuc_eq, nuclearRepulsion, cAB]; /-> ⊢ 34 * 7 / 3.152 = 238 / 3.152 -/ norm_num
end QM
end
end

-- Module Low
def Low.Facts : Prop :=
  (((Numerics.«ZZ_A») = (34 : ℝ)) ∧ (((Numerics.«ZZ_B») = (7 : ℝ)) ∧ (((0 : ℝ) < (Numerics.«cim»)) ∧ (((2004 : ℝ) ≤ (Numerics.«e_A» (Numerics.«n_A»))) ∧ (((2004 : ℝ) ≤ (Numerics.«e_B» (Numerics.«n_B»))) ∧ (((Numerics.«e_A» (1 : ℕ)) < (1 : ℝ)) ∧ ((Numerics.«e_B» (1 : ℕ)) < (1 … (the rest restates the numerics in Lean)
section
noncomputable section
namespace QM
open Real Finset Numerics
open scoped RealInnerProductSpace
set_option maxHeartbeats 1000000
lemma le_mxm {a b x : ℝ} (h : a ≤ x) (k : x ≤ b) (y) : x * y ≤ mxm a b y := by
  rcases le_total 0 y with p | p
  exacts [le_max_of_le_right (by gcongr), le_max_of_le_left (by nlinarith)]
def cr_A (h : Hy_A) (a b : ℝ) := ∑ k ∈ range nq_B, q_B k * Ph 0 (s_A (h.m.ix a) + vq_B k + TT_B/2) b - ZZ_B/b
lemma near_A (h : Hy_A) (k : Hy_B) (T : 0 ≤ TT_B) {y : Space} {b : ℝ} (y0 : y ≠ 0) (b0 : 0 < b) (hi : h.m.ix ‖y‖ < n_A) (hj : k.m.ix b < n_B)
    (hu : uu 0 (hat y) = ((‖y‖+RR 0)^2 - b^2)/(4*‖y‖*RR 0)) : b^4 * (h.W y - cr_A h ‖y‖ b - kap) ≤ Tm_A (h.m.ix ‖y‖) (k.m.ix b) := by
  have a0 := norm_pos_iff.2 y0
  --> a0 : 0 < ‖y‖
  have a1 : e_A _ ≤ _ := (h.m.ix_lo a0).le
  --> a1 : e_A (h.m.ix ‖y‖) ≤ ‖y‖
  have a2 : _ ≤ e_A _ := h.m.ix_hi hi
  --> a2 : ‖y‖ ≤ e_A (h.m.ix ‖y‖ + 1)
  have b1 : e_B _ ≤ _ := (k.m.ix_lo b0).le
  --> b1 : e_B (k.m.ix b) ≤ b
  have b2 : _ ≤ e_B _ := k.m.ix_hi hj
  --> b2 : b ≤ e_B (k.m.ix b + 1)
  have a3 : 0 ≤ e_A _ := h.m.nn hi.le
  --> a3 : 0 ≤ e_A (h.m.ix ‖y‖)
  have b3 : 0 ≤ e_B _ := k.m.nn hj.le
  --> b3 : 0 ≤ e_B (k.m.ix b)
  simp only [Hy_A.W, Hy_A.Wn, Msh.stp, if_pos hi, cr_A]
  --> ⊢ b ^ 4 * (cs_A (sh_A (h.m.ix ‖y‖)) + (pol_A (sh_A (h.m.ix ‖y‖)) (hat y))⁻¹ - (∑ k ∈ range nq_B, q_B k * Ph 0 (s_A (h.m.ix ‖y‖) + vq_B k + TT_B / 2) b - ZZ_B / b) - kap) ≤ Tm_A (h.m.ix ‖y‖) (k.m.ix b)
  generalize h.m.ix ‖y‖ = i at *; generalize k.m.ix b = j at *
  --> i : ℕ;  hi : i < n_A;  a1 : e_A i ≤ ‖y‖;  a2 : ‖y‖ ≤ e_A (i + 1);  a3 : 0 ≤ e_A i;  j : ℕ
  --> hj : j < n_B;  b1 : e_B j ≤ b;  b2 : b ≤ e_B (j + 1);  b3 : 0 ≤ e_B j
  --> ⊢ b ^ 4 * (cs_A (sh_A i) + (pol_A (sh_A i) (hat y))⁻¹ - (∑ k ∈ range nq_B, q_B k * Ph 0 (s_A i + vq_B k + TT_B / 2) b - ZZ_B / b) - kap) ≤ Tm_A i j
  have R : 0 < RR 0 := by norm_num [RR]
  obtain ⟨u0, u1⟩ := uu_mem (s := 0) (by simp) (hat_le y)
  --> u0 : 0 ≤ uu 0 (hat y);  u1 : uu 0 (hat y) ≤ 1
  have nn : 0 ≤ (‖y‖+RR 0)^2 - b^2 := by rwa [hu, le_div_iff₀ (by positivity), zero_mul] at u0
  have w : cs_A (sh_A i) + (pol_A (sh_A i) (hat y))⁻¹ ≤ Wu_A i j := by
    rw [Wu_A, one_div]; refine add_le_add le_rfl (inv_anti₀ (lt_max_of_lt_left (h.pm _ (h.sh i hi)).1) (max_le (h.pol_lo (h.sh i hi) (hat_le y)) (poly_lo _ _ _ (le_max_left _ _) (max_le u0 ?_) ?_)))
    --> ⊢ ((e_A i + RR 0) ^ 2 - e_B (j + 1) ^ 2) / (4 * e_A (i + 1) * RR 0) ≤ uu 0 (hat y)
    · rw [hu]; /-> ⊢ … ≤ ((‖y‖ + RR 0) ^ 2 - b ^ 2) / (4 * ‖y‖ * RR 0) -/ gcongr
    --> ⊢ uu 0 (hat y) ≤ if i = 0 then 1 else min 1 (((e_A (i + 1) + RR 0) ^ 2 - e_B j ^ 2) / (4 * e_A i * RR 0))
    · split_ifs with z; /-> z : i = 0  ⊢ uu 0 (hat y) ≤ 1 -/ exact u1
      --> z : ¬i = 0  ⊢ uu 0 (hat y) ≤ min 1 (((e_A (i + 1) + RR 0) ^ 2 - e_B j ^ 2) / (4 * e_A i * RR 0))
      have := h.e_p z hi.le
      --> this : 0 < e_A i
      refine le_min u1 ?_; rw [hu]; /-> ⊢ ((‖y‖ + RR 0) ^ 2 - b ^ 2) / (4 * ‖y‖ * RR 0) ≤ ((e_A (i + 1) + RR 0) ^ 2 - e_B j ^ 2) / (4 * e_A i * RR 0) -/ exact div_le_div₀ (nn.trans (by gcongr)) (by gcongr) (by positivity) (by gcongr)
  have q : Qx_A (sh_A i) j ≤ b * (∑ k ∈ range nq_B, q_B k * Ph 0 (s_A i + vq_B k + TT_B/2) b) - ZZ_B := by
    rw [Qx_A, mul_sum]; refine sub_le_sub_right (sum_le_sum fun t _ => ?_) _
    --> t : ℕ;  x✝ : t ∈ range nq_B
    --> ⊢ q_B t * erf (1 / √(smax_A (sh_A i) + vq_B t + TT_B / 2) * e_B j) ≤ b * (q_B t * Ph 0 (s_A i + vq_B t + TT_B / 2) b)
    rw [mul_left_comm]; /-> ⊢ … ≤ q_B t * (b * Ph 0 (s_A i + vq_B t + TT_B / 2) b) -/ exact mul_le_mul_of_nonneg_left (erf_Ph (by linarith [s_p_A i, vq_p_B t]) (by linarith [h.sm i hi]) b0 b1) (q_p_B t)
  refine le_trans ?_ (le_mxm (x := b^3) (by gcongr) (by gcongr) _)
  --> ⊢ … ≤ b ^ 3 * (mxm (e_B j) (e_B (j + 1)) (Wu_A i j - kap) - Qx_A (sh_A i) j)
  grw [← le_mxm b1 b2, ← w, q]; apply le_of_eq; generalize Finset.sum (M := ℝ) (range nq_B) _ = X; field_simp; /-> X : ℝ  ⊢ b * (cs_A (sh_A i) + 1 / pol_A (sh_A i) (hat y)) - (b * X - ZZ_B) - b * kap = b * (cs_A (sh_A i) + 1 / pol_A (sh_A i) (hat y) - kap) - (b * X - ZZ_B) -/ ring
lemma far_A (h : Hy_A) (T : 0 ≤ TT_B) (Z : ZZ_B ≤ 34) (f : ∀ i < n_A, e_A (i+1) < 2000 ∨ cs_A (sh_A i) + 1/pm_A (sh_A i) ≤ kap - 0.02) (g : cs_A (sh_A n_A) ≤ kap - 0.02) {y : Space} {b : ℝ} (a0 : 2000 ≤ ‖y‖) (b0 : 2000 ≤ b) : h.W y - cr_A h ‖y‖ b - kap ≤ -0.003 := by
  have w : h.W y ≤ kap - 0.02 := by
    simp only [Hy_A.W, Hy_A.Wn, Msh.stp]; split_ifs with hi
    --> hi : h.m.ix ‖y‖ < n_A
    --> ⊢ cs_A (sh_A (h.m.ix ‖y‖)) + (pol_A (sh_A (h.m.ix ‖y‖)) (hat y))⁻¹ ≤ kap - 2e-2
    · refine le_trans ?_ ((f _ hi).resolve_left (not_lt.2 (a0.trans (h.m.ix_hi hi))))
      --> ⊢ … ≤ cs_A (sh_A (h.m.ix ‖y‖)) + 1 / pm_A (sh_A (h.m.ix ‖y‖))
      rw [one_div]; /-> ⊢ … ≤ cs_A (sh_A (h.m.ix ‖y‖)) + (pm_A (sh_A (h.m.ix ‖y‖)))⁻¹ -/ exact add_le_add le_rfl (inv_anti₀ (h.pm _ (h.sh _ hi)).1 (h.pol_lo (h.sh _ hi) (hat_le y)))
    --> hi : ¬h.m.ix ‖y‖ < n_A  ⊢ cs_A (sh_A (h.m.ix ‖y‖)) + 0 ≤ kap - 2e-2
    · rwa [le_antisymm (h.m.ix_le _) (not_lt.1 hi), add_zero]
  have : ZZ_B/b ≤ 34/2000 := by gcongr
  unfold cr_A; /-> ⊢ h.W y - (∑ k ∈ range nq_B, q_B k * Ph 0 (s_A (h.m.ix ‖y‖) + vq_B k + TT_B / 2) b - ZZ_B / b) - kap ≤ -3e-3 -/ linarith [sum_nonneg fun k (_ : k ∈ range nq_B) => mul_nonneg (q_p_B k) (Ph_nn 0 (show 0 < s_A (h.m.ix ‖y‖) + vq_B k + TT_B/2 by linarith [s_p_A (h.m.ix ‖y‖), vq_p_B k]) b)]
def tt_A (h : Hy_A) (y : Space) := h.W (y - c_A) - cr_A h ‖y - c_A‖ ‖y - c_B‖
lemma tt_w_A (h : Hy_A) (T : 0 ≤ TT_B) : Weight (tt_A h) := (h.W_s.comp (Tempered.id.sub (.const _))).weight.sub (.sub (Slow.sum _ fun k _ =>
  (slow_Ph 0 ((((h.m.ms s_A).comp (by fun_prop : Measurable fun y : Space => ‖y - c_A‖)).add_const _).add_const _) (by fun_prop) (vq_p_B k) fun y => by dsimp; linarith [s_p_A (h.m.ix ‖y - c_A‖)]).const_mul _).weight (by fun_prop))
lemma geo_A {y : Space} (h : y - c_A ≠ 0) : uu 0 (hat (y - c_A)) = ((‖y - c_A‖+RR 0)^2 - ‖y - c_B‖^2)/(4*‖y - c_A‖*RR 0) := by
  have p := norm_pos_iff.2 h
  --> p : 0 < ‖y - c_A‖
  rw [add_sq, Sphere.norm_sq, Sphere.norm_sq, uu, hat]; generalize ‖y - c_A‖ = a at *
  --> a : ℝ;  p : 0 < a
  --> ⊢ (1 + (2 * ↑0 - 1) * (a⁻¹ • (y - c_A)).ofLp 2) / 2 = ((y - c_A).ofLp 0 ^ 2 + (y - c_A).ofLp 1 ^ 2 + (y - c_A).ofLp 2 ^ 2 + 2 * a * RR 0 + RR 0 ^ 2 - ((y - c_B).ofLp 0 ^ 2 + (y - c_B).ofLp 1 ^ 2 + (y - c_B).ofLp 2 ^ 2)) / (4 * a * RR 0)
  simp [RR, c_A, c_B]; norm_num; field_simp; /-> ⊢ 500 * (a * 500 + -(y.ofLp 2 * 500 - 269)) * 394 * 15625 * 4 = 2 * (((500 ^ 2 * (y.ofLp 0 ^ 2 + y.ofLp 1 ^ 2) + (y.ofLp 2 * 500 - 269) ^ 2) * 125 + a * 500 ^ 2 * 2 * 394) * 15625 + 500 ^ 2 * 125 * 155236 - 125 * 15625 * (500 ^ 2 * (y.ofLp 0 ^ 2 + y.ofLp 1 ^ 2) + (y.ofLp 2 * 500 + 1307) ^ 2)) -/ ring
def cr_B (h : Hy_B) (a b : ℝ) := ∑ k ∈ range nq_A, q_A k * Ph 0 (s_B (h.m.ix a) + vq_A k + TT_B/2) b - ZZ_A/b
lemma near_B (h : Hy_B) (k : Hy_A) (T : 0 ≤ TT_B) {y : Space} {b : ℝ} (y0 : y ≠ 0) (b0 : 0 < b) (hi : h.m.ix ‖y‖ < n_B) (hj : k.m.ix b < n_A)
    (hu : uu 1 (hat y) = ((‖y‖+RR 0)^2 - b^2)/(4*‖y‖*RR 0)) : b^4 * (h.W y - cr_B h ‖y‖ b - kap) ≤ Tm_B (h.m.ix ‖y‖) (k.m.ix b) := by
  have a0 := norm_pos_iff.2 y0
  --> a0 : 0 < ‖y‖
  have a1 : e_B _ ≤ _ := (h.m.ix_lo a0).le
  --> a1 : e_B (h.m.ix ‖y‖) ≤ ‖y‖
  have a2 : _ ≤ e_B _ := h.m.ix_hi hi
  --> a2 : ‖y‖ ≤ e_B (h.m.ix ‖y‖ + 1)
  have b1 : e_A _ ≤ _ := (k.m.ix_lo b0).le
  --> b1 : e_A (k.m.ix b) ≤ b
  have b2 : _ ≤ e_A _ := k.m.ix_hi hj
  --> b2 : b ≤ e_A (k.m.ix b + 1)
  have a3 : 0 ≤ e_B _ := h.m.nn hi.le
  --> a3 : 0 ≤ e_B (h.m.ix ‖y‖)
  have b3 : 0 ≤ e_A _ := k.m.nn hj.le
  --> b3 : 0 ≤ e_A (k.m.ix b)
  simp only [Hy_B.W, Hy_B.Wn, Msh.stp, if_pos hi, cr_B]
  --> ⊢ b ^ 4 * (cs_B (sh_B (h.m.ix ‖y‖)) + (pol_B (sh_B (h.m.ix ‖y‖)) (hat y))⁻¹ - (∑ k ∈ range nq_A, q_A k * Ph 0 (s_B (h.m.ix ‖y‖) + vq_A k + TT_B / 2) b - ZZ_A / b) - kap) ≤ Tm_B (h.m.ix ‖y‖) (k.m.ix b)
  generalize h.m.ix ‖y‖ = i at *; generalize k.m.ix b = j at *
  --> i : ℕ;  hi : i < n_B;  a1 : e_B i ≤ ‖y‖;  a2 : ‖y‖ ≤ e_B (i + 1);  a3 : 0 ≤ e_B i;  j : ℕ
  --> hj : j < n_A;  b1 : e_A j ≤ b;  b2 : b ≤ e_A (j + 1);  b3 : 0 ≤ e_A j
  --> ⊢ b ^ 4 * (cs_B (sh_B i) + (pol_B (sh_B i) (hat y))⁻¹ - (∑ k ∈ range nq_A, q_A k * Ph 0 (s_B i + vq_A k + TT_B / 2) b - ZZ_A / b) - kap) ≤ Tm_B i j
  have R : 0 < RR 0 := by norm_num [RR]
  obtain ⟨u0, u1⟩ := uu_mem (s := 1) (by simp) (hat_le y)
  --> u0 : 0 ≤ uu 1 (hat y);  u1 : uu 1 (hat y) ≤ 1
  have nn : 0 ≤ (‖y‖+RR 0)^2 - b^2 := by rwa [hu, le_div_iff₀ (by positivity), zero_mul] at u0
  have w : cs_B (sh_B i) + (pol_B (sh_B i) (hat y))⁻¹ ≤ Wu_B i j := by
    rw [Wu_B, one_div]; refine add_le_add le_rfl (inv_anti₀ (lt_max_of_lt_left (h.pm _ (h.sh i hi)).1) (max_le (h.pol_lo (h.sh i hi) (hat_le y)) (poly_lo _ _ _ (le_max_left _ _) (max_le u0 ?_) ?_)))
    --> ⊢ ((e_B i + RR 0) ^ 2 - e_A (j + 1) ^ 2) / (4 * e_B (i + 1) * RR 0) ≤ uu 1 (hat y)
    · rw [hu]; gcongr
    --> ⊢ uu 1 (hat y) ≤ if i = 0 then 1 else min 1 (((e_B (i + 1) + RR 0) ^ 2 - e_A j ^ 2) / (4 * e_B i * RR 0))
    · split_ifs with z; /-> z : i = 0  ⊢ uu 1 (hat y) ≤ 1 -/ exact u1
      --> z : ¬i = 0  ⊢ uu 1 (hat y) ≤ min 1 (((e_B (i + 1) + RR 0) ^ 2 - e_A j ^ 2) / (4 * e_B i * RR 0))
      have := h.e_p z hi.le
      --> this : 0 < e_B i
      refine le_min u1 ?_; rw [hu]; /-> ⊢ ((‖y‖ + RR 0) ^ 2 - b ^ 2) / (4 * ‖y‖ * RR 0) ≤ ((e_B (i + 1) + RR 0) ^ 2 - e_A j ^ 2) / (4 * e_B i * RR 0) -/ exact div_le_div₀ (nn.trans (by gcongr)) (by gcongr) (by positivity) (by gcongr)
  have q : Qx_B (sh_B i) j ≤ b * (∑ k ∈ range nq_A, q_A k * Ph 0 (s_B i + vq_A k + TT_B/2) b) - ZZ_A := by
    rw [Qx_B, mul_sum]; refine sub_le_sub_right (sum_le_sum fun t _ => ?_) _
    --> t : ℕ;  x✝ : t ∈ range nq_A
    --> ⊢ q_A t * erf (1 / √(smax_B (sh_B i) + vq_A t + TT_B / 2) * e_A j) ≤ b * (q_A t * Ph 0 (s_B i + vq_A t + TT_B / 2) b)
    rw [mul_left_comm]; /-> ⊢ … ≤ q_A t * (b * Ph 0 (s_B i + vq_A t + TT_B / 2) b) -/ exact mul_le_mul_of_nonneg_left (erf_Ph (by linarith [s_p_B i, vq_p_A t]) (by linarith [h.sm i hi]) b0 b1) (q_p_A t)
  refine le_trans ?_ (le_mxm (x := b^3) (by gcongr) (by gcongr) _)
  --> ⊢ … ≤ b ^ 3 * (mxm (e_A j) (e_A (j + 1)) (Wu_B i j - kap) - Qx_B (sh_B i) j)
  grw [← le_mxm b1 b2, ← w, q]; apply le_of_eq; generalize Finset.sum (M := ℝ) (range nq_A) _ = X; field_simp; /-> X : ℝ  ⊢ b * (cs_B (sh_B i) + 1 / pol_B (sh_B i) (hat y)) - (b * X - ZZ_A) - b * kap = b * (cs_B (sh_B i) + 1 / pol_B (sh_B i) (hat y) - kap) - (b * X - ZZ_A) -/ ring
lemma far_B (h : Hy_B) (T : 0 ≤ TT_B) (Z : ZZ_A ≤ 34) (f : ∀ i < n_B, e_B (i+1) < 2000 ∨ cs_B (sh_B i) + 1/pm_B (sh_B i) ≤ kap - 0.02) (g : cs_B (sh_B n_B) ≤ kap - 0.02) {y : Space} {b : ℝ} (a0 : 2000 ≤ ‖y‖) (b0 : 2000 ≤ b) : h.W y - cr_B h ‖y‖ b - kap ≤ -0.003 := by
  have w : h.W y ≤ kap - 0.02 := by
    simp only [Hy_B.W, Hy_B.Wn, Msh.stp]; split_ifs with hi
    --> hi : h.m.ix ‖y‖ < n_B
    --> ⊢ cs_B (sh_B (h.m.ix ‖y‖)) + (pol_B (sh_B (h.m.ix ‖y‖)) (hat y))⁻¹ ≤ kap - 2e-2
    · refine le_trans ?_ ((f _ hi).resolve_left (not_lt.2 (a0.trans (h.m.ix_hi hi))))
      --> ⊢ … ≤ cs_B (sh_B (h.m.ix ‖y‖)) + 1 / pm_B (sh_B (h.m.ix ‖y‖))
      rw [one_div]; /-> ⊢ … ≤ cs_B (sh_B (h.m.ix ‖y‖)) + (pm_B (sh_B (h.m.ix ‖y‖)))⁻¹ -/ exact add_le_add le_rfl (inv_anti₀ (h.pm _ (h.sh _ hi)).1 (h.pol_lo (h.sh _ hi) (hat_le y)))
    --> hi : ¬h.m.ix ‖y‖ < n_B  ⊢ cs_B (sh_B (h.m.ix ‖y‖)) + 0 ≤ kap - 2e-2
    · rwa [le_antisymm (h.m.ix_le _) (not_lt.1 hi), add_zero]
  have : ZZ_A/b ≤ 34/2000 := by gcongr
  unfold cr_B; /-> ⊢ h.W y - (∑ k ∈ range nq_A, q_A k * Ph 0 (s_B (h.m.ix ‖y‖) + vq_A k + TT_B / 2) b - ZZ_A / b) - kap ≤ -3e-3 -/ linarith [sum_nonneg fun k (_ : k ∈ range nq_A) => mul_nonneg (q_p_A k) (Ph_nn 0 (show 0 < s_B (h.m.ix ‖y‖) + vq_A k + TT_B/2 by linarith [s_p_B (h.m.ix ‖y‖), vq_p_A k]) b)]
def tt_B (h : Hy_B) (y : Space) := h.W (y - c_B) - cr_B h ‖y - c_B‖ ‖y - c_A‖
lemma tt_w_B (h : Hy_B) (T : 0 ≤ TT_B) : Weight (tt_B h) := (h.W_s.comp (Tempered.id.sub (.const _))).weight.sub (.sub (Slow.sum _ fun k _ =>
  (slow_Ph 0 ((((h.m.ms s_B).comp (by fun_prop : Measurable fun y : Space => ‖y - c_B‖)).add_const _).add_const _) (by fun_prop) (vq_p_A k) fun y => by dsimp; linarith [s_p_B (h.m.ix ‖y - c_B‖)]).const_mul _).weight (by fun_prop))
lemma geo_B {y : Space} (h : y - c_B ≠ 0) : uu 1 (hat (y - c_B)) = ((‖y - c_B‖+RR 0)^2 - ‖y - c_A‖^2)/(4*‖y - c_B‖*RR 0) := by
  have p := norm_pos_iff.2 h
  --> p : 0 < ‖y - c_B‖
  rw [add_sq, Sphere.norm_sq, Sphere.norm_sq, uu, hat]; generalize ‖y - c_B‖ = a at *
  --> a : ℝ;  p : 0 < a
  --> ⊢ (1 + (2 * ↑1 - 1) * (a⁻¹ • (y - c_B)).ofLp 2) / 2 = ((y - c_B).ofLp 0 ^ 2 + (y - c_B).ofLp 1 ^ 2 + (y - c_B).ofLp 2 ^ 2 + 2 * a * RR 0 + RR 0 ^ 2 - ((y - c_A).ofLp 0 ^ 2 + (y - c_A).ofLp 1 ^ 2 + (y - c_A).ofLp 2 ^ 2)) / (4 * a * RR 0)
  simp [RR, c_A, c_B]; norm_num; field_simp; /-> ⊢ 500 * (a * 500 + (y.ofLp 2 * 500 + 1307)) * 394 * 15625 * 4 = 2 * (((500 ^ 2 * (y.ofLp 0 ^ 2 + y.ofLp 1 ^ 2) + (y.ofLp 2 * 500 + 1307) ^ 2) * 125 + a * 500 ^ 2 * 2 * 394) * 15625 + 500 ^ 2 * 125 * 155236 - 125 * 15625 * (500 ^ 2 * (y.ofLp 0 ^ 2 + y.ofLp 1 ^ 2) + (y.ofLp 2 * 500 - 269) ^ 2)) -/ ring
def tt (a : Hy_A) (b : Hy_B) (s : Bool) := bif s then tt_A a else tt_B b
lemma twoD (a : Hy_A) (b : Hy_B) (f : Low.Facts) {y : Space} (ya : y - c_A ≠ 0) (yb : y - c_B ≠ 0) :
    ‖y-c_B‖^4 * (tt_A a y - kap) + cim^2 * (‖y-c_A‖^4 * (tt_B b y - kap)) + 2*cim^2*‖c_A-c_B‖^2*‖y-c_A‖^2*‖y-c_B‖^2/(‖y-c_B‖^4 + cim^2*‖y-c_A‖^4) ≤ 0 := by
  obtain ⟨⟨za, zb, c, ea, eb, -⟩, ⟨ga, gb⟩, fa, fb, k, -⟩ := f
  --> za : ZZ_A = 34;  zb : ZZ_B = 7;  c : 0 < cim;  ea : 2004 ≤ e_A n_A;  eb : 2004 ≤ e_B n_B
  --> ga : cs_A (sh_A n_A) ≤ kap - 2e-2;  gb : cs_B (sh_B n_B) ≤ kap - 2e-2
  --> fa : ∀ i < n_A, e_A (i + 1) < 2000 ∨ cs_A (sh_A i) + 1 / pm_A (sh_A i) ≤ kap - 2e-2
  --> fb : ∀ i < n_B, e_B (i + 1) < 2000 ∨ cs_B (sh_B i) + 1 / pm_B (sh_B i) ≤ kap - 2e-2
  --> k : ∀ i < n_A, ∀ j < n_B, e_A (i + 1) + e_B (j + 1) < RR 0 ∨ e_B (j + 1) + RR 0 < e_A i ∨ e_A (i + 1) + RR 0 < e_B j ∨ 0 < e_B j ^ 4 + cim ^ 2 * e_A i ^ 4 ∧ Tm_A i j + cim ^ 2 * Tm_B j i + 2 * cim ^ 2 * RR 0 ^ 2 * e_A (i + 1) ^ 2 * e_B (j + 1) ^ 2 / (e_B j ^ 4 + cim ^ 2 * e_A i ^ 4) ≤ 0
  have R : RR 0 = 3.152 := rfl
  have t1 := dist_triangle_left c_A c_B y
  --> t1 : dist c_A c_B ≤ dist y c_A + dist y c_B
  have t2 := dist_triangle y c_A c_B
  --> t2 : dist y c_B ≤ dist y c_A + dist c_A c_B
  have t3 := dist_triangle_right y c_A c_B
  --> t3 : dist y c_A ≤ dist y c_B + dist c_A c_B
  simp only [dist_eq_norm, cAB] at t1 t2 t3 ⊢
  --> t1 : 3.152 ≤ ‖y - c_A‖ + ‖y - c_B‖;  t2 : ‖y - c_B‖ ≤ ‖y - c_A‖ + 3.152
  --> t3 : ‖y - c_A‖ ≤ ‖y - c_B‖ + 3.152
  --> ⊢ … + 2 * cim ^ 2 * 3.152 ^ 2 * ‖y - c_A‖ ^ 2 * ‖y - c_B‖ ^ 2 / … ≤ 0
  have pa := norm_pos_iff.2 ya; have pb := norm_pos_iff.2 yb
  --> pa : 0 < ‖y - c_A‖;  pb : 0 < ‖y - c_B‖
  have a1 : e_A _ ≤ _ := (a.m.ix_lo pa).le
  --> a1 : e_A (a.m.ix ‖y - c_A‖) ≤ ‖y - c_A‖
  have b1 : e_B _ ≤ _ := (b.m.ix_lo pb).le
  --> b1 : e_B (b.m.ix ‖y - c_B‖) ≤ ‖y - c_B‖
  unfold tt_A tt_B
  --> ⊢ ‖y - c_B‖ ^ 4 * (a.W (y - c_A) - cr_A a ‖y - c_A‖ ‖y - c_B‖ - kap) + cim ^ 2 * (‖y - c_A‖ ^ 4 * (b.W (y - c_B) - cr_B b ‖y - c_B‖ ‖y - c_A‖ - kap)) + … ≤ 0
  by_cases h : a.m.ix ‖y-c_A‖ < n_A ∧ b.m.ix ‖y-c_B‖ < n_B
  --> h : a.m.ix ‖y - c_A‖ < n_A ∧ b.m.ix ‖y - c_B‖ < n_B
  · obtain ⟨hi, hj⟩ := h
    --> hi : a.m.ix ‖y - c_A‖ < n_A;  hj : b.m.ix ‖y - c_B‖ < n_B
    have a2 : _ ≤ e_A _ := a.m.ix_hi hi
    --> a2 : ‖y - c_A‖ ≤ e_A (a.m.ix ‖y - c_A‖ + 1)
    have b2 : _ ≤ e_B _ := b.m.ix_hi hj
    --> b2 : ‖y - c_B‖ ≤ e_B (b.m.ix ‖y - c_B‖ + 1)
    have a3 : 0 ≤ e_A _ := a.m.nn hi.le
    --> a3 : 0 ≤ e_A (a.m.ix ‖y - c_A‖)
    have b3 : 0 ≤ e_B _ := b.m.nn hj.le
    --> b3 : 0 ≤ e_B (b.m.ix ‖y - c_B‖)
    rcases k _ hi _ hj with k | k | k | ⟨p, k⟩
    --> k : e_A (a.m.ix ‖y - c_A‖ + 1) + e_B (b.m.ix ‖y - c_B‖ + 1) < RR 0
    iterate 3 (exfalso; linarith)
    --> p : 0 < e_B (b.m.ix ‖y - c_B‖) ^ 4 + cim ^ 2 * e_A (a.m.ix ‖y - c_A‖) ^ 4
    --> k : Tm_A (a.m.ix ‖y - c_A‖) (b.m.ix ‖y - c_B‖) + cim ^ 2 * Tm_B (b.m.ix ‖y - c_B‖) (a.m.ix ‖y - c_A‖) + 2 * cim ^ 2 * RR 0 ^ 2 * e_A (a.m.ix ‖y - c_A‖ + 1) ^ 2 * e_B (b.m.ix ‖y - c_B‖ + 1) ^ 2 / (e_B (b.m.ix ‖y - c_B‖) ^ 4 + cim ^ 2 * e_A (a.m.ix ‖y - c_A‖) ^ 4) ≤ 0
    grw [near_A a b b.T ya pb hi hj (geo_A ya), near_B b a b.T yb pa hj hi (geo_B yb)]
    --> ⊢ Tm_A (a.m.ix ‖y - c_A‖) (b.m.ix ‖y - c_B‖) + cim ^ 2 * Tm_B (b.m.ix ‖y - c_B‖) (a.m.ix ‖y - c_A‖) + … ≤ 0
    refine le_trans ?_ k; rw [R]; /-> ⊢ … ≤ Tm_A (a.m.ix ‖y - c_A‖) (b.m.ix ‖y - c_B‖) + cim ^ 2 * Tm_B (b.m.ix ‖y - c_B‖) (a.m.ix ‖y - c_A‖) + 2 * cim ^ 2 * 3.152 ^ 2 * e_A (a.m.ix ‖y - c_A‖ + 1) ^ 2 * e_B (b.m.ix ‖y - c_B‖ + 1) ^ 2 / (e_B (b.m.ix ‖y - c_B‖) ^ 4 + cim ^ 2 * e_A (a.m.ix ‖y - c_A‖) ^ 4) -/ gcongr
  --> h : ¬(a.m.ix ‖y - c_A‖ < n_A ∧ b.m.ix ‖y - c_B‖ < n_B)
  · obtain ⟨p, q⟩ : 2000 ≤ ‖y-c_A‖ ∧ 2000 ≤ ‖y-c_B‖ := by
      rcases not_and_or.1 h with h | h
      --> h : ¬a.m.ix ‖y - c_A‖ < n_A
      · rw [le_antisymm (a.m.ix_le _) (not_lt.1 h)] at a1; dsimp only at a1; /-> a1 : e_A n_A ≤ ‖y - c_A‖ -/ constructor <;> linarith
      --> h : ¬b.m.ix ‖y - c_B‖ < n_B
      · rw [le_antisymm (b.m.ix_le _) (not_lt.1 h)] at b1; dsimp only at b1; /-> b1 : e_B n_B ≤ ‖y - c_B‖ -/ constructor <;> linarith
    grw [far_A a b.T (by linarith) fa ga p q, far_B b b.T za.le fb gb q p]
    --> ⊢ ‖y - c_B‖ ^ 4 * -3e-3 + cim ^ 2 * (‖y - c_A‖ ^ 4 * -3e-3) + … ≤ 0
    clear a1 b1 h k
    generalize ‖y-c_A‖ = r at *; generalize ‖y-c_B‖ = s at *
    --> r : ℝ;  pa : 0 < r;  p : 2000 ≤ r;  s : ℝ;  pb : 0 < s;  q : 2000 ≤ s;  t1 : 3.152 ≤ r + s
    --> t2 : s ≤ r + 3.152;  t3 : r ≤ s + 3.152
    --> ⊢ s ^ 4 * -3e-3 + cim ^ 2 * (r ^ 4 * -3e-3) + 2 * cim ^ 2 * 3.152 ^ 2 * r ^ 2 * s ^ 2 / (s ^ 4 + cim ^ 2 * r ^ 4) ≤ 0
    have : 2*cim^2*3.152^2*r^2*s^2/(s^4 + cim^2*r^4) ≤ 20 * s^2 := by
      rw [div_le_iff₀ (by positivity)]
      --> ⊢ 2 * cim ^ 2 * 3.152 ^ 2 * r ^ 2 * s ^ 2 ≤ 20 * s ^ 2 * (s ^ 4 + cim ^ 2 * r ^ 4)
      have : 0 ≤ r^2-1 := by nlinarith
      linarith [show 0 ≤ cim^2*r^2*s^2*(r^2-1) by positivity, show 0 ≤ cim^2*r^2*s^2 by positivity, show 0 ≤ s^6 by positivity]
    have : 2000^2 * s^2 ≤ s^2 * s^2 := by gcongr
    linarith [sq_nonneg s, show 0 ≤ cim^2*r^4 by positivity]
lemma sector (a : Hy_A) (b : Hy_B) (za : ZZ_A = 34) (zb : ZZ_B = 7) {N} (σ : Fin N → Bool) {φ : Config N → ℝ} (hφ : Test φ)
    (hP : LPauli (fun j => (if σ j then 0 else 2) + if j.val < 21 then 0 else 1) φ) :
    0 ≤ ∑ j, (∫ x, gradSqOf j φ x)/2 + ∫ x, ((molecule N 21 nuclei).potential x - (238/3.152 - En_A 0 - En_B 0 - Eref 0/2) + ∑ j, tt a b (σ j) (x j)) * φ x^2 := by
  let ι := Fin nq_A ⊕ Fin nq_B
  let q : ι → ℝ := Sum.elim (q_A ·) (q_B ·)
  let p : ι → Space := Sum.elim (fun _ => c_A) fun _ => c_B
  let fl : Fin N ⊕ ι → Bool := Sum.elim σ Sum.isLeft
  let ch : Fin N ⊕ ι → ℝ := Sum.elim (fun _ => 1) fun a => -q a
  let w : Fin N ⊕ ι → Space → ℝ := Sum.elim (fun j y => if σ j then s_A (a.m.ix ‖y-c_A‖) else s_B (b.m.ix ‖y-c_B‖)) fun k _ => Sum.elim (fun i : Fin nq_A => vq_A i) (fun i : Fin nq_B => vq_B i) k
  have T := b.T
  --> T : 0 ≤ TT_B
  have mw (i) : Measurable (w i) := by
    cases i; /-> val✝ : Fin N  ⊢ Measurable (w (Sum.inl val✝)) -/ exacts [.ite (.const _) ((a.m.ms s_A).comp (by fun_prop)) ((b.m.ms s_B).comp (by fun_prop)), measurable_const]
  have hw (i y) : 0.0000001 ≤ w i y := by
    rcases i with i | i | i
    --> i : Fin N  ⊢ 1e-7 ≤ w (Sum.inl i) y
    · simp only [w, Sum.elim_inl]; split_ifs; /-> h✝ : σ i = true  ⊢ 1e-7 ≤ s_A (a.m.ix ‖y - c_A‖) -/ exacts [s_lo_A _, s_lo_B _]
    --> i : Fin nq_A  ⊢ 1e-7 ≤ w (Sum.inr (Sum.inl i)) y
    all_goals exact le_add_of_nonneg_left (abs_nonneg _)
  have wp (i y) : 0 < w i y := by linarith [hw i y]
  have ia : II (fun j => (if σ j then 0 else 2) + if j.val < 21 then 0 else 1) {0,1} = univ.filter (σ · = true) := filter_congr fun j _ => by grind
  have ib : II (fun j => (if σ j then 0 else 2) + if j.val < 21 then 0 else 1) {2,3} = univ.filter (¬ σ · = true) := filter_congr fun j _ => by grind
  obtain ⟨sa, A⟩ := useAtom (a.atom c_A) a.bes (C := CC_A) (fun _ _ _ _ => rfl) v_p_A a.T ch (fun i y => w i y + if fl i then 0 else TT_B/2) p (fun i => (mw i).add_const _) (fun i y => le_add_of_le_of_nonneg (hw i y) (by positivity)) {0,1} hφ hP rfl
    (fun j hj M k y => by rw [ia] at hj; /-> j : Fin N;  hj : j ∈ {x | σ x = true};  M : Ix;  k : ℕ;  y : Space  ⊢ ch (Sum.inl j) * (Yh M (y - c_A) * ff_A M.fst k (w (Sum.inl j) y + if fl (Sum.inl j) = true then 0 else TT_B / 2) ‖y - c_A‖) = a.F M k (y - c_A) -/ simp [ch, w, fl, (mem_filter.1 hj).2, Hy_A.F])
  --> sa : Slow (Qd (Pb 0 TT_A) ch (fun i y => w i y + if fl i = true then 0 else TT_B / 2) p)
  --> A : 0 ≤ (En_A 0 * ∫ (x : Config N), φ x ^ 2) + ∑ j ∈ II (fun j => (if σ j = true then 0 else 2) + if ↑j < 21 then 0 else 1) {0, 1}, ((∫ (x : Config N), gradSqOf j φ x) / 2 + ∫ (x : Config N), a.V (x j - c_A) * φ x ^ 2) + (∫ (x : Config N), Qd (Pb 0 TT_A) ch (fun i y => w i y + if fl i = true then 0 else TT_B / 2) p x * φ x ^ 2) / 2
  obtain ⟨sb, B⟩ := useAtom (b.atom c_B) b.bes (C := CC_B) (fun _ _ _ _ => rfl) v_p_B T (fun i => if fl i then 0 else ch i) w p mw hw {2,3} hφ hP rfl
    (fun j hj M k y => by rw [ib] at hj; /-> j : Fin N;  hj : j ∈ {x | ¬σ x = true};  M : Ix;  k : ℕ;  y : Space  ⊢ (if fl (Sum.inl j) = true then 0 else ch (Sum.inl j)) * (Yh M (y - c_B) * ff_B M.fst k (w (Sum.inl j) y) ‖y - c_B‖) = b.F M k (y - c_B) -/ simp [ch, w, fl, (mem_filter.1 hj).2, Hy_B.F])
  --> sb : Slow (Qd (Pb 0 TT_B) (fun i => if fl i = true then 0 else ch i) w p)
  --> B : 0 ≤ (En_B 0 * ∫ (x : Config N), φ x ^ 2) + ∑ j ∈ II (fun j => (if σ j = true then 0 else 2) + if ↑j < 21 then 0 else 1) {2, 3}, ((∫ (x : Config N), gradSqOf j φ x) / 2 + ∫ (x : Config N), b.V (x j - c_B) * φ x ^ 2) + (∫ (x : Config N), Qd (Pb 0 TT_B) (fun i => if fl i = true then 0 else ch i) w p x * φ x ^ 2) / 2
  have Q := Qd_le ch w p fl wp a.T T
  --> Q : ∀ (x : Config N), Qd (Pb 0 TT_A) ch (fun i y => w i y + if fl i = true then 0 else TT_B / 2) p x + Qd (Pb 0 TT_B) (fun i => if fl i = true then 0 else ch i) w p x ≤ ∑ i, ∑ j, ch i * Ph 0 (w i (Sum.elim x p i) + w j (Sum.elim x p j) + if fl i = fl j then 0 else TT_B / 2) ‖Sum.elim x p i - Sum.elim x p j‖ * ch j
  generalize Qd (Pb 0 TT_A) ch _ p = XA at *; generalize Qd (Pb 0 TT_B) _ w p = XB at *
  --> XA : Config N → ℝ;  sa : Slow XA;  A : 0 ≤ … + (∫ (x : Config N), XA x * φ x ^ 2) / 2
  --> XB : Config N → ℝ;  sb : Slow XB;  B : 0 ≤ … + (∫ (x : Config N), XB x * φ x ^ 2) / 2
  --> Q : ∀ (x : Config N), XA x + XB x ≤ …
  let V (j) (y : Space) := if σ j then a.V (y-c_A) else b.V (y-c_B)
  have wV (j) : Weight fun x : Config N => V j (x j) := .ite (a.V_w.comp (by fun_prop)) (b.V_w.comp (by fun_prop))
  have wt (s) : Weight (tt a b s) := by cases s; /-> ⊢ Weight (tt a b false) -/ exacts [tt_w_B b T, tt_w_A a T]
  have I {W} (h : Weight W) := (h.mul_rapid (hφ.rapid.pow 2)).integrable
  --> I : ∀ {W : Config N → ℝ}, Weight W → Integrable (fun x => W x * φ x ^ 2) volume
  have S := sum_ite (s := univ) (p := (σ · = true)) (fun j => (∫ x, gradSqOf j φ x)/2 + ∫ x, a.V (x j - c_A) * φ x^2) (fun j => (∫ x, gradSqOf j φ x)/2 + ∫ x, b.V (x j - c_B) * φ x^2)
  rw [sum_congr rfl (g := fun j => (∫ x, gradSqOf j φ x)/2 + ∫ x, V j (x j) * φ x^2) fun j _ => by simp only [V]; split_ifs <;> rfl, sum_add_distrib] at S
  --> S : ∑ x, (∫ (x_1 : Config N), gradSqOf x φ x_1) / 2 + ∑ x, ∫ (x_1 : Config N), V x (x_1 x) * φ x_1 ^ 2 = ∑ x with σ x = true, ((∫ (x_1 : Config N), gradSqOf x φ x_1) / 2 + ∫ (x_1 : Config N), a.V (x_1 x - c_A) * φ x_1 ^ 2) + ∑ x with ¬σ x = true, ((∫ (x_1 : Config N), gradSqOf x φ x_1) / 2 + ∫ (x_1 : Config N), b.V (x_1 x - c_B) * φ x_1 ^ 2)
  rw [ia] at A; rw [ib] at B
  --> A : 0 ≤ … + ∑ j with σ j = true, … + …;  B : 0 ≤ … + ∑ j with ¬σ j = true, … + …
  have i1 := integrable_finsetSum univ fun j _ => I (wV j)
  --> i1 : Integrable (fun a => ∑ i, V i (a i) * φ a ^ 2) volume
  have i2 := (I sa.weight).div_const 2
  --> i2 : Integrable (fun x => XA x * φ x ^ 2 / 2) volume
  have i3 := (I sb.weight).div_const 2
  --> i3 : Integrable (fun x => XB x * φ x ^ 2 / 2) volume
  have i4 := I (.const (En_A 0 + En_B 0))
  --> i4 : Integrable (fun x => (En_A 0 + En_B 0) * φ x ^ 2) volume
  have K := integral_mono_ae ((i1.add i2).add (i3.add i4)) (I (((Weight.molecule 21 nuclei).sub (.const (238/3.152 - En_A 0 - En_B 0 - Eref 0/2))).add (.sum univ fun j _ => (wt (σ j)).comp (Slice.one j).onto))) (by
    --> ⊢ ((fun a => ∑ i, V i (a i) * φ a ^ 2) + fun x => XA x * φ x ^ 2 / 2) + ((fun x => XB x * φ x ^ 2 / 2) + fun x => (En_A 0 + En_B 0) * φ x ^ 2) ≤ᵐ[volume] fun x => (… + ∑ i, tt a b (σ i) ((Slice.one i).get x)) * φ x ^ 2
    filter_upwards [ae_distinct] with x hx
    --> x : Config N;  hx : ∀ (i j : Fin N), i ≠ j → x i ≠ x j
    --> ⊢ (((fun a => ∑ i, V i (a i) * φ a ^ 2) + fun x => XA x * φ x ^ 2 / 2) + ((fun x => XB x * φ x ^ 2 / 2) + fun x => (En_A 0 + En_B 0) * φ x ^ 2)) x ≤ ((molecule N 21 nuclei).potential x - (238 / 3.152 - En_A 0 - En_B 0 - Eref 0 / 2) + ∑ i, tt a b (σ i) ((Slice.one i).get x)) * φ x ^ 2
    simp only [Pi.add_apply, ← sum_mul, mul_div_right_comm, ← add_mul, Slice.one_get]
    --> ⊢ (∑ i, V i (x i) + XA x / 2 + (XB x / 2 + (En_A 0 + En_B 0))) * φ x ^ 2 ≤ (… + ∑ i, tt a b (σ i) (x i)) * φ x ^ 2
    gcongr ?_ * _
    --> ⊢ ∑ i, V i (x i) + XA x / 2 + (XB x / 2 + (En_A 0 + En_B 0)) ≤ … + ∑ i, tt a b (σ i) (x i)
    let K (i j) := Ph 0 (w i (Sum.elim x p i) + w j (Sum.elim x p j) + if fl i = fl j then 0 else TT_B/2) ‖Sum.elim x p i - Sum.elim x p j‖
    have o := (Q x).trans_eq (ons_split K (fun i j => by simp only [K]; rw [add_comm (w i _), norm_sub_rev]; simp only [eq_comm]) q)
    --> o : XA x + XB x ≤ 2 * ∑ i, (∑ j < i, K (Sum.inl i) (Sum.inl j) + K (Sum.inl i) (Sum.inl i) / 2 - ∑ a, q a * K (Sum.inl i) (Sum.inr a)) + ∑ a, ∑ b, q a * K (Sum.inr a) (Sum.inr b) * q b
    have e : ∑ a, ∑ b, q a * K (.inr a) (.inr b) * q b = Eref 0 := by
      simp [ι, K, q, w, p, fl, Eref, RR, sum_range, sum_add_distrib, norm_sub_rev c_B, cAB]; ring
    have l (i) : (∑ j ∈ Iio i, K (.inl i) (.inl j) + K (.inl i) (.inl i)/2 - ∑ a, q a * K (.inl i) (.inr a)) + V i (x i) ≤ ((∑ j ∈ Iio i, 1/‖x i - x j‖) - (nuclei.map fun n => n.1/‖x i - n.2‖).sum) + tt a b (σ i) (x i) := by
      have : ∑ j ∈ Iio i, K (.inl i) (.inl j) ≤ ∑ j ∈ Iio i, 1/‖x i - x j‖ := sum_le_sum fun j hj =>
        (Ph_soft (add_pos_of_pos_of_nonneg (add_pos (wp _ _) (wp _ _)) (by positivity)) _).trans_le (softCoulomb_le _ (norm_sub_pos_iff.2 (hx i j (mem_Iio.1 hj).ne')))
      grw [this]; apply le_of_eq
      --> ⊢ ∑ j < i, 1 / ‖x i - x j‖ + K (Sum.inl i) (Sum.inl i) / 2 - … + V i (x i) = …
      cases h : σ i <;> simp [ι, K, q, w, p, fl, V, h, tt, tt_A, tt_B, cr_A, cr_B, Hy_A.V, Hy_B.V, own_A, own_B, nuc_eq, za, zb, sum_range] <;> ring
    have := sum_le_sum fun i (_ : i ∈ univ) => l i
    --> this : ∑ i, (∑ j < i, K (Sum.inl i) (Sum.inl j) + K (Sum.inl i) (Sum.inl i) / 2 - ∑ a, q a * K (Sum.inl i) (Sum.inr a) + V i (x i)) ≤ ∑ i, (∑ j < i, 1 / ‖x i - x j‖ - (List.map (fun n => n.1 / ‖x i - n.2‖) nuclei).sum + tt a b (σ i) (x i))
    rw [sum_add_distrib, sum_add_distrib] at this
    --> this : ∑ x, (∑ j < x, K (Sum.inl x) (Sum.inl j) + K (Sum.inl x) (Sum.inl x) / 2 - ∑ a, q a * K (Sum.inl x) (Sum.inr a)) + ∑ x_1, V x_1 (x x_1) ≤ ∑ x_1, (∑ j < x_1, 1 / ‖x x_1 - x j‖ - (List.map (fun n => n.1 / ‖x x_1 - n.2‖) nuclei).sum) + ∑ x_1, tt a b (σ x_1) (x x_1)
    simp only [molecule, coulomb, nucrep]; /-> ⊢ … ≤ ∑ i, (∑ j < i, 1 / ‖x i - x j‖ - (List.map (fun n => n.1 / ‖x i - n.2‖) nuclei).sum) + 238 / 3.152 - … + ∑ i, tt a b (σ i) (x i) -/ linarith)
  --> K : ∫ (x : Config N), (((fun a => ∑ i, V i (a i) * φ a ^ 2) + fun x => XA x * φ x ^ 2 / 2) + ((fun x => XB x * φ x ^ 2 / 2) + fun x => (En_A 0 + En_B 0) * φ x ^ 2)) x ≤ ∫ (x : Config N), ((molecule N 21 nuclei).potential x - (238 / 3.152 - En_A 0 - En_B 0 - Eref 0 / 2) + ∑ i, tt a b (σ i) ((Slice.one i).get x)) * φ x ^ 2
  rw [integral_add' (i1.add i2) (i3.add i4), integral_add' i1 i2, integral_add' i3 i4, integral_finsetSum _ fun j _ => I (wV j), integral_div, integral_div, integral_const_mul] at K
  --> K : (∑ i, ∫ (a : Config N), V i (a i) * φ a ^ 2) + (∫ (a : Config N), XA a * φ a ^ 2) / 2 + ((∫ (a : Config N), XB a * φ a ^ 2) / 2 + (En_A 0 + En_B 0) * ∫ (a : Config N), φ a ^ 2) ≤ …
  simp only [Slice.one_get] at K; /-> K : … ≤ ∫ (x : Config N), (… + ∑ i, tt a b (σ i) (x i)) * φ x ^ 2 -/ linarith
theorem lower (a : Hy_A) (b : Hy_B) (f : Low.Facts) : Elow 0 ≤ quantity := by
  refine (regular_molecule _ _ _).le_groundEnergy_iff.2 fun ψ hψ hP => ?_
  --> ψ : (Fin 41 → Space) → ℝ;  hψ : Test ψ;  hP : (molecule 41 21 nuclei).Allowed ψ
  --> ⊢ Elow 0 * ∫ (x : Fin 41 → Space), ψ x ^ 2 ≤ (molecule 41 21 nuclei).energy ψ
  obtain ⟨za, zb, c, -⟩ := f.1
  --> za : ZZ_A = 34;  zb : ZZ_B = 7;  c : 0 < cim
  obtain ⟨χ, sm, one, k⟩ := cut c_A c_B (norm_sub_pos_iff.1 (by rw [cAB]; norm_num)) c
  --> χ : Bool → Space → ℝ;  sm : ∀ (b : Bool), ContDiff ℝ (↑⊤) (χ b)
  --> one : ∀ (y : Space), χ true y ^ 2 + χ false y ^ 2 = 1
  --> k : ∀ (y : Space) (t : Bool → ℝ) (κ : ℝ), ‖y - c_B‖ ^ 4 * (t true - κ) + cim ^ 2 * (‖y - c_A‖ ^ 4 * (t false - κ)) + 2 * cim ^ 2 * ‖c_A - c_B‖ ^ 2 * ‖y - c_A‖ ^ 2 * ‖y - c_B‖ ^ 2 / (‖y - c_B‖ ^ 4 + cim ^ 2 * ‖y - c_A‖ ^ 4) ≤ 0 → ∑ b, (gradSq (χ b) y / 2 + t b * χ b y ^ 2) ≤ κ
  have := ims_lab χ sm one (tt a b) (fun s => by cases s; exacts [tt_w_B b b.T, tt_w_A a b.T]) kap _ (by
    --> ⊢ ∀ᵐ (y : Space), ∑ b_1, (gradSq (χ b_1) y / 2 + tt a b b_1 y * χ b_1 y ^ 2) ≤ kap
    filter_upwards [volume.ae_ne c_A, volume.ae_ne c_B] with y p q
    --> y : Space;  p : y ≠ c_A;  q : y ≠ c_B
    exact k y _ _ (twoD a b f (sub_ne_zero.2 p) (sub_ne_zero.2 q))) (Weight.molecule 21 nuclei) hψ fun σ φ e hφ => sector a b za zb σ hφ fun i j n l x => by
      --> σ : Fin 41 → Bool;  φ : Config 41 → ℝ;  e : φ = fun x => (∏ i, χ (σ i) (x i)) * ψ x;  hφ : Test φ
      --> i j : Fin 41;  n : i ≠ j
      --> l : (fun j => (if σ j = true then 0 else 2) + if ↑j < 21 then 0 else 1) i = (fun j => (if σ j = true then 0 else 2) + if ↑j < 21 then 0 else 1) j
      --> x : Fin 41 → Space  ⊢ φ (x ∘ ⇑(Equiv.swap i j)) = -φ x
      have s : σ i = σ j ∧ (i.val < 21 ↔ j.val < 21) := by clear * - l; grind
      simp only [e]; rw [hP i j n s.2 x, mul_neg, ← Equiv.prod_comp (Equiv.swap i j) fun i => χ (σ i) (x i)]
      --> ⊢ -((∏ i_1, χ (σ i_1) ((x ∘ ⇑(Equiv.swap i j)) i_1)) * ψ x) = -((∏ i_1, χ (σ ((Equiv.swap i j) i_1)) (x ((Equiv.swap i j) i_1))) * ψ x)
      simp only [Equiv.apply_swap_eq_self s.1, Function.comp]
  --> this : (238 / 3.152 - En_A 0 - En_B 0 - Eref 0 / 2 - ↑41 * kap) * ∫ (x : Config 41), ψ x ^ 2 ≤ ∑ j, (∫ (x : Config 41), gradSqOf j ψ x) / 2 + ∫ (x : Config 41), (molecule 41 21 nuclei).potential x * ψ x ^ 2
  rw [energy_eq (Weight.molecule _ _) hψ.trial]
  --> ⊢ … ≤ ∑ i, (∫ (x : Config 41), gradSqOf i ψ x) / (2 * (molecule 41 21 nuclei).mass i) + ∫ (x : Fin 41 → Space), (molecule 41 21 nuclei).potential x * ψ x ^ 2
  simpa only [molecule, mul_one, Elow, RR, Nat.cast_ofNat] using this
end QM
end
end

-- Module Ints
def Ints.Facts : Prop :=
  (∀ «i» : ℕ, «i» < (Numerics.«nM») → ((0 : ℝ) < (Numerics.«Wgs» «i» «i»))) ∧
  (∀ «c» : ℕ, «c» < (20 : ℕ) → (∀ «k» : ℕ, «k» < (3 : ℕ) → ((Numerics.«cmd» «c» «k») ≤ (3 : ℕ)))) ∧
  (∀ «i» : ℕ, «i» < (Numerics.«nM») → (∀ «a» : ℕ, «a» < (Numerics.«ns») → (∀ «c» : ℕ, «c» < (20 … (the rest restates the numerics in Lean)
section
noncomputable section
namespace QM
open Real Finset Numerics
open scoped RealInnerProductSpace
set_option maxHeartbeats 1000000
structure HI : Prop where
  w : ∀ i < nM, 0 < Wgs i i
  c3 : ∀ c < 20, ∀ k < 3, cmd c k ≤ 3
  dg : ∀ i < nM, ∀ a < ns, ∀ c < 20, cmd c 0 + cmd c 1 + cmd c 2 ≤ Lsh a ∨ Ugs i (a*20+c) = 0
  hb : ∀ h < nh, hat_ h 0 < ns ∧ hat_ h 1 < ns ∧ hat_ h 2 + hat_ h 3 + hat_ h 4 ≤ 6
  cn : ∀ a < ns, ∀ b < ns, ∀ t < 7, ∀ u < 7, ∀ v < 7, Lsh a + Lsh b < t+u+v ∨ cnt a b t u v = cnt a b 0 0 0 ∧ cnt a b t u v + cnt b a t u v = 2
  pi : ∀ i < nM, ∀ j < nM, pid i j < npr ∧ (pra (pid i j) = i ∧ prb (pid i j) = j ∨ pra (pid i j) = j ∧ prb (pid i j) = i)
  cl : ∀ x < npr, hst (pcl x) + hln (pcl x) ≤ nh ∧ (∀ h < hln (pcl x), hcl (hst (pcl x) + h) = pcl x) ∧ ∀ h < nh, hst (pcl x) ≤ h ∧ h < hst (pcl x) + hln (pcl x) ∨ EP x h = 0
  z : ∀ h < nh, ∀ k < nh, hcl h = hcl k ∨ GH h k = 0
lemma hI : Ints.Facts → HI := fun ⟨a,b,c,d,e,f,g,h,_⟩ => ⟨a,b,c,d,e,f,g,h⟩
lemma xp_p (a) : 0 < xp a := by unfold xp; /-> ⊢ 0 < |xd a| + 1e-2 -/ positivity
lemma px_p (a b) : 0 < px a b := add_pos (xp_p a) (xp_p b)
def ctr (a : ℕ) : Space := .toLp 2 fun k => xc a k
def bf (a c : ℕ) := gto (xp a) (ctr a) fun k => cmd c k
def aof (p : ℕ) := bf (p/20) (p%20)
lemma aot (p) : Trial (aof p) := trial_gto (xp_p _)
def mo := combine nP aof Ugs
lemma HI.orb (h : HI) : Orbitals nM mo := orbitals_of_gramSchmidt (fun p _ => aot p) Sao Cf Wgs
  (fun p _ q _ => (gto_overlap (px_p _ _)).trans (by rw [Sao, prod_range]; rfl)) (fun j _ i _ => by rw [Wgs]; simp only [SCf, sum_range]) (fun i p => by rw [Ugs]) h.w
def LG (a b t u v : ℕ) (x : Space) := hermiteGauss (px a b) ![t,u,v] (!₂[0,0,pz a b] - x)
def LH (h : ℕ) := LG (hat_ h 0) (hat_ h 1) (hat_ h 2) (hat_ h 3) (hat_ h 4)
lemma LH_r (h) : Rapid (LH h) := HermiteGaussian.rapid (px_p _ _)
lemma iz (a b : ℝ) : (if a = 0 then 0 else a*b) = a*b := by split_ifs <;> simp [*]
lemma HI.bfm (h : HI) (a b) {c d} (hc : c < 20) (hd : d < 20) (x) : bf a c x * bf b d x = ∑ t ∈ range 7, ∑ u ∈ range 7, ∑ v ∈ range 7, E3 a b c d t u v * LG a b t u v x := by
  have e (k : Fin 3) (f : ℕ → ℝ) : ∑ t ∈ range (cmd c k + cmd d k + 1), qm_product (xp a) (ctr a k) (cmd c k) (xp b) (ctr b k) (cmd d k) t * f t = ∑ t ∈ range 7, E1 a b k (cmd c k) (cmd d k) t * f t :=
    sum_subset (range_mono (by linarith [h.c3 c hc k k.2, h.c3 d hd k k.2])) fun t _ ht => by rw [qm_product_eq_zero (by simpa using ht), zero_mul]
  have p : productCentre (xp a) (ctr a) (xp b) (ctr b) = !₂[0,0,pz a b] := by ext k; /-> k : Fin 3  ⊢ (productCentre (xp a) (ctr a) (xp b) (ctr b)).ofLp k = !₂[0, 0, pz a b].ofLp k -/ fin_cases k <;> simp [productCentre, ctr, pz, xc]
  rw [bf, bf, gto_mul (px_p _ _), hermiteSum]; simp only [e, p]; simp only [mul_sum, E3, mul_assoc]; /-> ⊢ ∑ x_1 ∈ range 7, ∑ x_2 ∈ range 7, ∑ i ∈ range 7, E1 a b (↑0) (cmd c ↑0) (cmd d ↑0) x_1 * (E1 a b (↑1) (cmd c ↑1) (cmd d ↑1) x_2 * (E1 a b (↑2) (cmd c ↑2) (cmd d ↑2) i * hermiteGauss (xp a + xp b) ![x_1, x_2, i] (!₂[0, 0, pz a b] - x))) = ∑ x_1 ∈ range 7, ∑ x_2 ∈ range 7, ∑ v ∈ range 7, E1 a b 0 (cmd c 0) (cmd d 0) x_1 * (E1 a b 1 (cmd c 1) (cmd d 1) x_2 * (E1 a b 2 (cmd c 2) (cmd d 2) v * LG a b x_1 x_2 v x)) -/ rfl
def CE (i j a b t u v : ℕ) := ∑ c ∈ range 20, Ugs i (a*20+c) * ∑ d ∈ range 20, Ugs j (b*20+d) * E3 a b c d t u v
def shf (i a : ℕ) (x : Space) := ∑ c ∈ range 20, Ugs i (a*20+c) * bf a c x
def box := range 7 ×ˢ range 7 ×ˢ range 7
def PR (i j a b : ℕ) (x : Space) (w : ℕ × ℕ × ℕ → ℝ) := ∑ t ∈ box, w t * (CE i j a b t.1 t.2.1 t.2.2 * LG a b t.1 t.2.1 t.2.2 x)
lemma HI.shm (h : HI) {i j a b} (hi : i < nM) (hj : j < nM) (ha : a < ns) (hb : b < ns) (x) (w : ℕ × ℕ × ℕ → ℝ) (k : ℝ) (hw : ∀ t ∈ box, Lsh a + Lsh b < t.1+t.2.1+t.2.2 ∨ w t = k) : PR i j a b x w = k * (shf i a x * shf j b x) := by
  have e : shf i a x * shf j b x = ∑ t ∈ box, CE i j a b t.1 t.2.1 t.2.2 * LG a b t.1 t.2.1 t.2.2 x := by
    rw [shf, shf, sum_mul_sum]; simp only [CE, mul_sum, sum_mul]; rw [Msh.c3 box]
    --> ⊢ ∑ i_1 ∈ range 20, ∑ j_1 ∈ range 20, Ugs i (a * 20 + i_1) * bf a i_1 x * (Ugs j (b * 20 + j_1) * bf b j_1 x) = ∑ b_1 ∈ range 20, ∑ c ∈ range 20, ∑ a_1 ∈ box, Ugs i (a * 20 + b_1) * (Ugs j (b * 20 + c) * E3 a b b_1 c a_1.1 a_1.2.1 a_1.2.2) * LG a b a_1.1 a_1.2.1 a_1.2.2 x
    refine sum_congr rfl fun c hc => sum_congr rfl fun d hd => ?_
    --> c : ℕ;  hc : c ∈ range 20;  d : ℕ;  hd : d ∈ range 20
    --> ⊢ Ugs i (a * 20 + c) * bf a c x * (Ugs j (b * 20 + d) * bf b d x) = ∑ a_1 ∈ box, Ugs i (a * 20 + c) * (Ugs j (b * 20 + d) * E3 a b c d a_1.1 a_1.2.1 a_1.2.2) * LG a b a_1.1 a_1.2.1 a_1.2.2 x
    rw [mul_mul_mul_comm, h.bfm a b (mem_range.1 hc) (mem_range.1 hd)]; /-> ⊢ Ugs i (a * 20 + c) * Ugs j (b * 20 + d) * ∑ t ∈ range 7, ∑ u ∈ range 7, ∑ v ∈ range 7, E3 a b c d t u v * LG a b t u v x = … -/ simp only [box, sum_product, mul_sum, mul_assoc]
  rw [e, mul_sum]; refine sum_congr rfl fun t ht => ?_
  --> t : ℕ × ℕ × ℕ;  ht : t ∈ box
  --> ⊢ w t * (CE i j a b t.1 t.2.1 t.2.2 * LG a b t.1 t.2.1 t.2.2 x) = k * (CE i j a b t.1 t.2.1 t.2.2 * LG a b t.1 t.2.1 t.2.2 x)
  rcases hw t ht with l | l
  swap; /-> l : w t = k -/ rw [l]
  --> l : Lsh a + Lsh b < t.1 + t.2.1 + t.2.2
  rw [show CE i j a b t.1 t.2.1 t.2.2 = 0 from sum_eq_zero fun c hc => ?_]; /-> ⊢ w t * (0 * LG a b t.1 t.2.1 t.2.2 x) = k * (0 * LG a b t.1 t.2.1 t.2.2 x) -/ simp
  --> c : ℕ;  hc : c ∈ range 20
  --> ⊢ Ugs i (a * 20 + c) * ∑ d ∈ range 20, Ugs j (b * 20 + d) * E3 a b c d t.1 t.2.1 t.2.2 = 0
  rcases h.dg i hi a ha c (mem_range.1 hc) with p | p
  swap; /-> p : Ugs i (a * 20 + c) = 0 -/ simp [p]
  --> p : cmd c 0 + cmd c 1 + cmd c 2 ≤ Lsh a
  refine mul_eq_zero_of_right _ (sum_eq_zero fun d hd => ?_)
  --> d : ℕ;  hd : d ∈ range 20
  rcases h.dg j hj b hb d (mem_range.1 hd) with q | q
  swap; /-> q : Ugs j (b * 20 + d) = 0 -/ simp [q]
  --> q : cmd d 0 + cmd d 1 + cmd d 2 ≤ Lsh b
  obtain z | z | z : cmd c 0 + cmd d 0 < t.1 ∨ cmd c 1 + cmd d 1 < t.2.1 ∨ cmd c 2 + cmd d 2 < t.2.2 := by omega
  all_goals simp [E3, E1, qm_product_eq_zero z]
lemma HI.half (h : HI) {i j} (hi : i < nM) (hj : j < nM) (x) : ∑ k ∈ range nh, hwt k * (Eh i j k * LH k x) = ∑ a ∈ range ns, ∑ b ∈ range ns, (cnt a b 0 0 0 : ℝ) * (shf i a x * shf j b x) := by
  trans ∑ a ∈ range ns, ∑ b ∈ range ns, PR i j a b x fun t => cnt a b t.1 t.2.1 t.2.2
  --> ⊢ … = ∑ a ∈ range ns, ∑ b ∈ range ns, PR i j a b x fun t => ↑(cnt a b t.1 t.2.1 t.2.2)
  · simp only [PR, cnt, Nat.cast_sum, sum_mul]; simp only [sum_comm (t := range nh)]
    --> ⊢ … = ∑ y ∈ range nh, ∑ x_1 ∈ range ns, ∑ x_2 ∈ range ns, ∑ x_3 ∈ box, ↑(if hat_ y 0 = x_1 ∧ hat_ y 1 = x_2 ∧ hat_ y 2 = x_3.1 ∧ hat_ y 3 = x_3.2.1 ∧ hat_ y 4 = x_3.2.2 then hwt y else 0) * (CE i j x_1 x_2 x_3.1 x_3.2.1 x_3.2.2 * LG x_1 x_2 x_3.1 x_3.2.1 x_3.2.2 x)
    refine sum_congr rfl fun k hk => ?_
    --> k : ℕ;  hk : k ∈ range nh
    --> ⊢ ↑(hwt k) * (Eh i j k * LH k x) = ∑ x_1 ∈ range ns, ∑ x_2 ∈ range ns, ∑ x_3 ∈ box, ↑(if hat_ k 0 = x_1 ∧ hat_ k 1 = x_2 ∧ hat_ k 2 = x_3.1 ∧ hat_ k 3 = x_3.2.1 ∧ hat_ k 4 = x_3.2.2 then hwt k else 0) * …
    obtain ⟨a, b, c⟩ := h.hb k (mem_range.1 hk)
    --> a : hat_ k 0 < ns;  b : hat_ k 1 < ns;  c : hat_ k 2 + hat_ k 3 + hat_ k 4 ≤ 6
    obtain ⟨c, d, e⟩ : hat_ k 2 < 7 ∧ hat_ k 3 < 7 ∧ hat_ k 4 < 7 := by omega
    simp only [box, sum_product, ite_and, Nat.cast_ite, Nat.cast_zero, ite_mul, zero_mul, sum_ite_irrel, sum_const_zero, sum_ite_eq, mem_range, a, b, c, d, e, if_true, Eh, Xh, iz, CE, LH]
  --> ⊢ (∑ a ∈ range ns, ∑ b ∈ range ns, PR i j a b x fun t => ↑(cnt a b t.1 t.2.1 t.2.2)) = …
  · refine sum_congr rfl fun a ha => sum_congr rfl fun b hb => h.shm hi hj (mem_range.1 ha) (mem_range.1 hb) _ _ _ fun t ht => ?_
    --> a : ℕ;  ha : a ∈ range ns;  b : ℕ;  hb : b ∈ range ns;  t : ℕ × ℕ × ℕ;  ht : t ∈ box
    --> ⊢ Lsh a + Lsh b < t.1 + t.2.1 + t.2.2 ∨ ↑(cnt a b t.1 t.2.1 t.2.2) = ↑(cnt a b 0 0 0)
    simp only [box, mem_product, mem_range] at ht ha hb
    --> ht : t.1 < 7 ∧ t.2.1 < 7 ∧ t.2.2 < 7;  ha : a < ns;  hb : b < ns
    exact (h.cn a ha b hb _ ht.1 _ ht.2.1 _ ht.2.2).imp id fun k => by rw [k.1]
lemma HI.prod (h : HI) {i j} (hi : i < nM) (hj : j < nM) (x) : mo i x * mo j x = ∑ k ∈ range nh, EP (pid i j) k * LH k x := by
  have m (i) : mo i x = ∑ a ∈ range ns, shf i a x := by
    simp only [shf]; rw [← sum_range_div_mod]; simp only [Nat.div_add_mod']; /-> ⊢ mo i x = ∑ x_1 ∈ range (ns * 20), Ugs i x_1 * bf (x_1 / 20) (x_1 % 20) x -/ rfl
  trans (∑ k ∈ range nh, hwt k * (Eh i j k * LH k x) + ∑ k ∈ range nh, hwt k * (Eh j i k * LH k x))/2
  --> ⊢ mo i x * mo j x = (∑ k ∈ range nh, ↑(hwt k) * (Eh i j k * LH k x) + ∑ k ∈ range nh, ↑(hwt k) * (Eh j i k * LH k x)) / 2
  · rw [h.half hj hi, sum_comm, h.half hi hj, m, m, sum_mul_sum]; simp only [← sum_add_distrib, sum_div]
    --> ⊢ ∑ i_1 ∈ range ns, ∑ j_1 ∈ range ns, shf i i_1 x * shf j j_1 x = ∑ x_1 ∈ range ns, ∑ i_1 ∈ range ns, (↑(cnt x_1 i_1 0 0 0) * (shf i x_1 x * shf j i_1 x) + ↑(cnt i_1 x_1 0 0 0) * (shf j i_1 x * shf i x_1 x)) / 2
    refine sum_congr rfl fun a ha => sum_congr rfl fun b hb => ?_
    --> a : ℕ;  ha : a ∈ range ns;  b : ℕ;  hb : b ∈ range ns
    --> ⊢ shf i a x * shf j b x = (↑(cnt a b 0 0 0) * (shf i a x * shf j b x) + ↑(cnt b a 0 0 0) * (shf j b x * shf i a x)) / 2
    have : (cnt a b 0 0 0 : ℝ) + cnt b a 0 0 0 = 2 := mod_cast ((h.cn a (mem_range.1 ha) b (mem_range.1 hb) 0 (by simp) 0 (by simp) 0 (by simp)).resolve_left (by simp)).2
    linear_combination -(shf i a x * shf j b x)/2 * this
  --> ⊢ (∑ k ∈ range nh, ↑(hwt k) * (Eh i j k * LH k x) + ∑ k ∈ range nh, ↑(hwt k) * (Eh j i k * LH k x)) / 2 = …
  · rw [← sum_add_distrib, sum_div]; refine sum_congr rfl fun k _ => ?_
    --> k : ℕ;  x✝ : k ∈ range nh
    --> ⊢ (↑(hwt k) * (Eh i j k * LH k x) + ↑(hwt k) * (Eh j i k * LH k x)) / 2 = EP (pid i j) k * LH k x
    rcases (h.pi i hi j hj).2 with ⟨a,b⟩ | ⟨a,b⟩ <;> rw [EP, a, b] <;> ring
lemma HI.gh (h : HI) {k l} (hk : k < nh) (hl : l < nh) : ∫ x, ∫ y, LH k x * LH l y / ‖x-y‖ = GH k l := by
  refine (hermiteGauss_repulsion (px_p _ _) (px_p _ _)).trans ?_
  have a := (h.hb k hk).2.2; have b := (h.hb l hl).2.2
  --> a : hat_ k 2 + hat_ k 3 + hat_ k 4 ≤ 6;  b : hat_ l 2 + hat_ l 3 + hat_ l 4 ≤ 6  ⊢ (long)
  refine congrArg₂ (· * ·) rfl (congrArg₂ (· * ·) rfl ?_)
  --> ⊢ hermiteCoulomb 0 (px (hat_ k 0) (hat_ k 1) * px (hat_ l 0) (hat_ l 1) / (px (hat_ k 0) (hat_ k 1) + px (hat_ l 0) (hat_ l 1))) (![hat_ k 2, hat_ k 3, hat_ k 4] + ![hat_ l 2, hat_ l 3, hat_ l 4]) (!₂[0, 0, pz (hat_ k 0) (hat_ k 1)] - !₂[0, 0, pz (hat_ l 0) (hat_ l 1)]) = Rh (hat_ k 0) (hat_ k 1) (hat_ l 0) (hat_ l 1) (hat_ k 2 + hat_ l 2) (hat_ k 3 + hat_ l 3) (hat_ k 4 + hat_ l 4)
  rw [hermiteCoulomb_eq_sum]; simp only [Rh, iz]
  refine sum_congr rfl fun i hi => congrArg₂ _ (by simp [gc0]) (sum_congr rfl fun j hj => congrArg₂ _ (by simp [gc0]) (sum_congr rfl fun n hn => congrArg₂ _ (by simp) ?_))
  --> i : ℕ;  hi : i ∈ range (hat_ k 2 + hat_ l 2 + 1);  j : ℕ;  hj : j ∈ range (hat_ k 3 + hat_ l 3 + 1)
  --> n : ℕ;  hn : n ∈ range (hat_ k 4 + hat_ l 4 + 1)
  --> ⊢ (-2 * …) ^ (0 + i + j + n) * boys (0 + i + j + n) (px (hat_ k 0) (hat_ k 1) * px (hat_ l 0) (hat_ l 1) / (px (hat_ k 0) (hat_ k 1) + px (hat_ l 0) (hat_ l 1)) * (….ofLp 0 ^ 2 + (!₂[0, 0, pz (hat_ k 0) (hat_ k 1)] - !₂[0, 0, pz (hat_ l 0) (hat_ l 1)]).ofLp 1 ^ 2 + (!₂[0, 0, pz (hat_ k 0) (hat_ k 1)] - !₂[0, 0, pz (hat_ l 0) (hat_ l 1)]).ofLp 2 ^ 2)) = Fb (hat_ k 0) (hat_ k 1) (hat_ l 0) (hat_ l 1) (i + j + n)
  simp only [mem_range] at hi hj hn
  --> hi : i < hat_ k 2 + hat_ l 2 + 1;  hj : j < hat_ k 3 + hat_ l 3 + 1;  hn : n < hat_ k 4 + hat_ l 4 + 1
  rw [Fb, btop, boys_down (by omega)]; /-> ⊢ … = (-2 * prd (hat_ k 0) (hat_ k 1) (hat_ l 0) (hat_ l 1)) ^ (i + j + n) * boys (i + j + n) (prd (hat_ k 0) (hat_ k 1) (hat_ l 0) (hat_ l 1) * (pz (hat_ k 0) (hat_ k 1) - pz (hat_ l 0) (hat_ l 1)) ^ 2) -/ simp [prd]
lemma HI.eri (h : HI) {i j k l} (hi : i < nM) (hj : j < nM) (hk : k < nM) (hl : l < nM) : ∫ x, ∫ y, (mo i * mo j) x * (mo k * mo l) y / ‖x-y‖ = ER (pid i j) (pid k l) := by
  simp only [Pi.mul_apply, h.prod hi hj, h.prod hk hl]
  --> ⊢ ∫ (x : Space) (y : Space), ((∑ k ∈ range nh, EP (pid i j) k * LH k x) * ∑ k_1 ∈ range nh, EP (pid k l) k_1 * LH k_1 y) / ‖x - y‖ = ER (pid i j) (pid k l)
  rw [repulsion_sum_sum _ _ _ _ (fun _ _ => LH_r _) fun _ _ => LH_r _]
  --> ⊢ ∑ i_1 ∈ range nh, EP (pid i j) i_1 * ∑ j ∈ range nh, EP (pid k l) j * ∫ (x : Space) (y : Space), LH i_1 x * LH j y / ‖x - y‖ = ER (pid i j) (pid k l)
  have R {x} (hx : x < npr) (f : ℕ → ℝ) : ∑ k ∈ range nh, EP x k * f k = ∑ k ∈ range (hln (pcl x)), EP x (hst (pcl x) + k) * f (hst (pcl x) + k) := by
    obtain ⟨a, -, b⟩ := h.cl x hx
    --> a : hst (pcl x) + hln (pcl x) ≤ nh
    --> b : ∀ h < nh, hst (pcl x) ≤ h ∧ h < hst (pcl x) + hln (pcl x) ∨ EP x h = 0
    rw [← sum_subset (s₁ := Ico (hst (pcl x)) (hst (pcl x) + hln (pcl x))) (fun k hk => mem_range.2 ((mem_Ico.1 hk).2.trans_le a)) fun k p q => by rw [(b k (mem_range.1 p)).resolve_left (mt mem_Ico.2 q), zero_mul], sum_Ico_eq_sum_range, Nat.add_sub_cancel_left]
  have hx := (h.pi i hi j hj).1; have hy := (h.pi k hk l hl).1
  --> hx : pid i j < npr;  hy : pid k l < npr
  generalize pid i j = x at *; generalize pid k l = y at *
  --> x : ℕ;  hx : x < npr;  y : ℕ;  hy : y < npr
  --> ⊢ ∑ i ∈ range nh, EP x i * ∑ j ∈ range nh, EP y j * ∫ (x : Space) (y : Space), LH i x * LH j y / ‖x - y‖ = ER x y
  simp only [R hx, R hy, ER]
  --> ⊢ ∑ k ∈ range (hln (pcl x)), EP x (hst (pcl x) + k) * ∑ k_1 ∈ range (hln (pcl y)), EP y (hst (pcl y) + k_1) * ∫ (x_1 : Space) (y_1 : Space), LH (hst (pcl x) + k) x_1 * LH (hst (pcl y) + k_1) y_1 / ‖x_1 - y_1‖ = if pcl x = pcl y then ∑ h ∈ range (hln (pcl x)), EP x (hst (pcl x) + h) * YP y h else 0
  obtain ⟨a, b, -⟩ := h.cl x hx; obtain ⟨c, d, -⟩ := h.cl y hy
  --> a : hst (pcl x) + hln (pcl x) ≤ nh;  b : ∀ h < hln (pcl x), hcl (hst (pcl x) + h) = pcl x
  --> c : hst (pcl y) + hln (pcl y) ≤ nh;  d : ∀ h < hln (pcl y), hcl (hst (pcl y) + h) = pcl y
  split_ifs with e
  --> e : pcl x = pcl y
  --> ⊢ ∑ k ∈ range (hln (pcl x)), EP x (hst (pcl x) + k) * ∑ k_1 ∈ range (hln (pcl y)), EP y (hst (pcl y) + k_1) * ∫ (x_1 : Space) (y_1 : Space), LH (hst (pcl x) + k) x_1 * LH (hst (pcl y) + k_1) y_1 / ‖x_1 - y_1‖ = ∑ h ∈ range (hln (pcl x)), EP x (hst (pcl x) + h) * YP y h
  · refine sum_congr rfl fun p hp => congrArg _ ?_
    --> p : ℕ;  hp : p ∈ range (hln (pcl x))
    --> ⊢ ∑ k ∈ range (hln (pcl y)), EP y (hst (pcl y) + k) * ∫ (x_1 : Space) (y_1 : Space), LH (hst (pcl x) + p) x_1 * LH (hst (pcl y) + k) y_1 / ‖x_1 - y_1‖ = YP y p
    rw [e] at hp ⊢; rw [mem_range] at hp; rw [YP, if_pos hp]
    --> hp : p < hln (pcl y)
    --> ⊢ ∑ k ∈ range (hln (pcl y)), EP y (hst (pcl y) + k) * ∫ (x : Space) (y_1 : Space), LH (hst (pcl y) + p) x * LH (hst (pcl y) + k) y_1 / ‖x - y_1‖ = ∑ k ∈ range (hln (pcl y)), EP y (hst (pcl y) + k) * GB (hst (pcl y) + p) k
    refine sum_congr rfl fun q hq => ?_
    --> q : ℕ;  hq : q ∈ range (hln (pcl y))
    --> ⊢ EP y (hst (pcl y) + q) * ∫ (x : Space) (y_1 : Space), LH (hst (pcl y) + p) x * LH (hst (pcl y) + q) y_1 / ‖x - y_1‖ = EP y (hst (pcl y) + q) * GB (hst (pcl y) + p) q
    rw [mem_range] at hq; /-> hq : q < hln (pcl y) -/ rw [GB, d p hp, if_pos hq, h.gh (by omega) (by omega)]
  --> e : ¬pcl x = pcl y
  --> ⊢ ∑ k ∈ range (hln (pcl x)), EP x (hst (pcl x) + k) * ∑ k_1 ∈ range (hln (pcl y)), EP y (hst (pcl y) + k_1) * ∫ (x_1 : Space) (y_1 : Space), LH (hst (pcl x) + k) x_1 * LH (hst (pcl y) + k_1) y_1 / ‖x_1 - y_1‖ = 0
  · refine sum_eq_zero fun p hp => mul_eq_zero_of_right _ (sum_eq_zero fun q hq => mul_eq_zero_of_right _ ?_)
    --> p : ℕ;  hp : p ∈ range (hln (pcl x));  q : ℕ;  hq : q ∈ range (hln (pcl y))
    --> ⊢ ∫ (x_1 : Space) (y_1 : Space), LH (hst (pcl x) + p) x_1 * LH (hst (pcl y) + q) y_1 / ‖x_1 - y_1‖ = 0
    rw [mem_range] at hp hq; rw [h.gh (by omega) (by omega)]
    --> hp : p < hln (pcl x);  hq : q < hln (pcl y)  ⊢ GH (hst (pcl x) + p) (hst (pcl y) + q) = 0
    exact (h.z _ (by omega) _ (by omega)).resolve_left (by rwa [b p hp, d q hq])
lemma HI.one (h : HI) {i j} (hi : i < nM) (hj : j < nM) : form₁ (fun y => -(nuclei.map fun n => n.1/‖y - n.2‖).sum) (mo i) (mo j) = hmo i j := by
  have e : (fun y : Space => -(nuclei.map fun n => n.1/‖y - n.2‖).sum) = fun y => -34 * (1/‖y-c_A‖) + -7 * (1/‖y-c_B‖) := by ext; simp [nuc_eq]; /-> x✝ : Space  ⊢ -(7 / ‖x✝ - c_B‖) + -(34 / ‖x✝ - c_A‖) = -(34 * ‖x✝ - c_A‖⁻¹) + -(7 * ‖x✝ - c_B‖⁻¹) -/ ring
  have W : Weight fun y : Space => -34 * (1/‖y-c_A‖) + -7 * (1/‖y-c_B‖) := by fun_prop
  have t {f g} (a : Trial f) (b : Trial g) := form₁_eq (.const 0) a b
  --> t : ∀ {f g : Space → ℝ}, Trial f → Trial g → form₁ (fun x => 0) f g = ∑ k, (∫ (x : Space), pd (unit k) f x * pd (unit k) g x) / 2 + ∫ (x : Space), 0 * (f x * g x)
  simp only [zero_mul, integral_zero, add_zero] at t
  --> t : ∀ {f g : Space → ℝ}, Trial f → Trial g → form₁ (fun x => 0) f g = …
  rw [e, form₁_eq W (h.orb.trial i hi) (h.orb.trial j hj), ← t (h.orb.trial i hi) (h.orb.trial j hj), hmo]
  --> ⊢ form₁ (fun x => 0) (mo i) (mo j) + ∫ (x : Space), (-34 * (1 / ‖x - c_A‖) + -7 * (1 / ‖x - c_B‖)) * (mo i x * mo j x) = ∑ p ∈ range nP, Ugs i p * TU j p + ∑ h ∈ range nh, EP (pid i j) h * Vh h
  refine congrArg₂ _ ((form₁_sum_sum (.const 0) (range nP) (range nP) (Ugs i) (Ugs j) (fun p _ => aot p) fun p _ => aot p).trans ?_) ?_
  --> ⊢ ∑ i_1 ∈ range nP, ∑ j_1 ∈ range nP, Ugs i i_1 * form₁ (fun x => 0) (aof i_1) (aof j_1) * Ugs j j_1 = ∑ p ∈ range nP, Ugs i p * TU j p
  · simp only [TU, mul_sum, mul_assoc]; refine sum_congr rfl fun p _ => sum_congr rfl fun q _ => congrArg _ (congrArg (· * _) ?_)
    --> p : ℕ;  x✝¹ : p ∈ range nP;  q : ℕ;  x✝ : q ∈ range nP
    --> ⊢ form₁ (fun x => 0) (aof p) (aof q) = Tao p q
    rw [t (aot p) (aot q)]; simp only [aof, bf, gto_slopes (px_p _ _), Tao, sum_range, prod_range, Fin.val_inj]; rfl
  --> ⊢ ∫ (x : Space), (-34 * (1 / ‖x - c_A‖) + -7 * (1 / ‖x - c_B‖)) * (mo i x * mo j x) = ∑ h ∈ range nh, EP (pid i j) h * Vh h
  · simp only [h.prod hi hj, mul_sum, mul_left_comm _ (EP _ _)]
    --> ⊢ ∫ (x : Space), ∑ x_1 ∈ range nh, EP (pid i j) x_1 * (… * LH x_1 x) = …
    rw [integral_finsetSum _ fun k _ => (W.mul_rapid (LH_r k)).integrable.const_mul _]
    --> ⊢ ∑ i_1 ∈ range nh, ∫ (a : Space), EP (pid i j) i_1 * ((-34 * (1 / ‖a - c_A‖) + -7 * (1 / ‖a - c_B‖)) * LH i_1 a) = …
    refine sum_congr rfl fun k _ => ?_
    --> k : ℕ;  x✝ : k ∈ range nh  ⊢ ∫ (a : Space), EP (pid i j) k * (… * LH k a) = EP (pid i j) k * Vh k
    have r := LH_r k
    --> r : Rapid (LH k)
    simp (disch := fun_prop) only [integral_const_mul, add_mul, mul_assoc, integral_add]
    --> ⊢ EP (pid i j) k * ((-34 * ∫ (a : Space), 1 / ‖a - c_A‖ * LH k a) + -7 * ∫ (a : Space), 1 / ‖a - c_B‖ * LH k a) = EP (pid i j) k * Vh k
    congr 1; simp only [LH, LG, hermiteGauss_coulomb (px_p _ _), hermiteCoulomb_eq]; simp [Vh, c_A, c_B]; ring
end QM
end
end

-- Module Up
def Up.Facts : Prop :=
  ((21 : ℕ) ≤ (Numerics.«nM»)) ∧
  (∀ «x» : ℕ, «x» < (Numerics.«nK») → (((Numerics.«di» «x») < (41 : ℕ)) ∧ (((Numerics.«dj» «x») < (41 : ℕ)) ∧ ((((41 : ℕ) + (Numerics.«da» «x»)) < ((2 : ℕ) * (Numerics.«nM»))) ∧ ((((41 : ℕ) + (Numerics.«db» «x»)) < ((2 : ℕ) * (Numerics.«nM»))) ∧ (((((41 : ℕ) + (Numerics.«da» «x»)) % (2 : ℕ)) = ((Numerics.«dj» «x») % (2 : ℕ))) ∧ ((((41 : ℕ) + (Numerics.«db» «x»)) % (2 : ℕ)) = ((Numerics.«di» «x») % (2 : ℕ))))))))) ∧
  True
section
noncomputable section
namespace QM
open Real Finset Numerics
open scoped RealInnerProductSpace
set_option maxHeartbeats 1000000
namespace Wk
open CI
variable {v : ℕ}
def P0 : Vec := basis (range 41)
def A (a : Fin v) := ann (41 + a.val)
def Ad (a : Fin v) := cre (41 + a.val)
def B (i : Fin 41) := cre i.val
def Bd (i : Fin 41) := ann i.val
def dl {n} (i j : Fin n) : ℝ := if i = j then 1 else 0
section
variable (a b : Fin v) (i j : Fin 41) (x y : Vec)
lemma r1 : A a (Ad b x) = dl a b • x - Ad b (A a x) := by simp [A, Ad, ann_cre, dl, Fin.val_inj]
lemma r2 : B i (Bd j x) = dl i j • x - Bd j (B i x) := by simp [B, Bd, ann_cre, dl, Fin.val_inj, eq_comm]
lemma r3 : A a (Bd j x) = -Bd j (A a x) := ann_ann ..
lemma r4 : B i (Ad b x) = -Ad b (B i x) := cre_cre ..
lemma r5 : A a P0 = 0 := by simp [A, P0, ann_basis]
lemma r6 : B i P0 = 0 := by rw [B, P0, cre_basis, if_pos (mem_range.2 i.2)]
lemma d1 : dot (41+v) (Ad a x) y = dot (41+v) x (A a y) := dot_cre (by omega) _ _
lemma d2 : dot (41+v) (B i x) y = dot (41+v) x (Bd i y) := dot_cre (by omega) _ _
lemma d3 : dot (41+v) (A a x) y = dot (41+v) x (Ad a y) := by rw [dot_comm, ← d1, dot_comm]
lemma d4 : dot (41+v) (Bd i x) y = dot (41+v) x (B i y) := by rw [dot_comm, ← d2, dot_comm]
lemma z1 : dot (41+v) P0 (Ad a x) = 0 := by simp [← d3, r5]
lemma z2 : dot (41+v) P0 (Bd i x) = 0 := by simp [← d2, r6]
lemma z3 : dot (41+v) P0 P0 = 1 := by rw [P0, dot_basis (range_mono (by omega)), basis, Pi.single_eq_same]
lemma f1 : ann (41 + a.val) = A a := rfl
lemma f2 : ann i.val = Bd i := rfl
def D := Ad a (Ad b (Bd i (Bd j P0)))
end
def El (v) (E : ℝ) (x y : Vec) := (238/3.152 - E) * dot (41+v) x y + ∑ p ∈ range (41+v), ∑ q ∈ range (41+v), hso p q * dot (41+v) (ann p x) (ann q y) +
  (∑ p ∈ range (41+v), ∑ q ∈ range (41+v), ∑ r ∈ range (41+v), ∑ s ∈ range (41+v), gso p q r s * dot (41+v) (ann r (ann p x)) (ann s (ann q y)))/2
lemma spl (f : ℕ → ℝ) : ∑ p ∈ range (41+v), f p = ∑ i : Fin 41, f i + ∑ a : Fin v, f (41+a) := by rw [sum_range_add, sum_range, sum_range]
lemma itd {n} (i j : Fin n) (x : ℝ) : (if i = j then x else 0) = dl i j * x := by simp [dl]
lemma dnd {n} (i j : Fin n) : (dn i j : ℝ) = dl i j := by simp [dn, dl, Fin.val_inj]
macro "wick" : tactic => `(tactic| (
  simp only [El, spl, f1, f2, D]
  try simp only [d1, d3, d4]
  simp (maxSteps := 10000000) only [r1, r2, r3, r4, r5, r6, z1, z2, z3, map_sub, map_add, map_neg, map_smul, map_zero, smul_zero, sub_zero, zero_sub, neg_zero, neg_neg, smul_eq_mul, mul_zero, add_zero, zero_add, sum_const_zero]
  try simp (maxSteps := 10000000) only [mul_add, mul_sub, mul_neg, sum_add_distrib, sum_sub_distrib, sum_neg_distrib]
  try simp (maxSteps := 10000000) only [dl, ite_mul, mul_ite, one_mul, zero_mul, mul_one, mul_zero, ← ite_and]
  try simp (maxSteps := 10000000) only [ite_and, sum_ite_irrel, sum_const_zero, sum_ite_eq, sum_ite_eq', mem_univ, if_true]
  simp only [Hel, phh, dd, dnd, Fin.val_inj, itd, Ehf, fso, Wso, sum_range, ← sum_div, sum_add_distrib, sum_sub_distrib]
  ring))
lemma e00 (E) : El v E P0 P0 = Ehf 0 - E := by wick
lemma e10 (E) (a b : Fin v) (i j) : El v E (D a b i j) P0 = -Wso (41+a) i (41+b) j := by wick
lemma e01 (E) (a b : Fin v) (i j) : El v E P0 (D a b i j) = -Wso i (41+a) j (41+b) := by wick
set_option maxHeartbeats 8000000 in
lemma e11 (E) (a b c d : Fin v) (i j k l) : El v E (D a b i j) (D c d k l) = Hel E a b i j c d k l := by wick
lemma hel0 {E a b i j c d k l} (h : dn a c + dn a d + dn b c + dn b d + dn i k + dn i l + dn j k + dn j l < 2) : Hel E a b i j c d k l = 0 := by
  have z (a b c d) (h : dn a c + dn a d + dn b c + dn b d < 2) : dd a b c d = 0 := by
    rw [dd, ← Nat.cast_mul, ← Nat.cast_mul, Nat.mul_eq_zero.2 (by omega), Nat.mul_eq_zero.2 (by omega)]; /-> ⊢ ↑0 - ↑0 = 0 -/ simp
  have n (a b) : a = b ↔ dn a b ≠ 0 := by simp [dn]
  simp only [Hel, phh, z a b c d (by omega), z i j k l (by omega)]
  obtain ⟨p,q,r,s⟩ | ⟨p,q,r,s⟩ : (¬a = c ∧ ¬a = d ∧ ¬b = c ∧ ¬b = d) ∨ (¬i = k ∧ ¬i = l ∧ ¬j = k ∧ ¬j = l) := by
    rw [n a c, n a d, n b c, n b d, n i k, n i l, n j k, n j l]; /-> ⊢ ¬dn a c ≠ 0 ∧ ¬dn a d ≠ 0 ∧ ¬dn b c ≠ 0 ∧ ¬dn b d ≠ 0 ∨ ¬dn i k ≠ 0 ∧ ¬dn i l ≠ 0 ∧ ¬dn j k ≠ 0 ∧ ¬dn j l ≠ 0 -/ omega
  all_goals simp [p,q,r,s]
theorem upper (h : HI) (f : Up.Facts) {E : ℝ} (hE : Eci E < 0) : quantity < E := by
  obtain ⟨m, k, -⟩ := f
  --> m : 21 ≤ nM
  --> k : ∀ x < nK, di x < 41 ∧ dj x < 41 ∧ 41 + da x < 2 * nM ∧ 41 + db x < 2 * nM ∧ (41 + da x) % 2 = dj x % 2 ∧ (41 + db x) % 2 = di x % 2
  obtain ⟨v, hv⟩ : ∃ v, 2*nM = 41+v := ⟨2*nM-41, by omega⟩
  have sb := SpinOrbitals.interleave (φ := fun _ => mo) fun _ _ => h.orb
  --> sb : SpinOrbitals (2 * nM) (fun x => x % 2) fun p => mo (p / 2)
  rw [hv] at sb k
  --> k : ∀ x < nK, di x < 41 ∧ dj x < 41 ∧ 41 + da x < 41 + v ∧ 41 + db x < 41 + v ∧ …
  --> sb : SpinOrbitals (41 + v) (fun x => x % 2) fun p => mo (p / 2)
  replace k (x : Fin nK) := k x x.2
  --> k : ∀ (x : Fin nK), di ↑x < 41 ∧ dj ↑x < 41 ∧ 41 + da ↑x < 41 + v ∧ 41 + db ↑x < 41 + v ∧ (41 + da ↑x) % 2 = dj ↑x % 2 ∧ (41 + db ↑x) % 2 = di ↑x % 2
  let d (x : Fin nK) := D (v := v) ⟨da x, by have := k x; omega⟩ ⟨db x, by have := k x; omega⟩ ⟨di x, (k x).1⟩ ⟨dj x, (k x).2.1⟩
  have s0 : P0 ∈ CI.sector (41+v) (· % 2) 21 20 := basis_mem ⟨range_mono (by omega), by decide, by decide, by decide⟩
  have s1 (x) : d x ∈ CI.sector (41+v) (· % 2) 21 20 := by
    obtain ⟨a,b,c,e,p,q⟩ := k x
    --> a : di ↑x < 41;  b : dj ↑x < 41;  c : 41 + da ↑x < 41 + v;  e : 41 + db ↑x < 41 + v
    --> p : (41 + da ↑x) % 2 = dj ↑x % 2;  q : (41 + db ↑x) % 2 = di ↑x % 2
    have := excite_mem (excite_mem s0 e q) c p
    --> this : (cre (41 + da ↑x)) ((ann (dj ↑x)) ((cre (41 + db ↑x)) ((ann (di ↑x)) P0))) ∈ CI.sector (41 + v) (fun x => x % 2) 21 20
    rwa [ann_cre, if_neg (by omega), zero_sub, ann_ann (dj x), map_neg (cre (41 + db x)), neg_neg] at this
  let w := ∑ o : Option (Fin nK), o.elim 1 (amp ·.val) • o.elim P0 d
  have sw : w ∈ CI.sector (41+v) (· % 2) 21 20 := sum_mem fun o _ => Submodule.smul_mem _ _ (by cases o; /-> x✝ : none ∈ univ  ⊢ none.elim P0 d ∈ CI.sector (41 + v) (fun x => x % 2) 21 20 -/ exacts [s0, s1 _])
  refine (regular_molecule 41 21 nuclei).groundEnergy_lt ((smoothable_pauli 21).admits (trial_wave (v := w) sb) pauli_wave) ?_
  --> ⊢ (molecule 41 21 nuclei).energy (wave 41 21 (41 + v) (fun x => x % 2) (fun p => mo (p / 2)) w) < E * ∫ (x : Config 41), wave 41 21 (41 + v) (fun x => x % 2) (fun p => mo (p / 2)) w x ^ 2
  simp only [sq]
  --> ⊢ … < E * ∫ (x : Config 41), … * wave 41 21 (41 + v) (fun x => x % 2) (fun p => mo (p / 2)) w x
  rw [← form_self, element_wave (elements_molecule 41 21 nuclei) sb rfl sw sw, overlap_wave sb rfl sw sw, ← sub_neg]
  --> ⊢ element (41 + v) (fun x => x % 2) (nuclearRepulsion nuclei) (fun p q => form₁ (fun y => -(List.map (fun n => n.1 / ‖y - n.2‖) nuclei).sum) (mo (p / 2)) (mo (q / 2))) (fun p q r s => ∫ (y : Space) (z : Space), (mo (p / 2) * mo (q / 2)) y * (mo (r / 2) * mo (s / 2)) z / ‖y - z‖) w w - E * ((dot (41 + v)) w) w < 0
  have l (p : ℕ) (hp : p ∈ range (41+v)) : p/2 < nM := by rw [mem_range] at hp; /-> hp : p < 41 + v -/ omega
  have e : El v E w w = Eci E := by
    have : El v E w w = ∑ o : Option (Fin nK), ∑ p : Option (Fin nK), o.elim 1 (amp ·.val) * El v E (o.elim P0 d) (p.elim P0 d) * p.elim 1 (amp ·.val) :=
      element_sum (spin := (· % 2)) (h := fun p q => hmo (p/2) (q/2)) (g := fun p q r s => ER (pid (p/2) (q/2)) (pid (r/2) (s/2))) ..
    have t (x y) : Hterm E x y = amp x * Hel E (da x) (db x) (di x) (dj x) (da y) (db y) (di y) (dj y) * amp y := by
      unfold Hterm; split_ifs with z; simp [hel0 z]; /-> z : ¬dn (da x) (da y) + dn (da x) (db y) + dn (db x) (da y) + dn (db x) (db y) + dn (di x) (di y) + dn (di x) (dj y) + dn (dj x) (di y) + dn (dj x) (dj y) < 2  ⊢ … = amp x * Hel E (da x) (db x) (di x) (dj x) (da y) (db y) (di y) (dj y) * amp y -/ rfl
    simp only [this, Fintype.sum_option, Option.elim, d, e00, e01, e10, e11, Eci, t, sum_range, mul_add, sum_add_distrib, one_mul, mul_one, neg_mul, mul_neg, sum_neg_distrib, mul_comm (Wso ..)]; ring
  refine Eq.trans_lt (Eq.trans ?_ e) hE
  --> ⊢ … = El v E w w
  rw [element, El, nucrep, add_sub_right_comm, add_sub_right_comm, ← sub_mul]
  exact congrArg₂ _ (congrArg _ (sum_congr rfl fun p hp => sum_congr rfl fun q hq => by rw [h.one (l p hp) (l q hq)]; /-> p : ℕ;  hp : p ∈ range (41 + v);  q : ℕ;  hq : q ∈ range (41 + v)  ⊢ (if p % 2 = q % 2 then hmo (p / 2) (q / 2) else 0) * ((dot (41 + v)) ((ann p) w)) ((ann q) w) = hso p q * ((dot (41 + v)) ((ann p) w)) ((ann q) w) -/ rfl))
    (congrArg (· / 2) (sum_congr rfl fun p hp => sum_congr rfl fun q hq => sum_congr rfl fun r hr => sum_congr rfl fun s hs => by rw [h.eri (l p hp) (l q hq) (l r hr) (l s hs)]; /-> p : ℕ;  hp : p ∈ range (41 + v);  q : ℕ;  hq : q ∈ range (41 + v);  r : ℕ;  hr : r ∈ range (41 + v);  s : ℕ;  hs : s ∈ range (41 + v)  ⊢ (if p % 2 = q % 2 ∧ r % 2 = s % 2 then ER (pid (p / 2) (q / 2)) (pid (r / 2) (s / 2)) else 0) * ((dot (41 + v)) ((ann r) ((ann p) w))) ((ann s) ((ann q) w)) = gso p q r s * ((dot (41 + v)) ((ann r) ((ann p) w))) ((ann s) ((ann q) w)) -/ rfl))
end Wk
end QM
end
end

-- Module Main
def Main.Facts : Prop :=
  ((-(2470.2002 : ℝ)) ≤ ((Numerics.«Elow» (0 : ℕ)))) ∧
  (((Numerics.«Eci» (-(2455.3023 : ℝ)))) < (0 : ℝ)) ∧
  True
theorem Facts.At_A (h : _root_.Facts) : At_A.Facts := …  -- left out, as it's much like another proof
theorem Facts.At_B (h : _root_.Facts) : At_B.Facts := …  -- left out, as it's much like another proof
theorem Facts.Low (h : _root_.Facts) : Low.Facts :=
  ⟨h.2.2.2.2.2.2.2.2.2.2.2.2.2.2.2.2.2.2.2.2.2.2.2.2.2.2.2.2.1, h.2.2.2.2.2.2.2.2.2.2.2.2.2.2.2.2.2.2.2.2.2.2.2.2.2.2.2.2.2.1, h.2.2.2.2.2.2.2.2.2.2.2.2.2.2.2.2.2.2.2.2.2.2.2.2.2.2.2.2.2.2.1, h.2.2.2.2.2.2.2.2.2.2.2.2.2.2.2.2.2.2.2.2.2.2.2.2.2.2.2.2.2.2.2.1, h.2.2.2.2.2.2.2.2.2.2.2.2.2.2.2.2.2.2.2.2.2.2.2.2.2.2.2.2.2.2.2.2.1, trivial⟩
theorem Facts.Ints (h : _root_.Facts) : Ints.Facts := …  -- left out, as it's much like another proof
theorem Facts.Up (h : _root_.Facts) : Up.Facts := …  -- left out, as it's much like another proof
theorem Facts.Main (h : _root_.Facts) : Main.Facts := …  -- left out, as it's much like another proof
section
theorem main : Facts → Claim (-2470.2002) ∧ ¬Claim (-2455.3023) := fun h =>
  ⟨le_trans h.Main.1 (QM.lower (QM.hy_A h.At_A) (QM.hy_B h.At_B) h.Low), not_le.2 (QM.Wk.upper (QM.hI h.Ints) h.Up h.Main.2.1)⟩
end
```
